# One positive pion, two negative kaons and one triton: energy: bounds proved in Lean

## Problem

I want rigorous lower and upper bounds on the ground-state energy of one positive pion, two negative kaons and one triton, in hartree. The Hamiltonian is the nonrelativistic Coulomb one for point charges, with no other interaction. All the particles move, and the Lean file below gives their masses in electron masses. Each negative kaon is a boson of spin 0.

## Result

The exact value is between -539.214413211 and -539.214194103. The bounds differ by 4.1e-7 of the size of the lower one.

## The claim in Lean 4

```lean
import Mathlib

open MeasureTheory

abbrev Space := EuclideanSpace ℝ (Fin 3)

/-- `N` quantum particles: their masses, their potential energy, and a condition on their wave function. -/
structure Particles (N : ℕ) where
  mass : Fin N → ℝ
  potential : (Fin N → Space) → ℝ
  Allowed : ((Fin N → Space) → ℝ) → Prop

def Particles.IsState {N : ℕ} (S : Particles N) (ψ : (Fin N → Space) → ℝ) : Prop :=
  ContDiff ℝ (⊤ : ℕ∞) ψ ∧ HasCompactSupport ψ ∧ S.Allowed ψ ∧ ∫ x, ψ x ^ 2 = 1

noncomputable def kinetic {N : ℕ} (mass : Fin N → ℝ) (ψ : (Fin N → Space) → ℝ)
    (x : Fin N → Space) : ℝ :=
  ∑ i, ∑ k, fderiv ℝ ψ x (Pi.single i (EuclideanSpace.single k 1)) ^ 2 / (2 * mass i)

noncomputable def Particles.energy {N : ℕ} (S : Particles N) (ψ : (Fin N → Space) → ℝ) : ℝ :=
  ∫ x, (kinetic S.mass ψ x + S.potential x * ψ x ^ 2)

noncomputable def Particles.groundEnergy {N : ℕ} (S : Particles N) : ℝ :=
  sInf (S.energy '' {ψ | S.IsState ψ})

/-- The Pauli principle for electrons, of which the first `up` have spin up and the rest spin down. -/
def Pauli {N : ℕ} (up : ℕ) (ψ : (Fin N → Space) → ℝ) : Prop :=
  ∀ i j : Fin N, i ≠ j → (i.val < up ↔ j.val < up) → ∀ x, ψ (x ∘ Equiv.swap i j) = -ψ x

/-- The Coulomb energy of electrons at `x`, among nuclei given as (charge, position). -/
noncomputable def coulomb {N : ℕ} (nuclei : List (ℝ × Space)) (x : Fin N → Space) : ℝ :=
  ∑ i, ((∑ j ∈ Finset.Iio i, 1 / ‖x i - x j‖) - (nuclei.map fun n => n.1 / ‖x i - n.2‖).sum)

/-- The Coulomb repulsion of the nuclei, with each pair counted once. -/
noncomputable def nuclearRepulsion : List (ℝ × Space) → ℝ
  | [] => 0
  | n :: rest => (rest.map fun m => n.1 * m.1 / ‖n.2 - m.2‖).sum + nuclearRepulsion rest

/-- `N` electrons, `up` of them with spin up, among fixed nuclei. -/
noncomputable def molecule (N up : ℕ) (nuclei : List (ℝ × Space)) : Particles N where
  mass _ := 1
  potential x := coulomb nuclei x + nuclearRepulsion nuclei
  Allowed := Pauli up

/-- The same particles, with a further condition on their wave function. -/
def Particles.restrict {N : ℕ} (S : Particles N) (P : ((Fin N → Space) → ℝ) → Prop) : Particles N :=
  { S with Allowed := fun ψ => S.Allowed ψ ∧ P ψ }

/-- The same particles, with `V` added to their potential energy. -/
def Particles.perturb {N : ℕ} (S : Particles N) (V : (Fin N → Space) → ℝ) : Particles N :=
  { S with potential := fun x => S.potential x + V x }

/-- The energy levels, by the min-max principle. They are counted from 0, with multiplicity. -/
noncomputable def Particles.level {N : ℕ} (S : Particles N) (k : ℕ) : ℝ :=
  sInf {E | ∃ ψ : Fin (k + 1) → (Fin N → Space) → ℝ, ∀ c : Fin (k + 1) → ℝ, ∑ a, c a ^ 2 = 1 →
    S.IsState (∑ a, c a • ψ a) ∧ S.energy (∑ a, c a • ψ a) ≤ E}

noncomputable def mean {N : ℕ} (f ψ : (Fin N → Space) → ℝ) : ℝ :=
  ∫ x, f x * ψ x ^ 2

/-- The value of `A` in the ground state, or its least value if there are several: the lower limit of
`A ψ` as the energy of `ψ` tends to the lowest. -/
noncomputable def Particles.groundValue {N : ℕ} (S : Particles N) (A : ((Fin N → Space) → ℝ) → ℝ) : ℝ :=
  sSup {a | ∃ ε > 0, ∀ ψ, S.IsState ψ → S.energy ψ ≤ S.groundEnergy + ε → a ≤ A ψ}

/-- Moving point charges, among any fixed nuclei. Particles with the same label are identical and have
the same spin projection. They are bosons if that label is in `bosons`, and otherwise fermions. -/
noncomputable def moving (N : ℕ) (mass charge : Fin N → ℝ) (label : Fin N → ℕ) (bosons : List ℕ)
    (fixed : List (ℝ × Space)) : Particles N where
  mass := mass
  potential x := (∑ i, ((∑ j ∈ Finset.Iio i, charge i * charge j / ‖x i - x j‖) +
    (fixed.map fun n => charge i * n.1 / ‖x i - n.2‖).sum)) + nuclearRepulsion fixed
  Allowed ψ := ∀ i j, i ≠ j → label i = label j →
    ∀ x, ψ (x ∘ Equiv.swap i j) = if label i ∈ bosons then ψ x else -ψ x

noncomputable def particles : Particles 4 :=
  moving 4
    (mass := ![273.132, 966.1, 966.1, 5496.92154])
    (charge := ![1, -1, -1, 1])
    (label := ![0, 1, 1, 2])
    (bosons := [1]) (fixed := [])

noncomputable def quantity : ℝ :=
  particles.groundEnergy

def Claim (bound : ℝ) : Prop :=
  bound ≤ quantity
```

## Numerical facts

These assertions were checked in ball arithmetic. The proof assumes them, as the proposition `Facts` about exact real numbers, with their definitions in the namespace `Numerics`. A body of `...` stands for an array in the certificate.

```python
bits = 216
def nG() -> Nat: ...
def nP() -> Nat: ...
def nZ() -> Nat: ...
def nJ() -> Nat: ...
def nS() -> Nat: ...
def jS() -> Nat: ...
def paS(i: Nat) -> Nat: ...
def nDip() -> Nat: ...
def dipIx(i: Nat) -> Nat: ...
def nNear() -> Nat: ...
def mode(i: Nat, j: Nat) -> Nat: ...
def nFar() -> Nat: ...
def nBall() -> Nat: ...
def farIx(i: Nat, j: Nat) -> Nat: ...
def subd(i: Nat, j: Nat) -> Nat: ...
def rG(i: Nat) -> Real: ...
def rP(i: Nat) -> Real: ...
def rS(i: Nat) -> Real: ...
def chiA(i: Nat) -> Real: ...
def chiC(i: Nat) -> Real: ...
def inA(i: Nat) -> Real: ...
def inC(i: Nat) -> Real: ...
def outA(i: Nat) -> Real: ...
def outC3(i: Nat, j: Nat, k: Nat) -> Real: ...
def kP() -> Real: ...
def eP() -> Real: ...
def dP() -> Real: ...
def thP(i: Nat) -> Real: ...
def epP(i: Nat) -> Real: ...
def tau(i: Nat, j: Nat) -> Real: ...
def drB(i: Nat, j: Nat) -> Real: ...
def gain(i: Nat, j: Nat) -> Real: ...
def thZ(i: Nat, j: Nat) -> Real: ...
def epZ(i: Nat, j: Nat) -> Real: ...
def cJ(i: Nat) -> Real: ...
def tJ(i: Nat) -> Real: ...
def drC(i: Nat) -> Real: ...
def thS(i: Nat) -> Real: ...
def epS(i: Nat) -> Real: ...
def tIJ(i: Nat, j: Nat) -> Real: ...
def yo1(i: Nat) -> Real: ...
def yo2(i: Nat) -> Real: ...
def dip(i: Nat, j: Nat) -> Real: ...
def dipE(i: Nat) -> Real: ...
def far(i: Nat, j: Nat) -> Real: ...
def farX(i: Nat, j: Nat, k: Nat) -> Real: ...
def ramp(i: Nat) -> Real: ...
def fA(i: Nat, j: Nat) -> Real: ...
def fE(i: Nat, j: Nat) -> Real: ...
def fM(i: Nat, j: Nat) -> Real: ...
def fH(i: Nat, j: Nat, k: Nat) -> Real: ...
def rho1() -> Real: ...

gam = 966.1 / (966.1 + 5496.92154)
nu = 966.1 / (2 * 966.1 + 5496.92154)
mu = 966.1 * 5496.92154 / (966.1 + 5496.92154)
kpi = mu / 2 * (1 / 273.132 + 1 / (2 * 966.1 + 5496.92154))
def gint(a: Real) -> Real:
    return sqrt(pi / a) ** 3
def gtail(a: Real, r: Real) -> Real:
    return gint(a) * (1 - erf(sqrt(a) * r)) + 2 * pi * r * exp(-a * r ** 2) / a
def cellP(lo: Real, hi: Real, t: Real, B: Real, v: Real, th: Real, ep: Real) -> Real:
    return (v - th * t * B ** 2) + (th * t / (hi - lo) ** 2 - ep)
def cellD(lo: Real, hi: Real, t: Real, B: Real, v: Real, th: Real, ep: Real) -> Real:
    return (v - th * t * B ** 2) * (th * t / (hi - lo) ** 2 - ep) / cellP(lo, hi, t, B, v, th, ep) * ((hi ** 3 - lo ** 3) / 3)
def cellK(lo: Real, hi: Real, t: Real, B: Real, th: Real) -> Real:
    return (1 - th) * t * (lo * hi / (hi - lo) / max(1, exp(-B * (hi - lo)) ** 2))
@table(15, 15)
def binc(k: Nat, m: Nat) -> Real:
    return (-1) ** (k - m) * choose(k, m)
def vP(i: Nat) -> Real:
    return -eP() - (1.5 / rP(1) + 2500 if i == 0 else 1 / rP(i))
chiK = sum(chiC(a) * chiC(b) * (2 * chiA(a) * chiA(b) / (chiA(a) + chiA(b)) * gint(chiA(a) + chiA(b))) for a in range(3) for b in range(3))
# Three radial one-body inequalities: pion, inner kaon, outer kaon.
assert rP(0) == 0 and all(rP(i) < rP(i + 1) for i in range(nP())) and all(0 < chiA(a) for a in range(3))
@table(3, 3)
def piCC(a: Nat, b: Nat) -> Real:
    return sum(chiC(a) * chiC(b) for k in range(1))
@table(nP() + 1)
def piTm(i: Nat) -> Real:
    return sum(piCC(a, b) * gtail(chiA(a) + chiA(b), rP(i)) for a in range(3) for b in range(3))
@table(nP() + 1, 3)
def pigt(i: Nat, a: Nat) -> Real:
    return gtail(chiA(a), rP(i))
@table(nP(), 1)
def pig(i: Nat, k: Nat) -> Real:
    return sum(chiC(a) * (pigt(i, a) - pigt(i + 1, a)) for a in range(3))
@table(1, nP())
def piK(j: Nat, i: Nat) -> Real:
    return cellK(rP(i), rP(i + 1), kP() - 0.0001, 0, thP(i))
@table(1, nP())
def piX(j: Nat, i: Nat) -> Real:
    return exp(-(0) * (rP(i + 1) - rP(i)))
@table(1, nP())
def piD(j: Nat, i: Nat) -> Real:
    return cellD(rP(i), rP(i + 1), kP() - 0.0001, 0, vP(i), thP(i), epP(i))
@table(1)
def picc(j: Nat) -> Real:
    return dP() / (1 + dP() * (sum((piTm(i) - piTm(i + 1)) / epP(i) for i in range(nP())) + piTm(nP()) / (-eP() - 1 / rP(nP()))))
@table(1, nP())
def piDp(j: Nat, i: Nat) -> Real:
    return piD(j, i) + piK(j, i) + (piK(j, i + 1) * piX(j, i + 1) ** 2 if i + 1 < nP() else 0) - (0 if i == 0 else (piK(j, i) * piX(j, i)) ** 2 / piDp(j, i - 1))
@table(1, 1, nP())
def pih(j: Nat, k: Nat, i: Nat) -> Real:
    return pig(i, k) + (0 if i == 0 else piK(j, i) * piX(j, i) / piDp(j, i - 1) * pih(j, k, i - 1))
@table(1)
def pineg(j: Nat) -> Nat:
    return sum(1 if piDp(j, i) < 0 else 0 for i in range(nP()))
assert all(0 < dP() and 0 < -eP() - 1 / rP(nP()) and all(0 <= kP() - 0.0001 and 0 <= thP(i) and thP(i) <= 1 and 0 < epP(i) and 0 < cellP(rP(i), rP(i + 1), kP() - 0.0001, 0, vP(i), thP(i), epP(i)) for i in range(nP())) and 0 < picc(j) and pineg(j) <= 1 and all(0 < abs(piDp(j, i)) for i in range(nP())) and psd(pineg(j), lambda k, l: -sum(pih(j, k, i) * pih(j, l, i) / piDp(j, i) for i in range(nP())) - (1.000000001 * (4 * pi / picc(j)) if k == l else 0)) for j in range(1))
@table(1, nP())
def piE(j: Nat, i: Nat) -> Real:
    return cellD(rP(i), rP(i + 1), kP() - 0.0001, 0, vP(i) + 2 * (kP() - 0.0001) / rP(i + 1) ** 2, thP(i), 0)
@table(1, nP())
def piEp(j: Nat, i: Nat) -> Real:
    return piE(j, i) + piK(j, i) + (piK(j, i + 1) * piX(j, i + 1) ** 2 if i + 1 < nP() else 0) - (0 if i == 0 else (piK(j, i) * piX(j, i)) ** 2 / piEp(j, i - 1))
assert all(0 < piEp(j, i) for j in range(1) for i in range(nP()))
assert rG(0) == 0 and all(rG(i) < rG(i + 1) for i in range(nZ())) and all(0 < inA(a) for a in range(2))
@table(2, 2)
def ziCC(a: Nat, b: Nat) -> Real:
    return sum(inC(a) * inC(b) for k in range(1))
@table(nZ() + 1)
def ziTm(i: Nat) -> Real:
    return sum(ziCC(a, b) * gtail(inA(a) + inA(b), rG(i)) for a in range(2) for b in range(2))
@table(nZ() + 1, 2)
def zigt(i: Nat, a: Nat) -> Real:
    return gtail(inA(a), rG(i))
@table(nZ(), 1)
def zig(i: Nat, k: Nat) -> Real:
    return sum(inC(a) * (zigt(i, a) - zigt(i + 1, a)) for a in range(2))
@table(nJ(), nZ())
def ziK(j: Nat, i: Nat) -> Real:
    return cellK(rG(i), rG(i + 1), tau(i, j), drB(i, j), thZ(i, j))
@table(nJ(), nZ())
def ziX(j: Nat, i: Nat) -> Real:
    return exp(-(drB(i, j)) * (rG(i + 1) - rG(i)))
@table(nJ(), nZ())
def ziD(j: Nat, i: Nat) -> Real:
    return cellD(rG(i), rG(i + 1), tau(i, j), drB(i, j), -gain(i, j), thZ(i, j), epZ(i, j))
@table(nJ())
def zicc(j: Nat) -> Real:
    return cJ(j) / (1 + cJ(j) * (sum((ziTm(i) - ziTm(i + 1)) / epZ(i, j) for i in range(nZ())) + ziTm(nZ()) / (0.00029)))
@table(nJ(), nZ())
def ziDp(j: Nat, i: Nat) -> Real:
    return ziD(j, i) + ziK(j, i) + (ziK(j, i + 1) * ziX(j, i + 1) ** 2 if i + 1 < nZ() else 0) - (0 if i == 0 else (ziK(j, i) * ziX(j, i)) ** 2 / ziDp(j, i - 1))
@table(nJ(), 1, nZ())
def zih(j: Nat, k: Nat, i: Nat) -> Real:
    return zig(i, k) + (0 if i == 0 else ziK(j, i) * ziX(j, i) / ziDp(j, i - 1) * zih(j, k, i - 1))
@table(nJ())
def zineg(j: Nat) -> Nat:
    return sum(1 if ziDp(j, i) < 0 else 0 for i in range(nZ()))
assert all(0 < cJ(j) and 0 < 0.00029 and all(0 <= tau(i, j) and 0 <= thZ(i, j) and thZ(i, j) <= 1 and 0 < epZ(i, j) and 0 < cellP(rG(i), rG(i + 1), tau(i, j), drB(i, j), -gain(i, j), thZ(i, j), epZ(i, j)) for i in range(nZ())) and 0 < zicc(j) and zineg(j) <= 1 and all(0 < abs(ziDp(j, i)) for i in range(nZ())) and psd(zineg(j), lambda k, l: -sum(zih(j, k, i) * zih(j, l, i) / ziDp(j, i) for i in range(nZ())) - (1.000000001 * (4 * pi / zicc(j)) if k == l else 0)) for j in range(nJ()))
@table(nJ(), nZ())
def ziE(j: Nat, i: Nat) -> Real:
    return cellD(rG(i), rG(i + 1), tau(i, j), drB(i, j), -gain(i, j) + 2 * (tau(i, j)) / rG(i + 1) ** 2, thZ(i, j), 0)
@table(nJ(), nZ())
def ziEp(j: Nat, i: Nat) -> Real:
    return ziE(j, i) + ziK(j, i) + (ziK(j, i + 1) * ziX(j, i + 1) ** 2 if i + 1 < nZ() else 0) - (0 if i == 0 else (ziK(j, i) * ziX(j, i)) ** 2 / ziEp(j, i - 1))
assert all(0 < ziEp(j, i) for j in range(nJ()) for i in range(nZ()))
def outC(a: Nat, k: Nat) -> Real:
    return outC3(0, a, k) + outC3(1, a, k) + outC3(2, a, k)
assert rS(0) == 0 and all(rS(i) < rS(i + 1) for i in range(nS())) and all(0 < outA(a) for a in range(27))
@table(27, 27)
def soCC(a: Nat, b: Nat) -> Real:
    return sum(outC(a, k) * outC(b, k) for k in range(23))
@table(nS() + 1)
def soTm(i: Nat) -> Real:
    return sum(soCC(a, b) * gtail(outA(a) + outA(b), rS(i)) for a in range(27) for b in range(27))
@table(nS() + 1, 27)
def sogt(i: Nat, a: Nat) -> Real:
    return gtail(outA(a), rS(i))
@table(nS(), 23)
def sog(i: Nat, k: Nat) -> Real:
    return sum(outC(a, k) * (sogt(i, a) - sogt(i + 1, a)) for a in range(27))
@table(1, nS())
def soK(j: Nat, i: Nat) -> Real:
    return cellK(rS(i), rS(i + 1), tJ(paS(i)), drC(paS(i)), thS(i))
@table(1, nS())
def soX(j: Nat, i: Nat) -> Real:
    return exp(-(drC(paS(i))) * (rS(i + 1) - rS(i)))
@table(1, nS())
def soD(j: Nat, i: Nat) -> Real:
    return cellD(rS(i), rS(i + 1), tJ(paS(i)), drC(paS(i)), 0.0003 - cJ(paS(i)), thS(i), epS(i))
@table(1)
def socc(j: Nat) -> Real:
    return 1 / (1 + 1 * (sum((soTm(i) - soTm(i + 1)) / epS(i) for i in range(nS())) + soTm(nS()) / (0.0003)))
@table(1, nS())
def soDp(j: Nat, i: Nat) -> Real:
    return soD(j, i) + soK(j, i) + (soK(j, i + 1) * soX(j, i + 1) ** 2 if i + 1 < nS() else 0) - (0 if i == 0 else (soK(j, i) * soX(j, i)) ** 2 / soDp(j, i - 1))
@table(1, 23, nS())
def soh(j: Nat, k: Nat, i: Nat) -> Real:
    return sog(i, k) + (0 if i == 0 else soK(j, i) * soX(j, i) / soDp(j, i - 1) * soh(j, k, i - 1))
@table(1)
def soneg(j: Nat) -> Nat:
    return sum(1 if soDp(j, i) < 0 else 0 for i in range(nS()))
assert all(0 < 1 and 0 < 0.0003 and all(0 <= tJ(paS(i)) and 0 <= thS(i) and thS(i) <= 1 and 0 < epS(i) and 0 < cellP(rS(i), rS(i + 1), tJ(paS(i)), drC(paS(i)), 0.0003 - cJ(paS(i)), thS(i), epS(i)) for i in range(nS())) and 0 < socc(j) and soneg(j) <= 23 and all(0 < abs(soDp(j, i)) for i in range(nS())) and psd(soneg(j), lambda k, l: -sum(soh(j, k, i) * soh(j, l, i) / soDp(j, i) for i in range(nS())) - (1.000000001 * (4 * pi / socc(j)) if k == l else 0)) for j in range(1))
assert all(rG(i) < rG(i + 1) for i in range(nG() + 1)) and nZ() <= nG() and 0 < nP() and 0.0001 <= kP() and 0 < chiK
assert sum(chiC(a) * chiC(b) * gint(chiA(a) + chiA(b)) for a in range(3) for b in range(3)) <= 1 and sum(inC(a) * inC(b) * gint(inA(a) + inA(b)) for a in range(2) for b in range(2)) <= 1
assert all(paS(i) < nG() and rG(paS(i)) <= rS(i) and rS(i + 1) <= rG(paS(i) + 1) for i in range(nS())) and jS() <= nG() and rG(jS()) <= rS(nS()) and nJ() <= jS()
@table(nG() + 1)
def inTail(i: Nat) -> Real:
    return sum(inC(a) * inC(b) * gtail(inA(a) + inA(b), rG(i)) for a in range(2) for b in range(2))
assert all(0 <= tJ(j) and tJ(j) * (sum((inTail(i) - inTail(i + 1)) / tIJ(i, j) for i in range(nG())) + inTail(nG()) / tIJ(nG(), j)) <= 1 and 0 < yo1(j) and 0 < yo2(j) and 0 <= ramp(j) and ramp(j) <= ramp(j + 1) for j in range(nG() + 1)) and ramp(nG() + 1) == ramp(nG())
assert all(0 <= tau(i, j) and 0 < tIJ(i, j) and (j < nJ() or (gain(i, j) == 0 and cJ(j) == 0)) and (nJ() <= j or i < nZ() or gain(i, j) <= -0.00029) for i in range(nG() + 1) for j in range(nG() + 1))
# The pion in the field of a dipole.
def dipR(p0: Real, p1: Real, p2: Real, k: Real, e: Real, z: Real, l: Real, x: Real, u: Real) -> Real:
    return (x * x - u * u) * ((p1 - p0 * p2) * u * u - (p0 * u + p1 * x) ** 2 / k) + 2 * x * u * (p0 * u + p1 * x) * (u + p2 * x) + (e * x * x / 4 + z * x * u - l * u * u) * (u + p2 * x) ** 2
def dipS(i: Nat, u: Real) -> Real:
    return (1 - u * u) * (-dip(i, 1) * dip(i, 3) - dip(i, 1) ** 2 / dip(i, 0)) + 2 * dip(i, 1) * (u + dip(i, 3)) - dip(i, 8) * (u + dip(i, 3)) ** 2 if dip(i, 7) == 0 and dip(i, 2) == 0 else dipR(dip(i, 1), dip(i, 2), dip(i, 3), dip(i, 0), dip(i, 7), 0, dip(i, 8), 1, u)
def dipBad1(i: Nat) -> Nat:
    @table(200 + 5)
    def f(t: Nat) -> Real:
        return dipS(i, 0 + (1 - real(0)) * t / real(200))
    return sum(0 if sum(abs(sum(binc(k + 2, m) * f(t + m) for m in range(k + 3))) for k in range(3)) / 8 <= min(f(t), f(t + 1)) else 1 for t in range(200))
def dipBad2(i: Nat) -> Nat:
    @table(200 + 5)
    def f(t: Nat) -> Real:
        return -dipR(dip(i, 4), dip(i, 5), dip(i, 6), dip(i, 0), dip(i, 7), 1, dip(i, 8), -1 + (1 - -1) * t / real(200), 1)
    return sum(0 if sum(abs(sum(binc(k + 2, m) * f(t + m) for m in range(k + 3))) for k in range(3)) / 8 <= min(f(t), f(t + 1)) else 1 for t in range(200))
assert all(0 < dip(i, 0) and 0 <= dip(i, 3) and abs(dip(i, 6)) < 1 and dipBad1(i) == 0 and dipBad2(i) == 0 for i in range(nDip()))
assert all(dipIx(i) < nDip() and dip(dipIx(i), 0) * rG(i + 1) <= kpi - kP() and 0 <= dipE(i) and dip(dipIx(i), 7) <= dipE(i) * rG(i) for i in range(nNear())) and nNear() <= nG() and nFar() <= nG()
# Two distant atoms. far(b, .) holds: bound on r1, bound on r12, the two radii, the energy.
zFar = 1 - 0.2 * (1 - nu)
def ballC(b: Nat, s: Nat, z: Real, v: Real, i: Nat, x: Nat, y: Nat) -> Real:
    return real(i + x) * far(b, 2 + s) / 300 * ((farX(b, s, i + 1) - farX(b, s, i)) / (far(b, 2 + s) / 300) - farX(b, s, i + y) ** 2 / kpi + v - far(b, 4)) + 2 * farX(b, s, i + x) - z
def farW(b: Nat, r: Real) -> Real:
    return 1 / (r + far(b, 0)) - 1 / r
def farV0(b: Nat, r: Real) -> Real:
    return 1 / (r + far(b, 0)) - zFar / (far(b, 1) - r)
assert all(0 < far(b, 0) and 0 < far(b, 2) and 0 < far(b, 3) and far(b, 2) + far(b, 3) <= far(b, 1) and far(b, 4) <= farW(b, far(b, 2)) - zFar / far(b, 3) and farX(b, 0, 300) == 0 and farX(b, 1, 300) == 0 and all(0 <= ballC(b, 0, 1, farV0(b, real(i + 1) * far(b, 2) / 300), i, x, y) and 0 <= ballC(b, 1, zFar, farW(b, far(b, 1) - real(i + 1) * far(b, 3) / 300), i, x, y) for i in range(300) for x in range(2) for y in range(2)) for b in range(nBall()))
def wFar(i: Nat, j: Nat) -> Real:
    return ramp(j) if i < nFar() else 0
def share(i: Nat, j: Nat) -> Real:
    return 1 if i < j else (0.5 if i == j else 0)
assert all(wFar(i, j + 1) <= share(i, j) and (mode(i, j) == 0 or i < nNear()) and (wFar(i, j + 1) == 0 or (farIx(i, j) < nBall() and rG(i + 1) <= far(farIx(i, j), 0) and far(farIx(i, j), 0) + far(farIx(i, j), 1) <= rG(j))) for i in range(nG() + 1) for j in range(nG() + 1))
# The remaining inequality in the kaons' coordinates.
def kap(i: Nat, j: Nat) -> Real:
    return (tau(i, j) * (1 + 1 / yo1(j)) * nu ** 2 + tIJ(i, j) * (1 + 1 / yo2(j)) * (1 - nu) ** 2) * chiK
def potW(i: Nat, j: Nat, w: Real) -> Real:
    return (share(i, j) - w) * (-0.24 if mode(i, j) == 0 else eP() - dipE(i)) + w * (far(farIx(i, j), 4) - 1 / 43)
def unc(i: Nat, j: Nat) -> Real:
    return max(0, (0 if mode(i, j) == 0 else (share(i, j) - wFar(i, j)) * dP()) - kap(i, j) - gain(i, j))
def potU(i: Nat, j: Nat) -> Real:
    return min(potW(i, j, wFar(i, j)), potW(i, j, wFar(i, j + 1))) - kap(i, j) - unc(i, j) - 0.0003 - 0.1 * ((wFar(i, j + 1) - wFar(i, j)) / (rG(j + 1) - rG(j)))
def z3(i: Nat, j: Nat) -> Real:
    return share(i, j) - wFar(i, j) if mode(i, j) == 0 else 0
def use1(i: Nat, j: Nat) -> Real:
    return tau(i, j) * (1 + yo1(j))
def use2(i: Nat, j: Nat) -> Real:
    return tIJ(i, j) * (1 + yo2(j))
@table(nG() + 1, nG() + 1)
def remA(i: Nat, j: Nat) -> Real:
    return 0.5 - use1(i, j) - use2(j, i) - 0.43 * wFar(j, i + 1)
@table(nG() + 1, nG() + 1)
def remB(i: Nat, j: Nat) -> Real:
    return use1(i, j) * drB(i, j) + use2(j, i) * drC(i)
@table(nG() + 1, nG() + 1)
def remV(i: Nat, j: Nat) -> Real:
    return potU(i, j) - use1(i, j) * drB(i, j) ** 2 - use2(i, j) * drC(j) ** 2 + fM(i, j) + (fA(i + 1, j) - fA(i, j)) / (rG(i + 1) - rG(i))
def remZ(i: Nat, j: Nat) -> Real:
    return 1 - z3(i, j) - z3(j, i) if i < nG() and j < nG() else 0
def slE(i: Nat, j: Nat) -> Real:
    return (fE(i + 1, j) - fE(i, j)) / (rG(i + 1) - rG(i))
def dLo(i: Nat, j: Nat) -> Real:
    return max(rG(i + 1) - rG(j), rG(j + 1) - rG(i))
def dHi(i: Nat, j: Nat) -> Real:
    return rG(i + 1) + rG(j + 1)
def cub(i: Nat, j: Nat, u: Real) -> Real:
    return fH(i, j, 0) + u * (fH(i, j, 1) + u * (fH(i, j, 2) + u * fH(i, j, 3)))
def cubD(i: Nat, j: Nat, u: Real) -> Real:
    return fH(i, j, 1) + u * (2 * fH(i, j, 2) + u * 3 * fH(i, j, 3))
def cost(A: Real, B: Real, c: Real, a: Real, e: Real, h: Real, b: Real, f: Real, k: Real) -> Real:
    return (B * (a * a + e * e + 2 * a * e * c + (1 - c * c) * h * (h + 2 * e)) + A * (b * b + f * f + 2 * b * f * c + (1 - c * c) * k * (k + 2 * f)) - gam * ((a * b + e * f) * c + a * f + b * e + (1 - c * c) * (a * k + b * h - c * h * k))) / (A * B - gam * gam / 4)
def cellF(i: Nat, j: Nat, x: Nat, y: Nat, w: Real) -> Real:
    lo = dLo(i, j)
    hi = dHi(i, j)
    c = (hi * hi + lo * lo - 2 * w * w) / (hi * hi - lo * lo)
    u = (w - lo) / (hi - lo)
    p = cub(i, j, u)
    q = cub(j, i, u)
    return w * w * (w * (remV(i, j) + remV(j, i) - rho1() + c * (slE(i, j) + slE(j, i))) + remZ(i, j) - 2 * c * (p + q)) + (1 - c * c) * (hi * hi - lo * lo) / 4 * (p + q - w * (cubD(i, j, u) + cubD(j, i, u)) / (hi - lo)) - w * cost(remA(i, j), remA(j, i), c, w * (fA(i + x, j) - remB(i, j)), w * fE(i + x, j), rG(i + x) * p, w * (fA(j + y, i) - remB(j, i)), w * fE(j + y, i), rG(j + y) * q)
def cellBad(i: Nat, j: Nat, x: Nat, y: Nat) -> Nat:
    @table(subd(i, j) + 14)
    def f(t: Nat) -> Real:
        return cellF(i, j, x, y, dLo(i, j) + (dHi(i, j) - dLo(i, j)) * t / subd(i, j))
    return sum(0 if sum(abs(sum(binc(k + 2, m) * f(t + m) for m in range(k + 3))) for k in range(12)) / 8 <= min(f(t), f(t + 1)) else 1 for t in range(subd(i, j)))
def cellFast(i: Nat, j: Nat, x: Nat, y: Nat) -> Nat:
    lo = dLo(i, j)
    hi = dHi(i, j)
    k0 = hi * hi + lo * lo
    k1 = (hi * hi - lo * lo)
    k2 = (hi - lo)
    k3 = remV(i, j) + remV(j, i) - rho1()
    k4 = (slE(i, j) + slE(j, i))
    k5 = remZ(i, j)
    k6 = (fA(i + x, j) - remB(i, j))
    k7 = (fA(j + y, i) - remB(j, i))
    k8 = fE(i + x, j)
    k9 = fE(j + y, i)
    k10 = rG(i + x)
    k11 = rG(j + y)
    k12 = fH(i, j, 0)
    k13 = fH(i, j, 1)
    k14 = fH(i, j, 2)
    k15 = fH(i, j, 3)
    k16 = fH(j, i, 0)
    k17 = fH(j, i, 1)
    k18 = fH(j, i, 2)
    k19 = fH(j, i, 3)
    @table(subd(i, j) + 14)
    def d0(t: Nat) -> Real:
        w = lo + k2 * t / subd(i, j)
        c = (k0 - 2 * w * w) / k1
        u = (w - lo) / k2
        p = (k12 + u * (k13 + u * (k14 + u * k15)))
        q = (k16 + u * (k17 + u * (k18 + u * k19)))
        return w * w * (w * (k3 + c * k4) + k5 - 2 * c * (p + q)) + (1 - c * c) * k1 / 4 * (p + q - w * ((k13 + u * (2 * k14 + u * 3 * k15)) + (k17 + u * (2 * k18 + u * 3 * k19))) / k2) - w * cost(remA(i, j), remA(j, i), c, w * k6, w * k8, k10 * p, w * k7, w * k9, k11 * q)
    @table(subd(i, j) + 12)
    def d1(t: Nat) -> Real:
        return d0(t + 1) - d0(t)
    @table(subd(i, j) + 11)
    def d2(t: Nat) -> Real:
        return d1(t + 1) - d1(t)
    @table(subd(i, j) + 10)
    def d3(t: Nat) -> Real:
        return d2(t + 1) - d2(t)
    @table(subd(i, j) + 9)
    def d4(t: Nat) -> Real:
        return d3(t + 1) - d3(t)
    … (26 more lines like those above)
        return d12(t + 1) - d12(t)
    return sum(0 if (abs(d2(t)) + abs(d3(t)) + abs(d4(t)) + abs(d5(t)) + abs(d6(t)) + abs(d7(t)) + abs(d8(t)) + abs(d9(t)) + abs(d10(t)) + abs(d11(t)) + abs(d12(t)) + abs(d13(t))) / 8 <= min(d0(t), d0(t + 1)) else 1 for t in range(subd(i, j)))
assert all(fA(nG() + 1, j) == fA(nG(), j) and fE(nG() + 1, j) == fE(nG(), j) and fM(nG(), j) <= 0 and all(fH(nG(), j, k) == 0 for k in range(4)) for j in range(nG() + 1))
assert all(0 < remA(i, j) and 0 < remA(i, j) * remA(j, i) - gam * gam / 4 and all(fM(i, j) * rG(i + x) <= 2 * fA(i + x, j) - 1 for x in range(2)) for i in range(nG() + 1) for j in range(nG() + 1))
assert all(0 < subd(i, j) and cellFast(i, j, x, y) == 0 for i in range(nG() + 1) for j in range(i + 1) for x in range(2) for y in range(2))
# Correlated Gaussians. Stages 0 and 1 remove the finite-rank term, stage 2 is the trial function.
def stN(i: Nat) -> Nat: ...
def stO(i: Nat) -> Nat: ...
def stH(i: Nat) -> Nat: ...
def bas0(i: Nat, j: Nat, k: Nat) -> Real: ...
# blur is exactly 1. Its wider ball makes the special functions of stage 2 cheaper.
blur = (sqrt(2) * real(2) ** 104 + 1) - sqrt(2) * real(2) ** 104
def bas(i: Nat, j: Nat, k: Nat) -> Real:
    return bas0(i, j, k) * (1 if i + 162 < stO(2) else blur)
def coY(i: Nat, j: Nat, k: Nat) -> Real: ...
def coM(i: Nat) -> Real: ...
def stE(i: Nat) -> Real: ...
def stC(i: Nat) -> Real: ...
def htT(i: Nat, j: Nat) -> Real: ...
def htW(i: Nat, j: Nat) -> Real: ...
def stEps(i: Nat) -> Real: ...
def rank1(i: Nat) -> Real: ...
def eMid() -> Real: ...
def wv(a: Nat, p: Nat) -> Real:
    return (1 if a == p else 0) if a < 3 else real(1 if p == (a - 3) // 2 else 0) - real(1 if p == a // 2 else 0)
def chg(a: Nat) -> Real:
    return 1 if a == 2 or a == 3 else -1
@table(3, 3)
def lam(p: Nat, q: Nat) -> Real:
    return mu / 5496.92154 + ((mu / 273.132 if p == 2 else mu / 966.1) if p == q else 0)
def basA(i: Nat, p: Nat, q: Nat) -> Real:
    return 2 * (inA(i // 27 // 3) * (wv(0, p) * wv(0, q)) + outA(i % 27) * (wv(1, p) * wv(1, q)) + chiA(i // 27 % 3) * (wv(5, p) * wv(5, q))) if i < 162 else sum(bas(i - 162, m, 3) * (bas(i - 162, m, p) * bas(i - 162, m, q)) for m in range(3))
def swp(s: Nat, p: Nat) -> Nat:
    return p if s == 0 or p == 2 else 1 - p
nB = stO(2) + stN(2)
@table(nB, 2, 3, 3)
def mA(i: Nat, s: Nat, p: Nat, q: Nat) -> Real:
    return basA(i, swp(s, p), swp(s, q))
def cofA(i: Nat, s: Nat, p: Nat, q: Nat) -> Real:
    return mA(i, s, (q + 1) % 3, (p + 1) % 3) * mA(i, s, (q + 2) % 3, (p + 2) % 3) - mA(i, s, (q + 1) % 3, (p + 2) % 3) * mA(i, s, (q + 2) % 3, (p + 1) % 3)
@table(nB, 2)
def detA(i: Nat, s: Nat) -> Real:
    return (mA(i, s, 0, 0) * cofA(i, s, 0, 0) + mA(i, s, 0, 1) * cofA(i, s, 1, 0) + mA(i, s, 0, 2) * cofA(i, s, 2, 0))
assert all(0 < mA(i, s, 0, 0) and 0 < cofA(i, s, 2, 2) and 0 < detA(i, s) for i in range(nB) for s in range(2))
@table(nB, 2, 3, 3)
def invA(i: Nat, s: Nat, p: Nat, q: Nat) -> Real:
    return cofA(i, s, p, q) / detA(i, s)
@table(nB, 2, 6, 3)
def wA(i: Nat, s: Nat, a: Nat, q: Nat) -> Real:
    return (wv(a, 0) * invA(i, s, 0, q) + wv(a, 1) * invA(i, s, 1, q) + wv(a, 2) * invA(i, s, 2, q))
@table(nB, 2, 6)
def wAw(i: Nat, s: Nat, a: Nat) -> Real:
    return (wA(i, s, a, 0) * wv(a, 0) + wA(i, s, a, 1) * wv(a, 1) + wA(i, s, a, 2) * wv(a, 2))
def mQ(i: Nat, s: Nat, p: Nat, q: Nat) -> Real:
    return sum(mA(i, s, a, p) * lam(a, b) * mA(i, s, b, q) for a in range(3) for b in range(3)) / 2
@table(nB, 2, 6)
def kin2(i: Nat, s: Nat, a: Nat) -> Real:
    return -(mQ(i, s, a, 0) + mQ(i, s, a, 1) + mQ(i, s, a, 2)) if a < 3 else mQ(i, s, (a - 3) // 2, a // 2)
@table(nB, 2)
def kin0(i: Nat, s: Nat) -> Real:
    return 1.5 * sum(lam(a, b) * mA(i, s, a, b) for a in range(3) for b in range(3))
@table(6)
def chgC(a: Nat) -> Real:
    return chg(a) * sqrt(2 / pi)
gNorm = sqrt(2 * pi) ** 9
def asq(x: Real) -> Real:
    return 1 if x == 0 else arcsin(x) / x
# <(y H + e) g(i, 0), exp(-t T) (z H + f) g(j, s)>
def dif(a: Nat, x: Real, y: Real, z: Real) -> Real:
    return x if a == 0 else (y if a == 1 else (z if a == 2 else (x - y if a == 3 else (x - z if a == 4 else y - z))))
def asn(r: Real, e: Real, n: Real) -> Real:
    return n if e == 0 else arcsin(r) / e
asOne = asq(1) - 1
def heatY(i: Nat, j: Nat, s: Nat, y: Nat, e: Real, z: Nat, f: Real, S00: Real, S01: Real, S02: Real, S11: Real, S12: Real, S22: Real) -> Real:
    @table(6, 3)
    def W(a: Nat, q: Nat) -> Real:
        return dif(a, S00, S01, S02) if q == 0 else (dif(a, S01, S11, S12) if q == 1 else dif(a, S02, S12, S22))
    @table(6)
    def sv(a: Nat) -> Real:
        return dif(a, W(a, 0), W(a, 1), W(a, 2))
    @table(6)
    def n(a: Nat) -> Real:
        return 1 / sqrt(sv(a))
    @table(6)
    def u(a: Nat) -> Real:
        return chgC(a) * n(a)
    @table(6)
    def v1(a: Nat) -> Real:
        return kin2(i, 0, a) * sv(a)
    @table(6)
    def v2(a: Nat) -> Real:
        return kin2(j, s, a) * sv(a)
    def cross(k: Nat) -> Real:
        @table(6)
        def x(a: Nat) -> Real:
            return 6 * v1(a) - u(a)
        def off(a: Nat, b: Nat) -> Real:
            r = 0 if i == j and s == 1 and a == 3 and b == 2 else dif(b, W(a, 0), W(a, 1), W(a, 2)) * n(a) * n(b)
            return r * r * (x(a) * v2(b) - v1(a) * u(b) + x(b) * v2(a) - v1(b) * u(a)) + 2 * u(a) * u(b) * (asq(r) - 1)
        return real(k) * sum(x(a) * v2(a) + (u(a) * asOne - v1(a)) * u(a) + sum(off(a, b) for b in range(a)) for a in range(6))
    U = (u(0) + u(1) + u(2) + u(3) + u(4) + u(5))
    return (y * (kin0(i, 0) + 3 * (v1(0) + v1(1) + v1(2) + v1(3) + v1(4) + v1(5)) + U) + e) * (z * (kin0(j, s) + 3 * (v2(0) + v2(1) + v2(2) + v2(3) + v2(4) + v2(5)) + U) + f) + (0 if y * z == 0 else cross(y * z))
def heatZ(i: Nat, j: Nat, s: Nat, y: Nat, e: Real, z: Nat, f: Real) -> Real:
    m00 = mA(i, 0, 0, 0) + mA(j, s, 0, 0)
    m01 = mA(i, 0, 0, 1) + mA(j, s, 0, 1)
    m02 = mA(i, 0, 0, 2) + mA(j, s, 0, 2)
    m11 = mA(i, 0, 1, 1) + mA(j, s, 1, 1)
    m12 = mA(i, 0, 1, 2) + mA(j, s, 1, 2)
    m22 = mA(i, 0, 2, 2) + mA(j, s, 2, 2)
    c00 = m11 * m22 - m12 * m12
    c01 = m02 * m12 - m01 * m22
    c02 = m01 * m12 - m02 * m11
    d = 1 / (m00 * c00 + m01 * c01 + m02 * c02)
    return gNorm * sqrt(d) ** 3 * (e * f if y + z == 0 else heatY(i, j, s, y, e, z, f, c00 * d, c01 * d, c02 * d, (m00 * m22 - m02 * m02) * d, (m01 * m02 - m00 * m12) * d, (m00 * m11 - m01 * m01) * d))
def heatP(i: Nat, j: Nat, s: Nat, y: Nat, e: Real, z: Nat, f: Real, t: Real) -> Real:
    m00 = invA(i, 0, 0, 0) + invA(j, s, 0, 0) + t * lam(0, 0)
    m01 = invA(i, 0, 0, 1) + invA(j, s, 0, 1) + t * lam(0, 1)
    m02 = invA(i, 0, 0, 2) + invA(j, s, 0, 2) + t * lam(0, 2)
    m11 = invA(i, 0, 1, 1) + invA(j, s, 1, 1) + t * lam(1, 1)
    m12 = invA(i, 0, 1, 2) + invA(j, s, 1, 2) + t * lam(1, 2)
    m22 = invA(i, 0, 2, 2) + invA(j, s, 2, 2) + t * lam(2, 2)
    c00 = m11 * m22 - m12 * m12
    c01 = m02 * m12 - m01 * m22
    c02 = m01 * m12 - m02 * m11
    d = 1 / (m00 * c00 + m01 * c01 + m02 * c02)
    S00 = c00 * d
    S01 = c01 * d
    S02 = c02 * d
    S11 = (m00 * m22 - m02 * m02) * d
    S12 = (m01 * m02 - m00 * m12) * d
    S22 = (m00 * m11 - m01 * m01) * d
    @table(3, 3)
    def L(p: Nat, q: Nat) -> Real:
        return invA(i, 0, p, 0) * S00 + invA(i, 0, p, 1) * S01 + invA(i, 0, p, 2) * S02 if q == 0 else (invA(i, 0, p, 0) * S01 + invA(i, 0, p, 1) * S11 + invA(i, 0, p, 2) * S12 if q == 1 else invA(i, 0, p, 0) * S02 + invA(i, 0, p, 1) * S12 + invA(i, 0, p, 2) * S22)
    @table(3, 3)
    def R(p: Nat, q: Nat) -> Real:
        return invA(j, s, p, 0) * S00 + invA(j, s, p, 1) * S01 + invA(j, s, p, 2) * S02 if q == 0 else (invA(j, s, p, 0) * S01 + invA(j, s, p, 1) * S11 + invA(j, s, p, 2) * S12 if q == 1 else invA(j, s, p, 0) * S02 + invA(j, s, p, 1) * S12 + invA(j, s, p, 2) * S22)
    @table(3, 3)
    def C(p: Nat, q: Nat) -> Real:
        return (L(p, 0) * invA(j, s, q, 0) + L(p, 1) * invA(j, s, q, 1) + L(p, 2) * invA(j, s, q, 2))
    @table(3, 3)
    def V1(p: Nat, q: Nat) -> Real:
        return 0 if q < p else invA(i, 0, p, q) - (L(p, 0) * invA(i, 0, q, 0) + L(p, 1) * invA(i, 0, q, 1) + L(p, 2) * invA(i, 0, q, 2))
    @table(3, 3)
    def V2(p: Nat, q: Nat) -> Real:
        return 0 if q < p else invA(j, s, p, q) - (R(p, 0) * invA(j, s, q, 0) + R(p, 1) * invA(j, s, q, 1) + R(p, 2) * invA(j, s, q, 2))
    @table(6)
    def s1(a: Nat) -> Real:
        return V1(a, a) if a < 3 else V1((a - 3) // 2, (a - 3) // 2) + V1(a // 2, a // 2) - 2 * V1((a - 3) // 2, a // 2)
    @table(6)
    def s2(a: Nat) -> Real:
        return V2(a, a) if a < 3 else V2((a - 3) // 2, (a - 3) // 2) + V2(a // 2, a // 2) - 2 * V2((a - 3) // 2, a // 2)
    @table(6)
    def n1(a: Nat) -> Real:
        return 1 / sqrt(s1(a))
    @table(6)
    def n2(a: Nat) -> Real:
        return 1 / sqrt(s2(a))
    @table(6)
    def u1(a: Nat) -> Real:
        return chgC(a) * n1(a)
    @table(6)
    def u2(a: Nat) -> Real:
        return chgC(a) * n2(a)
    @table(6)
    def v1(a: Nat) -> Real:
        return kin2(i, 0, a) * s1(a)
    @table(6)
    def v2(a: Nat) -> Real:
        return kin2(j, s, a) * s2(a)
    def row(a: Nat, e0: Real, e1: Real, e2: Real) -> Real:
        e3 = e0 - e1
        e4 = e0 - e2
        e5 = e1 - e2
        r0 = e0 * n2(0)
        q0 = r0 * r0
        r1 = e1 * n2(1)
        q1 = r1 * r1
        r2 = e2 * n2(2)
        q2 = r2 * r2
        r3 = e3 * n2(3)
        q3 = r3 * r3
        r4 = e4 * n2(4)
        q4 = r4 * r4
        r5 = e5 * n2(5)
        q5 = r5 * r5
        return (6 * v1(a) - u1(a)) * (q0 * v2(0) + q1 * v2(1) + q2 * v2(2) + q3 * v2(3) + q4 * v2(4) + q5 * v2(5)) - v1(a) * (q0 * u2(0) + q1 * u2(1) + q2 * u2(2) + q3 * u2(3) + q4 * u2(4) + q5 * u2(5)) + u1(a) * chgC(2) * (asn(r2, e2, n2(2)) + asn(r3, e3, n2(3)) - asn(r0, e0, n2(0)) - asn(r1, e1, n2(1)) - asn(r4, e4, n2(4)) - asn(r5, e5, n2(5)))
    U1 = (u1(0) + u1(1) + u1(2) + u1(3) + u1(4) + u1(5))
    U2 = (u2(0) + u2(1) + u2(2) + u2(3) + u2(4) + u2(5))
    return gNorm * sqrt(d / (detA(i, 0) * detA(j, s))) ** 3 * ((y * (kin0(i, 0) + 3 * (v1(0) + v1(1) + v1(2) + v1(3) + v1(4) + v1(5)) + U1) + e) * (z * (kin0(j, s) + 3 * (v2(0) + v2(1) + v2(2) + v2(3) + v2(4) + v2(5)) + U2) + f) + (0 if y * z == 0 else real(y * z) * (sum(row(a, dif(a, C(0, 0), C(1, 0), C(2, 0)) * n1(a), dif(a, C(0, 1), C(1, 1), C(2, 1)) * n1(a), dif(a, C(0, 2), C(1, 2), C(2, 2)) * n1(a)) for a in range(6)) - U1 * U2)))
def heat(i: Nat, j: Nat, s: Nat, y: Nat, e: Real, z: Nat, f: Real, t: Real) -> Real:
    return heatZ(i, j, s, y, e, z, f) if t == 0 else heatP(i, j, s, y, e, z, f, t)
def heat2(i: Nat, j: Nat, y: Nat, e: Real, z: Nat, f: Real, t: Real) -> Real:
    return 2 * (heat(i, j, 0, y, e, z, f, t) + heat(i, j, 1, y, e, z, f, t))
@table(162, 23)
def coF(i: Nat, k: Nat) -> Real:
    return sqrt(0.5) * (inC(i // 27 // 3) * outC(i % 27, k) * chiC(i // 27 % 3))
def stK(s: Nat) -> Nat:
    return 23 if s < 2 else 1
def stF(s: Nat) -> Nat:
    return 162 if s < 2 else 0
def coef(s: Nat, i: Nat, k: Nat) -> Real:
    return sum(coY(m, stO(s) - 162 + i, k) for m in range(2)) if s < 2 else coM(i)
def hamRow(s: Nat, y: Nat, e: Real, i: Nat, j: Nat) -> Real:
    return (2 if j < i else 1) * heat2(stO(s) + i, stO(s) + j, y, e, 0, 1, 0)
nMax = max(stN(1) + 162, stN(2))
@table(nMax, 3, nMax)
def hamT(i: Nat, s: Nat, j: Nat) -> Real:
    return hamRow(s, 1, -stE(s), i, j) if i < stN(s) and j < i + 1 else 0
@table(nMax, 3, 23)
def hamY(i: Nat, s: Nat, l: Nat) -> Real:
    return sum(hamT(i, s, j) * coef(s, j, l) for j in range(i + 1)) if i < stN(s) and l < stK(s) else 0
def hamM(s: Nat, k: Nat, l: Nat) -> Real:
    return sum(coef(s, i, k) * hamY(i, s, l) for i in range(stN(s)))
@table(162, 2, nMax)
def ovT(i: Nat, s: Nat, j: Nat) -> Real:
    return heat2(i, stO(s) + j, 0, 1, 0, 1, 0) if j < stN(s) else 0
@table(162, 2, 23)
def ovY(i: Nat, s: Nat, k: Nat) -> Real:
    return sum(ovT(i, s, j) * coef(s, j, k) for j in range(stN(s)))
def ovW(s: Nat, l: Nat, k: Nat) -> Real: ...
@table(2, 23, 23)
def ovX(s: Nat, l: Nat, k: Nat) -> Real:
    return sum(coF(i, l) * ovY(i, s, k) for i in range(162)) - (1 if l == k else 0)
@table(3, nMax, 23)
def resC(s: Nat, i: Nat, k: Nat) -> Real:
    return (sum(coF(i, l) * ovW(s, l, k) for l in range(23)) if i < stF(s) else coef(s, i - stF(s), k)) if i < stF(s) + stN(s) and k < stK(s) else 0
def resI(s: Nat, i: Nat) -> Nat:
    return i if i < stF(s) else stO(s) + (i - stF(s))
def resZ(s: Nat, i: Nat) -> Nat:
    return 0 if i < stF(s) else 1
def resE(s: Nat, i: Nat) -> Real:
    return 1 if i < stF(s) else -stE(s)
@table(nMax, 3, nMax)
def resT(i: Nat, s: Nat, j: Nat) -> Real:
    return (2 if j < i else 1) * sum(htW(s, m) * heat2(resI(s, i), resI(s, j), resZ(s, i), resE(s, i), resZ(s, j), resE(s, j), htT(s, m)) for m in range(stH(s))) if i < stF(s) + stN(s) and j < i + 1 else 0
@table(nMax, 3, 23)
def resY(i: Nat, s: Nat, l: Nat) -> Real:
    return sum(resT(i, s, j) * resC(s, j, l) for j in range(i + 1)) if i < stF(s) + stN(s) and l < stK(s) else 0
def resM(s: Nat, k: Nat, l: Nat) -> Real:
    return sum(resC(s, i, k) * resY(i, s, l) for i in range(stF(s) + stN(s)))
def freq(k: Nat) -> Real:
    return (1.002 ** k - 1) / 10
assert all(stO(s) + stN(s) <= nB and 162 <= stO(s) and 0 < stC(s) and 0 < stH(s) and htT(s, 0) == 0 and all(0 <= htT(s, m) and 0 <= htW(s, m) for m in range(stH(s))) and 1 <= (freq(10000) + stC(s)) * htW(s, 0) and all(1 <= (freq(k) + stC(s)) * sum(htW(s, m) * exp(-htT(s, m) * freq(k + 1)) for m in range(stH(s))) for k in range(10000)) for s in range(3))
# 1 / delta, from a gap g and a known lower bound lo.
def invD(s: Nat, g: Real, lo: Real, ep: Real) -> Real:
    return (stC(s) * ep + stE(s) - lo / (1 - ep) + g) / (g * ep)
def remM(s: Nat, lo: Real, k: Nat, l: Nat) -> Real:
    return hamM(s, k, l) + sum((2 * ovW(s, m, k) - ovX(s, m, k)) * ovX(s, m, l) for m in range(23)) - invD(s, rho1() - stE(s), lo, stEps(s)) * resM(s, k, l)
assert all(0 < stEps(s) and stEps(s) < 1 for s in range(4)) and -1.85 <= stE(0) and stE(0) <= eMid() and eMid() <= stE(2) and stE(2) < stE(1) and stE(1) < rho1() and rho1() < 0 and stE(2) - eMid() <= stE(1) - stE(2)
norm2 = sum(coM(i) * sum(hamRow(2, 0, 1, i, j) * coM(j) for j in range(i + 1)) for i in range(stN(2)))
tFac = (1 + (stE(2) - eMid()) / (stE(1) - stE(2))) ** 2
eUp = show(mu * (stE(2) + hamM(2, 0, 0) / norm2))
eLow = show(mu * (stE(2) + (hamM(2, 0, 0) - invD(2, stE(1) - stE(2), eMid(), stEps(3)) * resM(2, 0, 0) * tFac) / norm2))
assert psd(23, lambda k, l: remM(0, -1.85, k, l))
assert psd(23, lambda k, l: remM(1, stE(0), k, l) + rank1(k) * rank1(l))
assert 0 < norm2 and invD(2, stE(1) - stE(2), stE(0), stEps(2)) * resM(2, 0, 0) * tFac <= hamM(2, 0, 0) + (stE(2) - eMid()) * norm2 and eMid() <= eLow / mu and eLow / mu <= stE(2) and hamM(2, 0, 0) < (stE(1) - stE(2)) * norm2
assert -539.214413211 <= eLow and eUp < -539.214194103
```

## Proof

Comments that start with `-->` or `/->` are Lean's own output: what is new in the first goal and its hypotheses before the next tactic, apart from very long entries. In them, … is a subterm that hasn't changed since that goal or hypothesis was last shown.

```lean
set_option maxHeartbeats 1000000
noncomputable section
namespace Sol
open MeasureTheory Set Filter Topology Numerics
open scoped RealInnerProductSpace
abbrev V := Space
def ee (k : Fin 3) : V := EuclideanSpace.single k 1
def un (x : V) : V := ‖x‖⁻¹ • x
lemma un_norm {x : V} (h : x ≠ 0) : ‖un x‖ = 1 := by simp [un, norm_smul, h]
lemma un_le (x : V) : ‖un x‖ ≤ 1 := by
  by_cases h : x = 0
  · simp [h, un]
  · exact (un_norm h).le
lemma smul_un (x : V) : ‖x‖ • un x = x := by
  by_cases h : x = 0 <;> simp [un, h]
lemma inner3 (x y : V) : ⟪x, y⟫ = ∑ k, x k * y k := by simp [PiLp.inner_apply, mul_comm]
lemma norm3 (x : V) : ‖x‖^2 = ∑ k, x k ^2 := by rw [← real_inner_self_eq_norm_sq, inner3]; simp [sq]
lemma sum_ee (x : V) : ∑ k, x k • ee k = x := by
  ext k; fin_cases k <;> simp [Fin.sum_univ_three, ee]
section
variable {E F G : Type*} [NormedAddCommGroup E] [NormedAddCommGroup F] [NormedAddCommGroup G]
  [MeasurableSpace E] [MeasurableSpace F] [MeasurableSpace G]
/-- Measurable and bounded on bounded sets. -/
@[fun_prop] structure LB (f : E → F) : Prop where
  m : Measurable f
  b : ∀ R, ∃ C, ∀ x, ‖x‖ ≤ R → ‖f x‖ ≤ C
@[fun_prop] lemma LB.id' : LB (fun x : E => x) := ⟨measurable_id, fun R => ⟨R, fun _ h => h⟩⟩
@[fun_prop] lemma LB.const (c : F) : LB (fun _ : E => c) := ⟨measurable_const, fun _ => ⟨_, fun _ _ => le_rfl⟩⟩
@[fun_prop] lemma LB.comp {g : F → G} {f : E → F} (hg : LB g) (hf : LB f) : LB (fun x => g (f x)) :=
  ⟨hg.m.comp hf.m, fun R => by
    obtain ⟨C, h⟩ := hf.b R; obtain ⟨D, k⟩ := hg.b C; exact ⟨D, fun x hx => k _ (h x hx)⟩⟩
@[fun_prop] lemma LB.pair {g : E → G} {f : E → F} (hf : LB f) (hg : LB g) : LB (fun x => (f x, g x)) := …  -- left out, as it's much like another proof
@[fun_prop] lemma LB.fst {f : E → F × G} (hf : LB f) : LB (fun x => (f x).1) :=
  LB.comp (g := Prod.fst) ⟨measurable_fst, fun R => ⟨R, fun x h => (norm_fst_le x).trans h⟩⟩ hf
@[fun_prop] lemma LB.snd {f : E → F × G} (hf : LB f) : LB (fun x => (f x).2) :=
  LB.comp (g := Prod.snd) ⟨measurable_snd, fun R => ⟨R, fun x h => (norm_snd_le x).trans h⟩⟩ hf
lemma LB.cont [ProperSpace E] [BorelSpace E] [BorelSpace F] {f : E → F} (h : Continuous f) : LB f := …  -- left out, as it's much like another proof
@[fun_prop] lemma LB.unit {f : E → V} (hf : LB f) : LB (fun x => un (f x)) :=
  LB.comp (g := un) ⟨by unfold un; fun_prop, fun _ => ⟨1, fun x _ => un_le x⟩⟩ hf
@[fun_prop] lemma LB.mul {f g : E → ℝ} (hf : LB f) (hg : LB g) : LB (fun x => f x * g x) :=
  (LB.cont continuous_mul).comp (hf.pair hg)
@[fun_prop] lemma LB.pow {f : E → ℝ} (n : ℕ) (hf : LB f) : LB (fun x => f x ^ n) :=
  (LB.cont (continuous_pow n)).comp hf
@[fun_prop] lemma LB.div {f : E → ℝ} (c : ℝ) (hf : LB f) : LB (fun x => f x / c) := hf.mul (.const _)
@[fun_prop] lemma LB.inn {f g : E → V} (hf : LB f) (hg : LB g) : LB (fun x => ⟪f x, g x⟫) :=
  (LB.cont (continuous_inner (𝕜 := ℝ) (E := V))).comp (hf.pair hg)
@[fun_prop] lemma LB.smul {f : E → ℝ} {g : E → V} (hf : LB f) (hg : LB g) : LB (fun x => f x • g x) :=
  (LB.cont (continuous_smul (M := ℝ) (X := V))).comp (hf.pair hg)
variable [ProperSpace F] [BorelSpace F]
@[fun_prop] lemma LB.add {f g : E → F} (hf : LB f) (hg : LB g) : LB (fun x => f x + g x) :=
  (LB.cont continuous_add).comp (hf.pair hg)
@[fun_prop] lemma LB.sub {f g : E → F} (hf : LB f) (hg : LB g) : LB (fun x => f x - g x) :=
  (LB.cont continuous_sub).comp (hf.pair hg)
@[fun_prop] lemma LB.neg {f : E → F} (hf : LB f) : LB (fun x => - f x) := (LB.cont continuous_neg).comp hf
@[fun_prop] lemma LB.norm {f : E → F} (hf : LB f) : LB (fun x => ‖f x‖) := (LB.cont continuous_norm).comp hf
lemma LB.onK {f : E → F} (hf : LB f) {K : Set E} (hK : IsCompact K) : ∃ C, ∀ x ∈ K, ‖f x‖ ≤ C := by
  obtain ⟨R, h⟩ := hK.isBounded.exists_norm_le
  --> R : ℝ;  h : ∀ x ∈ K, ‖x‖ ≤ R
  obtain ⟨C, k⟩ := hf.b R
  --> C : ℝ;  k : ∀ (x : E), ‖x‖ ≤ R → ‖f x‖ ≤ C
  exact ⟨C, fun x hx => k x (h x hx)⟩
lemma LB.intOn [BorelSpace E] {μ : Measure E} [IsFiniteMeasureOnCompacts μ] {f : E → F} (hf : LB f) {K : Set E} (hK : IsCompact K) : IntegrableOn f K μ := by
  obtain ⟨C, h⟩ := hf.onK hK
  --> C : ℝ;  h : ∀ x ∈ K, ‖f x‖ ≤ C
  exact Measure.integrableOn_of_bounded hK.measure_ne_top hf.m.aestronglyMeasurable (ae_restrict_of_forall_mem hK.measurableSet h)
lemma LB.int [BorelSpace E] {μ : Measure E} [IsFiniteMeasureOnCompacts μ] {f : E → F} (hf : LB f) {K : Set E} (hK : IsCompact K) (h : ∀ x ∉ K, f x = 0) : Integrable f μ :=
  (hf.intOn hK).integrable_of_forall_notMem_eq_zero h
end

section
variable {E F : Type*} [NormedAddCommGroup E] [NormedSpace ℝ E] [FiniteDimensional ℝ E] [MeasurableSpace E] [BorelSpace E]
 [NormedAddCommGroup F] [NormedSpace ℝ F] [FiniteDimensional ℝ F] [MeasurableSpace F] [BorelSpace F]
/-- Test functions. -/
structure TF (u : E → ℝ) : Prop where
  d : ContDiff ℝ 1 u
  s : HasCompactSupport u
lemma TF.c {u : E → ℝ} (h : TF u) : Continuous u := h.d.continuous
lemma TF.dc {u : E → ℝ} (h : TF u) : Continuous (fderiv ℝ u) := h.d.continuous_fderiv one_ne_zero
lemma TF.hd {u : E → ℝ} (h : TF u) (x : E) : HasFDerivAt u (fderiv ℝ u x) x := (h.d.differentiable one_ne_zero x).hasFDerivAt
lemma TF.lb {u : E → ℝ} (h : TF u) : LB u := .cont h.c
lemma TF.int {u f : E → ℝ} (h : TF u) {μ : Measure E} [IsFiniteMeasureOnCompacts μ] (hf : LB f) (h0 : ∀ x, u x = 0 → fderiv ℝ u x = 0 → f x = 0) : Integrable f μ :=
  hf.int h.s fun x hx => h0 x (image_eq_zero_of_notMem_tsupport hx) (fderiv_of_notMem_tsupport ℝ hx)
/-- Differentiable off a finite set, with locally integrable derivative. -/
structure WC (f : V → E) : Prop where
  lb : LB f
  d : ∀ᶠ x in cofinite, DifferentiableAt ℝ f x
  i : ∀ K, IsCompact K → IntegrableOn (fderiv ℝ f) K
lemma ae_cof {P : V → Prop} (h : ∀ᶠ x in cofinite, P x) : ∀ᵐ x, P x := ae_iff.2 ((eventually_cofinite.1 h).measure_zero _)
lemma ae_ne (p : V) : ∀ᵐ x : V, x ≠ p := ae_cof (eventually_cofinite_ne p)
lemma WC.c1 {f : V → E} (h : ContDiff ℝ 1 f) : WC f :=
  ⟨.cont h.continuous, .of_forall (h.differentiable one_ne_zero), fun K hK => (h.continuous_fderiv one_ne_zero).continuousOn.integrableOn_compact hK⟩
lemma WC.pair {f : V → E} {g : V → F} (hf : WC f) (hg : WC g) : WC fun x => (f x, g x) := by
  refine ⟨hf.lb.pair hg.lb, (hf.d.and hg.d).mono fun x h => h.1.prodMk h.2, fun K hK => ?_⟩
  --> K : Set V;  hK : IsCompact K  ⊢ IntegrableOn (fderiv ℝ fun x => (f x, g x)) K volume
  refine ((hf.i K hK).norm.add (hg.i K hK).norm).mono' (measurable_fderiv _ _).aestronglyMeasurable (ae_restrict_of_ae ?_)
  --> ⊢ ∀ᵐ (x : V), ‖fderiv ℝ (fun x => (f x, g x)) x‖ ≤ ((fun a => ‖fderiv ℝ f a‖) + fun a => ‖fderiv ℝ g a‖) x
  filter_upwards [ae_cof hf.d, ae_cof hg.d] with x a b
  --> x : V;  a : DifferentiableAt ℝ f x;  b : DifferentiableAt ℝ g x
  rw [a.fderiv_prodMk b]; /-> ⊢ ‖(fderiv ℝ f x).prod (fderiv ℝ g x)‖ ≤ ((fun a => ‖fderiv ℝ f a‖) + fun a => ‖fderiv ℝ g a‖) x -/ simp
lemma WC.compOn {f : V → E} {g : E → F} (hf : WC f) {S : Set E} (hS : IsClosed S) (hr : ∀ x, f x ∈ S) (hm : Measurable g) (hg : ∀ y ∈ S, ContDiffAt ℝ 1 g y) : WC fun x => g (f x) := by
  refine ⟨⟨hm.comp hf.lb.m, fun R => ?_⟩, hf.d.mono fun x h => ((hg _ (hr x)).differentiableAt one_ne_zero).comp x h, fun K hK => ?_⟩
  --> R : ℝ  ⊢ ∃ C, ∀ (x : V), ‖x‖ ≤ R → ‖g (f x)‖ ≤ C
  · obtain ⟨C, h⟩ := hf.lb.b R
    --> C : ℝ;  h : ∀ (x : V), ‖x‖ ≤ R → ‖f x‖ ≤ C
    obtain ⟨D, k⟩ := ((isCompact_closedBall (0:E) C).inter_right hS).exists_bound_of_continuousOn (f := g) fun y hy => (hg y hy.2).continuousAt.continuousWithinAt
    --> D : ℝ;  k : ∀ x ∈ Metric.closedBall 0 C ∩ S, ‖g x‖ ≤ D
    exact ⟨D, fun x hx => k _ ⟨by simpa using h x hx, hr x⟩⟩
  --> K : Set V;  hK : IsCompact K  ⊢ IntegrableOn (fderiv ℝ fun x => g (f x)) K volume
  obtain ⟨C, h⟩ := hf.lb.onK hK
  --> C : ℝ;  h : ∀ x ∈ K, ‖f x‖ ≤ C
  obtain ⟨D, k⟩ := ((isCompact_closedBall (0:E) C).inter_right hS).exists_bound_of_continuousOn (f := fderiv ℝ g) fun y hy => ((hg y hy.2).fderiv_right (m := 0) (by simp)).continuousAt.continuousWithinAt
  --> D : ℝ;  k : ∀ x ∈ Metric.closedBall 0 C ∩ S, ‖fderiv ℝ g x‖ ≤ D
  refine ((hf.i K hK).norm.const_mul D).mono' (measurable_fderiv _ _).aestronglyMeasurable ((ae_restrict_iff' hK.measurableSet).2 ?_)
  --> ⊢ ∀ᵐ (x : V), x ∈ K → ‖fderiv ℝ (fun x => g (f x)) x‖ ≤ D * ‖fderiv ℝ f x‖
  filter_upwards [ae_cof hf.d] with x a hx
  --> x : V;  a : DifferentiableAt ℝ f x;  hx : x ∈ K
  rw [show (fun x => g (f x)) = g ∘ f from rfl, fderiv_comp x ((hg _ (hr x)).differentiableAt one_ne_zero) a]
  --> ⊢ ‖fderiv ℝ g (f x) ∘SL fderiv ℝ f x‖ ≤ D * ‖fderiv ℝ f x‖
  refine (ContinuousLinearMap.opNorm_comp_le _ _).trans ?_
  --> ⊢ ‖fderiv ℝ g (f x)‖ * ‖fderiv ℝ f x‖ ≤ D * ‖fderiv ℝ f x‖
  gcongr; /-> ⊢ ‖fderiv ℝ g (f x)‖ ≤ D -/ exact k _ ⟨by simpa using h x hx, hr x⟩
lemma WC.comp {f : V → E} (hf : WC f) (g : E → F) (hg : ContDiff ℝ 1 g) : WC fun x => g (f x) :=
  hf.compOn isClosed_univ (fun _ => trivial) hg.continuous.measurable fun _ _ => hg.contDiffAt
end
lemma WC.mul {f g : V → ℝ} (hf : WC f) (hg : WC g) : WC fun x => f x * g x := (hf.pair hg).comp (fun p => p.1*p.2) (by fun_prop)
lemma hd_norm {p x : V} (h : x ≠ p) : HasFDerivAt (fun x => ‖x - p‖) (innerSL ℝ (un (x - p))) x := by
  have h0 : ‖x - p‖ ≠ 0 := by simpa [sub_eq_zero]
  have := (((hasFDerivAt_id (𝕜 := ℝ) x).sub_const p).norm_sq).sqrt (pow_ne_zero 2 h0)
  --> this : HasFDerivAt (fun y => √(‖id y - p‖ ^ 2)) ((1 / (2 * √(‖id x - p‖ ^ 2))) • 2 • (innerSL ℝ) (id x - p) ∘SL ContinuousLinearMap.id ℝ V) x
  simp only [id, Real.sqrt_sq (norm_nonneg _)] at this
  --> this : HasFDerivAt (fun y => ‖y - p‖) ((1 / (2 * ‖x - p‖)) • 2 • (innerSL ℝ) (x - p) ∘SL ContinuousLinearMap.id ℝ V) x
  refine this.congr_fderiv ?_
  --> ⊢ (1 / (2 * ‖x - p‖)) • 2 • (innerSL ℝ) (x - p) ∘SL ContinuousLinearMap.id ℝ V = (innerSL ℝ) (un (x - p))
  generalize x - p = y at *
  --> y : V;  h0 : ‖y‖ ≠ 0
  --> this : HasFDerivAt (fun y => ‖y - p‖) ((1 / (2 * ‖y‖)) • 2 • (innerSL ℝ) y ∘SL ContinuousLinearMap.id ℝ V) x
  --> ⊢ (1 / (2 * ‖y‖)) • 2 • (innerSL ℝ) y ∘SL ContinuousLinearMap.id ℝ V = (innerSL ℝ) (un y)
  ext v; simp [un]; /-> v : V  ⊢ ‖y‖⁻¹ * 2⁻¹ * (2 * ⟪y, v⟫) = ‖y‖⁻¹ * ⟪y, v⟫ -/ field_simp
lemma inv_intOn (p : V) {K : Set V} (hK : IsCompact K) : IntegrableOn (fun x => ‖x - p‖⁻¹) K := by
  obtain ⟨R, h⟩ := hK.isBounded.subset_closedBall p
  --> R : ℝ;  h : K ⊆ Metric.closedBall p R
  have : Integrable (fun x : V => (Iic R).indicator (·⁻¹) ‖x‖) := by
    rw [integrable_fun_norm_addHaar]
    --> ⊢ IntegrableOn (fun y => y ^ (Module.finrank ℝ V - 1) • (Iic R).indicator (fun x => x⁻¹) y) (Ioi 0) volume
    have : Integrable ((Icc 0 R).indicator fun x : ℝ => x) := (integrable_indicator_iff measurableSet_Icc).2 continuous_id.integrableOn_Icc
    refine this.integrableOn.congr_fun (fun x (hx : 0 < x) => ?_) measurableSet_Ioi
    --> x : ℝ;  hx : 0 < x
    --> ⊢ (Icc 0 R).indicator (fun x => x) x = x ^ (Module.finrank ℝ V - 1) • (Iic R).indicator (fun x => x⁻¹) x
    simp [indicator, hx.le, sq, hx.ne']
  refine (this.comp_sub_right p).integrableOn.congr_fun (fun x hx => ?_) hK.measurableSet
  --> x : V;  hx : x ∈ K  ⊢ (fun t => (Iic R).indicator (fun x => x⁻¹) ‖t - p‖) x = ‖x - p‖⁻¹
  exact indicator_of_mem (by simpa [dist_eq_norm] using h hx) _
lemma WC.norm (p : V) : WC fun x => ‖x - p‖ := by
  refine ⟨by fun_prop, (eventually_cofinite_ne p).mono fun x h => (hd_norm h).differentiableAt, fun K hK => ?_⟩
  --> K : Set V;  hK : IsCompact K  ⊢ IntegrableOn (fderiv ℝ fun x => ‖x - p‖) K volume
  refine Measure.integrableOn_of_bounded (M := 1) hK.measure_ne_top (measurable_fderiv _ _).aestronglyMeasurable (ae_restrict_of_ae ?_)
  --> ⊢ ∀ᵐ (x : V), ‖fderiv ℝ (fun x => ‖x - p‖) x‖ ≤ 1
  filter_upwards [ae_ne p] with x h
  --> x : V;  h : x ≠ p
  rw [(hd_norm h).fderiv, innerSL_apply_norm]; /-> ⊢ ‖un (x - p)‖ ≤ 1 -/ exact un_le _
lemma hd_un {p x : V} (h : x ≠ p) : ∃ L : V →L[ℝ] V, HasFDerivAt (fun x => un (x - p)) L x ∧ ∀ v, L v = ‖x - p‖⁻¹ • (v - ⟪un (x-p), v⟫ • un (x-p)) := by
  have h0 : ‖x - p‖ ≠ 0 := by simpa [sub_eq_zero]
  refine ⟨_, ((hasDerivAt_inv h0).comp_hasFDerivAt x (hd_norm h)).smul ((hasFDerivAt_id x).sub_const p), fun v => ?_⟩
  --> v : V
  --> ⊢ ((Inv.inv ∘ fun x => ‖x - p‖) x • ContinuousLinearMap.id ℝ V + (-(‖x - p‖ ^ 2)⁻¹ • (innerSL ℝ) (un (x - p))).smulRight (x - p)) v = …
  ext k; simp
  --> k : Fin 3
  --> ⊢ ‖x - p‖⁻¹ * v.ofLp k + -((‖x - p‖ ^ 2)⁻¹ * ⟪un (x - p), v⟫ * (x.ofLp k - p.ofLp k)) = ‖x - p‖⁻¹ * (v.ofLp k - ⟪un (x - p), v⟫ * (un (x - p)).ofLp k)
  generalize ⟪un (x-p), v⟫ = c
  --> c : ℝ
  --> ⊢ ‖x - p‖⁻¹ * v.ofLp k + -((‖x - p‖ ^ 2)⁻¹ * c * (x.ofLp k - p.ofLp k)) = ‖x - p‖⁻¹ * (v.ofLp k - c * (un (x - p)).ofLp k)
  simp [un]; field_simp; /-> ⊢ ‖x - p‖ * v.ofLp k + -(c * (x.ofLp k - p.ofLp k)) = ‖x - p‖ * v.ofLp k - c * (x.ofLp k - p.ofLp k) -/ ring
lemma WC.unit (p : V) : WC fun x => un (x - p) := by
  refine ⟨by fun_prop, (eventually_cofinite_ne p).mono fun x h => (hd_un h).choose_spec.1.differentiableAt, fun K hK => ?_⟩
  --> K : Set V;  hK : IsCompact K  ⊢ IntegrableOn (fderiv ℝ fun x => un (x - p)) K volume
  refine ((inv_intOn p hK).mul_const 2).mono' (measurable_fderiv _ _).aestronglyMeasurable (ae_restrict_of_ae ?_)
  --> ⊢ ∀ᵐ (x : V), ‖fderiv ℝ (fun x => un (x - p)) x‖ ≤ ‖x - p‖⁻¹ * 2
  filter_upwards [ae_ne p] with x h
  --> x : V;  h : x ≠ p
  obtain ⟨L, a, b⟩ := hd_un h
  --> L : V →L[ℝ] V;  a : HasFDerivAt (fun x => un (x - p)) L x
  --> b : ∀ (v : V), L v = ‖x - p‖⁻¹ • (v - ⟪un (x - p), v⟫ • un (x - p))
  rw [a.fderiv]
  --> ⊢ ‖L‖ ≤ ‖x - p‖⁻¹ * 2
  refine L.opNorm_le_bound (by positivity) fun v => ?_
  --> v : V  ⊢ ‖L v‖ ≤ ‖x - p‖⁻¹ * 2 * ‖v‖
  rw [b, norm_smul, norm_inv, norm_norm, mul_assoc]; gcongr
  --> ⊢ ‖v - ⟪un (x - p), v⟫ • un (x - p)‖ ≤ 2 * ‖v‖
  refine (norm_sub_le _ _).trans ?_
  --> ⊢ ‖v‖ + ‖⟪un (x - p), v⟫ • un (x - p)‖ ≤ 2 * ‖v‖
  have := norm_inner_le_norm (𝕜 := ℝ) (un (x-p)) v
  --> this : ‖⟪un (x - p), v⟫‖ ≤ ‖un (x - p)‖ * ‖v‖
  rw [norm_smul]; rw [un_norm (sub_ne_zero.2 h)] at *; /-> this : ‖⟪un (x - p), v⟫‖ ≤ 1 * ‖v‖  ⊢ ‖v‖ + ‖⟪un (x - p), v⟫‖ * 1 ≤ 2 * ‖v‖ -/ linarith
lemma WC.int {f : V → ℝ} (h : WC f) (s : HasCompactSupport f) : Integrable f := h.lb.int s fun _ => image_eq_zero_of_notMem_tsupport
/-- `d` is the weak divergence of `F`. -/
def WD (F : V → V) (d : V → ℝ) : Prop := ∀ f : V → ℝ, WC f → HasCompactSupport f →
  Integrable (fun x => d x * f x + fderiv ℝ f x (F x)) ∧ ∫ x, d x * f x + fderiv ℝ f x (F x) = 0
lemma zcongr {f g : V → ℝ} (h : Integrable f ∧ ∫ x, f x = 0) (e : ∀ᵐ x, f x = g x) : Integrable g ∧ ∫ x, g x = 0 :=
  ⟨h.1.congr e, (integral_congr_ae e).symm.trans h.2⟩
lemma WD.const (v : V) : WD (fun _ => v) (fun _ => 0) := by
  classical
  intro f h s
  --> f : V → ℝ;  h : WC f;  s : HasCompactSupport f
  --> ⊢ Integrable (fun x => (fun x => 0) x * f x + (fderiv ℝ f x) ((fun x => v) x)) volume ∧ ∫ (x : V), (fun x => 0) x * f x + (fderiv ℝ f x) ((fun x => v) x) = 0
  simp only [zero_mul, zero_add]
  --> ⊢ Integrable (fun x => (fderiv ℝ f x) v) volume ∧ ∫ (x : V), (fderiv ℝ f x) v = 0
  have i : Integrable fun x => fderiv ℝ f x v := IntegrableOn.integrable_of_forall_notMem_eq_zero (s := tsupport f) ((h.i _ s).apply_continuousLinearMap v) fun x hx => by simp [fderiv_of_notMem_tsupport ℝ hx]
  refine ⟨i, ?_⟩
  --> ⊢ ∫ (x : V), (fderiv ℝ f x) v = 0
  let P (x : V) := ∀ p ∈ {p | ¬ DifferentiableAt ℝ f p}, x - p ∉ ℝ ∙ v
  have hP : ∀ᵐ x, P x := by
    refine (ae_ball_iff (eventually_cofinite.1 h.d).countable).2 fun p _ => ?_
    --> p : V;  x✝ : p ∈ {x | ¬DifferentiableAt ℝ f x}  ⊢ ∀ᵐ (x : V), x - p ∉ ℝ ∙ v
    refine (measurePreserving_sub_right volume p).quasiMeasurePreserving.ae (p := fun x => x ∉ ℝ ∙ v) (measure_eq_zero_iff_ae_notMem.1 (Measure.addHaar_submodule volume (ℝ ∙ v) fun e => ?_))
    --> e : ℝ ∙ v = ⊤  ⊢ False
    have := finrank_span_le_card (R := ℝ) ({v} : Set V)
    --> this : Module.finrank ℝ ↥(ℝ ∙ v) ≤ {v}.toFinset.card
    rw [e] at this; /-> this : Module.finrank ℝ ↥⊤ ≤ {v}.toFinset.card -/ simp at this
  have hs (x : V) (t : ℝ) : P (x + t • v) ↔ P x := by
    refine forall₂_congr fun p _ => ?_
    --> p : V;  x✝ : p ∈ {p | ¬DifferentiableAt ℝ f p}  ⊢ x + t • v - p ∉ ℝ ∙ v ↔ x - p ∉ ℝ ∙ v
    rw [add_sub_right_comm, Submodule.add_mem_iff_left _ (Submodule.smul_mem _ _ (Submodule.mem_span_singleton_self v))]
  have := integral_bilinear_hasLineDerivAt_right_eq_neg_left_of_integrable (μ := volume) (f := fun _ : V => (1:ℝ)) (f' := fun _ => 0) (g := fun x => if P x then f x else 0) (g' := fun x => if P x then fderiv ℝ f x v else 0) (v := v) (B := ContinuousLinearMap.mul ℝ ℝ) (by simp) (i.congr (hP.mono fun x hx => by simp [hx])) ((h.int s).congr (hP.mono fun x hx => by simp [hx])) (fun x _ => hasDerivAt_const _ _) (fun x _ => by
    --> x : V;  x✝ : x ∈ tsupport fun x => 1
    --> ⊢ HasLineDerivAt ℝ (fun x => if P x then f x else 0) (if P x then (fderiv ℝ f x) v else 0) x v
    unfold HasLineDerivAt; simp only [hs]
    --> ⊢ HasDerivAt (fun t => if P x then f (x + t • v) else 0) (if P x then (fderiv ℝ f x) v else 0) 0
    by_cases hx : P x <;> simp only [hx, if_true, if_false]
    --> hx : P x  ⊢ HasDerivAt (fun t => f (x + t • v)) ((fderiv ℝ f x) v) 0
    · have : DifferentiableAt ℝ f x := by by_contra k; /-> k : ¬DifferentiableAt ℝ f x  ⊢ False -/ exact hx x k (by simp)
      exact this.hasFDerivAt.hasLineDerivAt v
    --> hx : ¬P x  ⊢ HasDerivAt (fun t => 0) 0 0
    · exact hasDerivAt_const _ _)
  --> this : ∫ (x : V), ((ContinuousLinearMap.mul ℝ ℝ) 1) (if P x then (fderiv ℝ f x) v else 0) = -∫ (x : V), ((ContinuousLinearMap.mul ℝ ℝ) 0) (if P x then f x else 0)
  refine Eq.trans (integral_congr_ae (hP.mono fun x hx => by simp [hx])) (this.trans (by simp))
lemma WD.congr {F G d e} (h : WD F d) (k : ∀ᵐ x, F x = G x ∧ d x = e x) : WD G e := fun f a b =>
  zcongr (h f a b) (k.mono fun x k => by rw [k.1, k.2])
lemma WD.add {F G d e} (h : WD F d) (k : WD G e) : WD (fun x => F x + G x) (fun x => d x + e x) := fun f a b =>
  zcongr ⟨(h f a b).1.add (k f a b).1, by rw [integral_add' (h f a b).1 (k f a b).1, (h f a b).2, (k f a b).2]; simp⟩ (.of_forall fun x => by simp; /-> ⊢ d x * f x + (fderiv ℝ f x) (F x) + (e x * f x + (fderiv ℝ f x) (G x)) = (d x + e x) * f x + ((fderiv ℝ f x) (F x) + (fderiv ℝ f x) (G x)) -/ ring)
lemma WD.smul {F d} (h : WD F d) {g : V → ℝ} (hg : WC g) : WD (fun x => g x • F x) (fun x => g x * d x + fderiv ℝ g x (F x)) := fun f a b => by
  --> ⊢ Integrable (fun x => (fun x => g x * d x + (fderiv ℝ g x) (F x)) x * f x + (fderiv ℝ f x) ((fun x => g x • F x) x)) volume ∧ ∫ (x : V), (fun x => g x * d x + (fderiv ℝ g x) (F x)) x * f x + (fderiv ℝ f x) ((fun x => g x • F x) x) = 0
  refine zcongr (h _ (hg.mul a) b.mul_left) ?_
  --> ⊢ ∀ᵐ (x : V), d x * (g x * f x) + (fderiv ℝ (fun x => g x * f x) x) (F x) = …
  filter_upwards [ae_cof a.d, ae_cof hg.d] with x p q
  --> x : V;  p : DifferentiableAt ℝ f x;  q : DifferentiableAt ℝ g x
  --> ⊢ … = (g x * d x + (fderiv ℝ g x) (F x)) * f x + (fderiv ℝ f x) (g x • F x)
  rw [fderiv_fun_mul q p]; simp; /-> ⊢ d x * (g x * f x) + (g x * (fderiv ℝ f x) (F x) + f x * (fderiv ℝ g x) (F x)) = … + g x * (fderiv ℝ f x) (F x) -/ ring
lemma WD.sub {F G d e} (h : WD F d) (k : WD G e) : WD (fun x => F x - G x) (fun x => d x - e x) :=
  (h.add (k.smul (.c1 (contDiff_const (c := -1))))).congr (.of_forall fun x => by simp [sub_eq_add_neg])
lemma WD.unit (p : V) : WD (fun x => un (x - p)) (fun x => 2 / ‖x - p‖) := by
  have H (k : Fin 3) := (WD.const (ee k)).smul ((WC.unit p).comp (fun y => y k) (EuclideanSpace.proj k : V →L[ℝ] ℝ).contDiff)
  --> H : ∀ (k : Fin 3), WD (fun x => (un (x - p)).ofLp k • ee k) fun x => (un (x - p)).ofLp k * 0 + (fderiv ℝ (fun x => (un (x - p)).ofLp k) x) (ee k)
  refine (((H 0).add (H 1)).add (H 2)).congr ?_
  --> ⊢ ∀ᵐ (x : V), (un (x - p)).ofLp 0 • ee 0 + (un (x - p)).ofLp 1 • ee 1 + (un (x - p)).ofLp 2 • ee 2 = un (x - p) ∧ (un (x - p)).ofLp 0 * 0 + (fderiv ℝ (fun x => (un (x - p)).ofLp 0) x) (ee 0) + ((un (x - p)).ofLp 1 * 0 + (fderiv ℝ (fun x => (un (x - p)).ofLp 1) x) (ee 1)) + ((un (x - p)).ofLp 2 * 0 + (fderiv ℝ (fun x => (un (x - p)).ofLp 2) x) (ee 2)) = 2 / ‖x - p‖
  filter_upwards [ae_ne p] with x h
  --> x : V;  h : x ≠ p
  refine ⟨by simpa [Fin.sum_univ_three] using sum_ee (un (x-p)), ?_⟩
  --> ⊢ (un (x - p)).ofLp 0 * 0 + (fderiv ℝ (fun x => (un (x - p)).ofLp 0) x) (ee 0) + ((un (x - p)).ofLp 1 * 0 + (fderiv ℝ (fun x => (un (x - p)).ofLp 1) x) (ee 1)) + ((un (x - p)).ofLp 2 * 0 + (fderiv ℝ (fun x => (un (x - p)).ofLp 2) x) (ee 2)) = 2 / ‖x - p‖
  obtain ⟨L, a, b⟩ := hd_un h
  --> L : V →L[ℝ] V;  a : HasFDerivAt (fun x => un (x - p)) L x
  --> b : ∀ (v : V), L v = ‖x - p‖⁻¹ • (v - ⟪un (x - p), v⟫ • un (x - p))
  have e (k : Fin 3) : fderiv ℝ (fun x => un (x-p) k) x = _ := ((EuclideanSpace.proj k : V →L[ℝ] ℝ).hasFDerivAt.comp x a).fderiv
  --> e : ∀ (k : Fin 3), fderiv ℝ (fun x => (un (x - p)).ofLp k) x = EuclideanSpace.proj k ∘SL L
  have := norm3 (un (x-p))
  --> this : ‖un (x - p)‖ ^ 2 = ∑ k, (un (x - p)).ofLp k ^ 2
  rw [un_norm (sub_ne_zero.2 h), Fin.sum_univ_three] at this
  --> this : 1 ^ 2 = (un (x - p)).ofLp 0 ^ 2 + (un (x - p)).ofLp 1 ^ 2 + (un (x - p)).ofLp 2 ^ 2
  simp [e, b, ee, inner3]
  --> ⊢ ‖x - p‖⁻¹ * (1 - (un (x - p)).ofLp 0 * (un (x - p)).ofLp 0) + ‖x - p‖⁻¹ * (1 - (un (x - p)).ofLp 1 * (un (x - p)).ofLp 1) + ‖x - p‖⁻¹ * (1 - (un (x - p)).ofLp 2 * (un (x - p)).ofLp 2) = 2 / ‖x - p‖
  linear_combination ‖x-p‖⁻¹ * this
lemma st_der {t : ℝ} (h : t ∉ Icc (0:ℝ) 1) : deriv Real.smoothTransition t = 0 := by
  rcases not_and_or.1 h with h | h <;> rw [not_le] at h
  · exact (EventuallyEq.deriv_eq (f := fun _ => 0) ((eventually_lt_nhds h).mono fun x h => Real.smoothTransition.zero_of_nonpos h.le)).trans (by simp)
  · exact (EventuallyEq.deriv_eq (f := fun _ => 1) ((eventually_gt_nhds h).mono fun x h => Real.smoothTransition.one_of_one_le h.le)).trans (by simp)
lemma WD.cut {F d} (h : WD F d) {b C : ℝ} (hC : ∀ᵐ x, |⟪un x, F x⟫| ≤ C * |‖x‖ - b|) :
    WD (fun x => if b ≤ ‖x‖ then F x else 0) (fun x => if b ≤ ‖x‖ then d x else 0) := by
  intro f a s
  --> f : V → ℝ;  a : WC f;  s : HasCompactSupport f
  --> ⊢ Integrable (fun x => (fun x => if b ≤ ‖x‖ then d x else 0) x * f x + (fderiv ℝ f x) (… x)) volume ∧ ∫ (x : V), (fun x => if b ≤ ‖x‖ then d x else 0) x * f x + (fderiv ℝ f x) ((fun x => if b ≤ ‖x‖ then F x else 0) x) = 0
  let J x := d x * f x + fderiv ℝ f x (F x)
  refine zcongr (f := {x : V | b ≤ ‖x‖}.indicator J) ⟨(h f a s).1.indicator (measurableSet_le measurable_const measurable_norm), ?_⟩ (.of_forall fun x => by by_cases k : b ≤ ‖x‖ <;> simp [k, J])
  --> ⊢ ∫ (x : V), {x | b ≤ ‖x‖}.indicator J x = 0
  have cd : ContDiff ℝ 1 Real.smoothTransition := Real.smoothTransition.contDiff
  obtain ⟨M, hM⟩ := (show Continuous fun t => deriv Real.smoothTransition t * t from (cd.continuous_deriv le_rfl).mul continuous_id).bounded_above_of_compact_support (.intro (isCompact_Icc (a := 0) (b := 1)) fun t ht => by simp [st_der ht])
  --> M : ℝ;  hM : ∀ (x : ℝ), ‖deriv Real.smoothTransition x * x‖ ≤ M
  let G (n : ℕ) (x : V) := Real.smoothTransition (n * (‖x‖ - b)) * J x + deriv Real.smoothTransition (n * (‖x‖ - b)) * n * ⟪un x, F x⟫ * f x
  have H (n : ℕ) : Integrable (G n) ∧ ∫ x, G n x = 0 := by
    refine zcongr (h.smul ((WC.norm 0).comp (fun t => Real.smoothTransition (n * (t - b))) (cd.comp (by fun_prop))) f a s) ?_
    --> ⊢ ∀ᵐ (x : V), (fun x => (↑n * (‖x - 0‖ - b)).smoothTransition * d x + (fderiv ℝ (fun x => (↑n * (‖x - 0‖ - b)).smoothTransition) x) (F x)) x * f x + (fderiv ℝ f x) ((fun x => (↑n * (‖x - 0‖ - b)).smoothTransition • F x) x) = G n x
    filter_upwards [ae_ne 0] with x hx
    --> x : V;  hx : x ≠ 0  ⊢ (… + …) * f x + (fderiv ℝ f x) (… • F x) = G n x
    have e : fderiv ℝ (fun x : V => Real.smoothTransition (n * (‖x - 0‖ - b))) x = _ := ((cd.differentiable one_ne_zero _).hasDerivAt.comp_hasFDerivAt x (((hd_norm hx).sub_const b).const_mul (n:ℝ))).fderiv
    --> e : fderiv ℝ (fun x => (↑n * (‖x - 0‖ - b)).smoothTransition) x = deriv Real.smoothTransition (↑n * (‖x - 0‖ - b)) • ↑n • (innerSL ℝ) (un (x - 0))
    rw [e]; simp [G, J]; /-> ⊢ ((↑n * (‖x‖ - b)).smoothTransition * d x + deriv Real.smoothTransition (↑n * (‖x‖ - b)) * (↑n * ⟪un x, F x⟫)) * f x + (↑n * (‖x‖ - b)).smoothTransition * (fderiv ℝ f x) (F x) = (↑n * (‖x‖ - b)).smoothTransition * (d x * f x + (fderiv ℝ f x) (F x)) + deriv Real.smoothTransition (↑n * (‖x‖ - b)) * ↑n * ⟪un x, F x⟫ * f x -/ ring
  have := tendsto_integral_of_dominated_convergence (F := G) (f := {x : V | b ≤ ‖x‖}.indicator J) (fun x => ‖J x‖ + M * |C| * ‖f x‖) (fun n => (H n).1.1) ((h f a s).1.norm.add ((a.int s).norm.const_mul _)) (fun n => ?_) ?_
  --> this : Tendsto (fun n => ∫ (a : V), G n a) atTop (𝓝 (∫ (a : V), {x | b ≤ ‖x‖}.indicator J a))
  · simp only [fun n => (H n).2] at this
    --> this : Tendsto (fun n => 0) atTop (𝓝 (∫ (a : V), {x | b ≤ ‖x‖}.indicator J a))
    exact tendsto_nhds_unique this tendsto_const_nhds
  --> n : ℕ  ⊢ ∀ᵐ (a : V), ‖G n a‖ ≤ ‖J a‖ + M * |C| * ‖f a‖
  · filter_upwards [hC] with x hx
    --> x : V;  hx : |⟪un x, F x⟫| ≤ C * |‖x‖ - b|  ⊢ ‖G n x‖ ≤ ‖J x‖ + M * |C| * ‖f x‖
    refine (norm_add_le _ _).trans (add_le_add ?_ ?_) <;> rw [norm_mul]
    --> ⊢ ‖(↑n * (‖x‖ - b)).smoothTransition‖ * ‖J x‖ ≤ ‖J x‖
    · exact mul_le_of_le_one_left (norm_nonneg _) (by rw [Real.norm_of_nonneg (Real.smoothTransition.nonneg _)]; /-> ⊢ (↑n * (‖x‖ - b)).smoothTransition ≤ 1 -/ exact Real.smoothTransition.le_one _)
    --> ⊢ ‖deriv Real.smoothTransition (↑n * (‖x‖ - b)) * ↑n * ⟪un x, F x⟫‖ * ‖f x‖ ≤ M * |C| * ‖f x‖
    · gcongr
      --> ⊢ ‖deriv Real.smoothTransition (↑n * (‖x‖ - b)) * ↑n * ⟪un x, F x⟫‖ ≤ M * |C|
      refine le_trans ?_ (mul_le_mul_of_nonneg_right (hM (n * (‖x‖ - b))) (abs_nonneg C))
      --> ⊢ … ≤ ‖deriv Real.smoothTransition (↑n * (‖x‖ - b)) * (↑n * (‖x‖ - b))‖ * |C|
      simp only [Real.norm_eq_abs, abs_mul]
      --> ⊢ |…| * |↑n| * |⟪un x, F x⟫| ≤ |…| * (|↑n| * |‖x‖ - b|) * |C|
      have : |⟪un x, F x⟫| ≤ |C| * |‖x‖ - b| := hx.trans (by gcongr; /-> ⊢ C ≤ |C| -/ exact le_abs_self _)
      grw [this]; apply le_of_eq; /-> ⊢ … * (|C| * |‖x‖ - b|) = … -/ ring
  --> ⊢ ∀ᵐ (a : V), Tendsto (fun n => G n a) atTop (𝓝 ({x | b ≤ ‖x‖}.indicator J a))
  · filter_upwards [measure_eq_zero_iff_ae_notMem.1 (Measure.addHaar_sphere volume (0:V) b)] with x hx
    --> x : V;  hx : x ∉ Metric.sphere 0 b
    --> ⊢ Tendsto (fun n => G n x) atTop (𝓝 ({x | b ≤ ‖x‖}.indicator J x))
    refine tendsto_const_nhds.congr' ?_
    --> ⊢ (fun x_1 => {x | b ≤ ‖x‖}.indicator J x) =ᶠ[atTop] fun n => G n x
    rcases lt_or_gt_of_ne (show ‖x‖ ≠ b by simpa using hx) with k | k
    --> k : ‖x‖ < b
    · filter_upwards [(tendsto_natCast_atTop_atTop.atTop_mul_const_of_neg (sub_neg.2 k)).eventually_lt_atBot 0] with n hn
      --> n : ℕ;  hn : ↑n * (‖x‖ - b) < 0  ⊢ {x | b ≤ ‖x‖}.indicator J x = G n x
      simp [G, k.not_ge, st_der (fun h => hn.not_ge h.1), Real.smoothTransition.zero_of_nonpos hn.le]
    --> k : b < ‖x‖
    · filter_upwards [(tendsto_natCast_atTop_atTop.atTop_mul_const (sub_pos.2 k)).eventually_gt_atTop 1] with n hn
      --> n : ℕ;  hn : 1 < ↑n * (‖x‖ - b)  ⊢ {x | b ≤ ‖x‖}.indicator J x = G n x
      simp [G, k.le, st_der (fun h => hn.not_ge h.2), Real.smoothTransition.one_of_one_le hn.le]

structure Grid (r : ℕ → ℝ) (n : ℕ) : Prop where
  z : r 0 = 0
  s : ∀ i < n, r i < r (i+1)
def idx (r : ℕ → ℝ) (n : ℕ) (t : ℝ) : ℕ := Nat.findGreatest (fun i => r i ≤ t) n
section
variable {r : ℕ → ℝ} {n i j : ℕ} {t : ℝ}
lemma Grid.mono (g : Grid r n) (h : i ≤ j) (k : j ≤ n) : r i ≤ r j := by
  induction j, h using Nat.le_induction with
  | base => rfl
  | succ j _ ih => exact (ih (by omega)).trans (g.s j k).le
lemma Grid.nn (g : Grid r n) (k : j ≤ n) : 0 ≤ r j := g.z ▸ g.mono (Nat.zero_le _) k
lemma idx_le : idx r n t ≤ n := Nat.findGreatest_le _
lemma Grid.lo (g : Grid r n) (h : 0 ≤ t) : r (idx r n t) ≤ t := Nat.findGreatest_spec (P := fun i => r i ≤ t) (Nat.zero_le _) (g.z.le.trans h)
lemma idx_hi (h : idx r n t < n) : t < r (idx r n t + 1) := not_le.1 (Nat.findGreatest_is_greatest (P := fun i => r i ≤ t) (Nat.lt_succ_self _) h)
lemma le_idx (k : i ≤ n) (h : r i ≤ t) : i ≤ idx r n t := Nat.le_findGreatest k h
lemma Grid.eq (g : Grid r n) (k : i < n) (a : r i ≤ t) (b : t < r (i+1)) : idx r n t = i :=
  le_antisymm (not_lt.1 fun h => b.not_ge ((g.mono h idx_le).trans (g.lo ((g.nn k.le).trans a)))) (le_idx k.le a)
@[fun_prop] lemma idx_meas : Measurable (idx r n) := Monotone.measurable fun a b h => Nat.findGreatest_mono_left (fun i k => le_trans k h) n
lemma WD.piece (g : Grid r n) {F : ℕ → V → V} {d : ℕ → V → ℝ} (h : ∀ i ≤ n, WD (F i) (d i))
    (hC : ∀ i < n, ∃ C, ∀ x ≠ 0, |⟪un x, F (i+1) x - F i x⟫| ≤ C * |‖x‖ - r (i+1)|) :
    WD (fun x => F (idx r n ‖x‖) x) (fun x => d (idx r n ‖x‖) x) := by
  have : ∀ m ≤ n, WD (fun x => F (min (idx r n ‖x‖) m) x) (fun x => d (min (idx r n ‖x‖) m) x) := by
    intro m hm
    --> m : ℕ;  hm : m ≤ n
    induction m with
    --> hm : 0 ≤ n  ⊢ WD (fun x => F (min (idx r n ‖x‖) 0) x) fun x => d (min (idx r n ‖x‖) 0) x
    | zero => simpa using h 0 hm
    | succ m ih =>
      --> ih : m ≤ n → WD (fun x => F (min (idx r n ‖x‖) m) x) fun x => d (min (idx r n ‖x‖) m) x
      --> hm : m + 1 ≤ n
      --> ⊢ WD (fun x => F (min (idx r n ‖x‖) (m + 1)) x) fun x => d (min (idx r n ‖x‖) (m + 1)) x
      obtain ⟨C, c⟩ := hC m hm
      --> C : ℝ;  c : ∀ (x : V), x ≠ 0 → |⟪un x, F (m + 1) x - F m x⟫| ≤ C * |‖x‖ - r (m + 1)|
      refine ((ih (by omega)).add (((h _ hm).sub (h m (by omega))).cut ((ae_ne 0).mono c))).congr (.of_forall fun x => ?_)
      --> x : V
      --> ⊢ (F (min (idx r n ‖x‖) m) x + if r (m + 1) ≤ ‖x‖ then F (m + 1) x - F m x else 0) = F (min (idx r n ‖x‖) (m + 1)) x ∧ (d (min (idx r n ‖x‖) m) x + if r (m + 1) ≤ ‖x‖ then d (m + 1) x - d m x else 0) = d (min (idx r n ‖x‖) (m + 1)) x
      by_cases k : r (m+1) ≤ ‖x‖
      --> k : r (m + 1) ≤ ‖x‖
      · have := le_idx hm k
        --> this : m + 1 ≤ idx r n ‖x‖
        simp [k, min_eq_right this, min_eq_right (Nat.le_of_succ_le this)]
      --> k : ¬r (m + 1) ≤ ‖x‖
      · have : idx r n ‖x‖ ≤ m := not_lt.1 fun h => k ((g.mono h idx_le).trans (g.lo (norm_nonneg _)))
        simp [k, min_eq_left this, min_eq_left (Nat.le_succ_of_le this)]
  simpa only [min_eq_left idx_le] using this n le_rfl
def slp (r a : ℕ → ℝ) (i : ℕ) : ℝ := (a (i+1) - a i) / (r (i+1) - r i)
def pl (r a : ℕ → ℝ) (i : ℕ) (t : ℝ) : ℝ := a i + slp r a i * (t - r i)
lemma WD.lin {F d} (h : WD F d) (r a : ℕ → ℝ) (i : ℕ) : WD (fun x => pl r a i ‖x‖ • F x) (fun x => pl r a i ‖x‖ * d x + slp r a i * ⟪un x, F x⟫) := by
  refine (h.smul ((WC.norm 0).comp (pl r a i) (by unfold pl; fun_prop))).congr ?_
  --> ⊢ ∀ᵐ (x : V), pl r a i ‖x - 0‖ • F x = pl r a i ‖x‖ • F x ∧ pl r a i ‖x - 0‖ * d x + (fderiv ℝ (fun x => pl r a i ‖x - 0‖) x) (F x) = …
  filter_upwards [ae_ne 0] with x hx
  --> x : V;  hx : x ≠ 0
  have e : fderiv ℝ (fun x : V => pl r a i ‖x - 0‖) x = _ := ((((hd_norm hx).sub_const _).const_mul _).const_add _).fderiv
  --> e : fderiv ℝ (fun x => pl r a i ‖x - 0‖) x = slp r a i • (innerSL ℝ) (un (x - 0))
  rw [e]; /-> ⊢ … ∧ pl r a i ‖x - 0‖ * d x + (slp r a i • (innerSL ℝ) (un (x - 0))) (F x) = … -/ simp
lemma inn_le {a b : V} (h : ‖a‖ ≤ 1) (k : ‖b‖ ≤ 1) : |⟪a, b⟫| ≤ 1 := (abs_real_inner_le_norm _ _).trans (mul_le_one₀ h (norm_nonneg _) k)
lemma WD.plin {F d} (h : WD F d) (b : ∀ x, ‖F x‖ ≤ 1) (g : Grid r n) (a : ℕ → ℝ) :
    WD (fun x => pl r a (idx r n ‖x‖) ‖x‖ • F x) (fun x => pl r a (idx r n ‖x‖) ‖x‖ * d x + slp r a (idx r n ‖x‖) * ⟪un x, F x⟫) := by
  refine WD.piece g (fun i _ => h.lin r a i) fun i hi => ⟨|slp r a (i+1) - slp r a i|, fun x _ => ?_⟩
  --> i : ℕ;  hi : i < n;  x : V;  x✝ : x ≠ 0
  --> ⊢ |⟪un x, pl r a (i + 1) ‖x‖ • F x - pl r a i ‖x‖ • F x⟫| ≤ |slp r a (i + 1) - slp r a i| * |‖x‖ - r (i + 1)|
  have : pl r a (i+1) ‖x‖ - pl r a i ‖x‖ = (slp r a (i+1) - slp r a i) * (‖x‖ - r (i+1)) := by
    have : slp r a i * (r (i+1) - r i) = _ := div_mul_cancel₀ _ (sub_pos.2 (g.s i hi)).ne'
    --> this : slp r a i * (r (i + 1) - r i) = a (i + 1) - a i
    unfold pl; /-> ⊢ a (i + 1) + slp r a (i + 1) * (‖x‖ - r (i + 1)) - (a i + slp r a i * (‖x‖ - r i)) = … -/ linarith
  rw [← sub_smul, this, real_inner_smul_right, abs_mul, abs_mul]
  --> ⊢ … * |⟪un x, F x⟫| ≤ |slp r a (i + 1) - slp r a i| * |‖x‖ - r (i + 1)|
  exact mul_le_of_le_one_right (by positivity) (inn_le (un_le _) (b x))
end
/-- The vector of a linear functional. -/
def vec (L : V → ℝ) : V := WithLp.toLp 2 fun k => L (ee k)
lemma vec_inner (L : V →L[ℝ] ℝ) (v : V) : ⟪vec L, v⟫ = L v := by
  conv_rhs => rw [← sum_ee v]
  --> ⊢ ⟪vec ⇑L, v⟫ = L (∑ k, v.ofLp k • ee k)
  simp [inner3, vec, mul_comm]
@[simp] lemma vec_zero : vec (fun _ => 0) = 0 := rfl
def gr (u : V → ℝ) (x : V) : V := vec fun v => fderiv ℝ u x v
lemma gr_inner (u : V → ℝ) (x v : V) : ⟪gr u x, v⟫ = fderiv ℝ u x v := vec_inner _ _
lemma TF.gc {u : V → ℝ} (h : TF u) : Continuous (gr u) := by have := h.dc; unfold gr vec; /-> this : Continuous (fderiv ℝ u)  ⊢ Continuous fun x => WithLp.toLp 2 fun k => (fun v => (fderiv ℝ u x) v) (ee k) -/ fun_prop
section
variable {E : Type*} [MeasureSpace E] {f g : E → ℝ}
structure Pos (f : E → ℝ) : Prop where
  i : Integrable f
  p : 0 ≤ ∫ x, f x
lemma Pos.add (h : Pos f) (k : Pos g) : Pos fun x => f x + g x := ⟨h.i.add k.i, by rw [integral_add h.i k.i]; exact add_nonneg h.p k.p⟩
lemma Pos.mul (h : Pos f) {c : ℝ} (k : 0 ≤ c) : Pos fun x => c * f x := ⟨h.i.const_mul c, by rw [integral_const_mul]; exact mul_nonneg k h.p⟩
lemma Pos.mono (h : Pos f) (i : Integrable g) (k : ∀ᵐ x, f x ≤ g x) : Pos g := ⟨i, h.p.trans (integral_mono_ae h.i i k)⟩
lemma Pos.congr (h : Pos f) (k : ∀ x, f x = g x) : Pos g := funext k ▸ h
end
lemma TF.i2 {u : V → ℝ} (h : TF u) : Integrable fun x => u x ^ 2 := h.int (h.lb.pow 2) (by simp +contextual)
lemma TF.ig {u : V → ℝ} (h : TF u) : Integrable fun x => ‖gr u x‖ ^ 2 := h.int ((LB.cont h.gc).norm.pow 2) (by simp +contextual [gr])
lemma TF.ic {u : V → ℝ} (h : TF u) (p : V) : Integrable fun x => ‖x - p‖⁻¹ * u x ^ 2 :=
  ((inv_intOn p h.s).mul_continuousOn (h.c.pow 2).continuousOn h.s).integrable_of_forall_notMem_eq_zero fun x hx => by simp [image_eq_zero_of_notMem_tsupport hx]
lemma WD.pos {F d} (h : WD F d) {u : V → ℝ} (hu : TF u) : Pos fun x => -(d x * u x ^ 2 + 2 * u x * ⟪gr u x, F x⟫) := by
  have := zcongr (g := fun x => d x * u x ^ 2 + 2 * u x * ⟪gr u x, F x⟫) (h (fun x => u x * u x) (.c1 (hu.d.mul hu.d)) hu.s.mul_left) (.of_forall fun x => by
    --> x : V
    --> ⊢ d x * (u x * u x) + (fderiv ℝ (fun x => u x * u x) x) (F x) = d x * u x ^ 2 + 2 * u x * ⟪gr u x, F x⟫
    rw [((hu.hd x).fun_mul (hu.hd x)).fderiv, gr_inner]; simp; /-> ⊢ d x * (u x * u x) + (u x * (fderiv ℝ u x) (F x) + u x * (fderiv ℝ u x) (F x)) = d x * u x ^ 2 + 2 * u x * (fderiv ℝ u x) (F x) -/ ring)
  --> this : Integrable (fun x => d x * u x ^ 2 + 2 * u x * ⟪gr u x, F x⟫) volume ∧ ∫ (x : V), d x * u x ^ 2 + 2 * u x * ⟪gr u x, F x⟫ = 0
  exact ⟨this.1.neg, by rw [integral_neg, this.2]; /-> ⊢ 0 ≤ -0 -/ simp⟩
lemma sq_compl {k : ℝ} (hk : 0 < k) (p F : V) (u : ℝ) : 0 ≤ k * ‖p‖^2 + 2 * u * ⟪p, F⟫ + ‖F‖^2 / k * u^2 := by
  have : 0 ≤ ‖k • p + u • F‖^2 / k := by positivity
  refine this.trans_eq ?_
  --> ⊢ ‖k • p + u • F‖ ^ 2 / k = k * ‖p‖ ^ 2 + 2 * u * ⟪p, F⟫ + ‖F‖ ^ 2 / k * u ^ 2
  simp only [norm_add_sq_real, norm_smul, mul_pow, Real.norm_eq_abs, sq_abs, real_inner_smul_left, real_inner_smul_right]
  --> ⊢ (k ^ 2 * ‖p‖ ^ 2 + 2 * (u * (k * ⟪p, F⟫)) + u ^ 2 * ‖F‖ ^ 2) / k = …
  field_simp
/-- The energy density of two Coulomb centres. -/
def two (k a b c : ℝ) (p q : V) (u : V → ℝ) (x : V) : ℝ := k * ‖gr u x‖^2 + (a * ‖x-p‖⁻¹ + b * ‖x-q‖⁻¹ + c) * u x ^ 2
lemma TF.itwo {u : V → ℝ} (h : TF u) {k a b c p q} : Integrable (two k a b c p q u) :=
  ((((h.ig.const_mul k).add ((h.ic p).const_mul a)).add ((h.ic q).const_mul b)).add (h.i2.const_mul c)).congr (.of_forall fun x => by simp [two]; /-> ⊢ k * ‖gr u x‖ ^ 2 + a * (‖x - p‖⁻¹ * u x ^ 2) + b * (‖x - q‖⁻¹ * u x ^ 2) + c * u x ^ 2 = k * ‖gr u x‖ ^ 2 + (a * ‖x - p‖⁻¹ + b * ‖x - q‖⁻¹ + c) * u x ^ 2 -/ ring)
lemma WD.barta {F d} (h : WD F d) {u : V → ℝ} (hu : TF u) {k a b c p q} (hk : 0 < k)
    (H : ∀ x, x ≠ p → x ≠ q → 0 ≤ d x - ‖F x‖^2 / k + (a * ‖x-p‖⁻¹ + b * ‖x-q‖⁻¹ + c)) : Pos (two k a b c p q u) := by
  refine (h.pos hu).mono hu.itwo ?_
  --> ⊢ ∀ᵐ (x : V), -(d x * u x ^ 2 + 2 * u x * ⟪gr u x, F x⟫) ≤ two k a b c p q u x
  filter_upwards [ae_ne p, ae_ne q] with x a b
  --> H : ∀ (x : V), x ≠ p → x ≠ q → 0 ≤ d x - ‖F x‖ ^ 2 / k + (a✝ * ‖x - p‖⁻¹ + b✝ * ‖x - q‖⁻¹ + c);  x : V
  --> a : x ≠ p;  b : x ≠ q  ⊢ -(d x * u x ^ 2 + 2 * u x * ⟪gr u x, F x⟫) ≤ two k a✝ b✝ c p q u x
  have := mul_nonneg (H x a b) (sq_nonneg (u x))
  --> this : 0 ≤ (d x - ‖F x‖ ^ 2 / k + (a✝ * ‖x - p‖⁻¹ + b✝ * ‖x - q‖⁻¹ + c)) * u x ^ 2
  have := sq_compl hk (gr u x) (F x) (u x)
  --> this : 0 ≤ k * ‖gr u x‖ ^ 2 + 2 * u x * ⟪gr u x, F x⟫ + ‖F x‖ ^ 2 / k * u x ^ 2
  unfold two; /-> ⊢ … ≤ k * ‖gr u x‖ ^ 2 + (a✝ * ‖x - p‖⁻¹ + b✝ * ‖x - q‖⁻¹ + c) * u x ^ 2 -/ linarith
lemma WD.shift {F d} (h : WD F d) (p : V) : WD (fun x => F (x - p)) (fun x => d (x - p)) := by
  intro f a s
  --> f : V → ℝ;  a : WC f;  s : HasCompactSupport f
  --> ⊢ Integrable (fun x => (fun x => d (x - p)) x * f x + (fderiv ℝ f x) ((fun x => F (x - p)) x)) volume ∧ ∫ (x : V), (fun x => d (x - p)) x * f x + (fderiv ℝ f x) ((fun x => F (x - p)) x) = 0
  have w : WC fun x => f (x + p) := by
    refine ⟨a.lb.comp (by fun_prop), ((add_left_injective p).tendsto_cofinite.eventually a.d).mono fun x h => (differentiableAt_comp_add_right p).2 h, fun K hK => ?_⟩
    --> K : Set V;  hK : IsCompact K  ⊢ IntegrableOn (fderiv ℝ fun x => f (x + p)) K volume
    have := ((measurePreserving_add_right volume p).integrableOn_image (measurableEmbedding_addRight p)).1 (a.i _ (hK.image (by fun_prop)))
    --> this : IntegrableOn (fderiv ℝ f ∘ fun x => x + p) K volume
    exact this.congr_fun (fun x _ => (fderiv_comp_add_right p).symm) hK.measurableSet
  have := h _ w (s.comp_homeomorph (Homeomorph.addRight p))
  --> this : Integrable (fun x => d x * f (x + p) + (fderiv ℝ (fun x => f (x + p)) x) (F x)) volume ∧ ∫ (x : V), d x * f (x + p) + (fderiv ℝ (fun x => f (x + p)) x) (F x) = 0
  exact zcongr ⟨this.1.comp_sub_right p, (integral_sub_right_eq_self _ p).trans this.2⟩ (.of_forall fun x => by simp [fderiv_comp_add_right])

end Sol
end
set_option maxHeartbeats 1000000
noncomputable section
namespace Sol
open MeasureTheory Set Filter Topology Numerics
open scoped RealInnerProductSpace
def Pol (n : ℕ) (f : ℝ → ℝ) : Prop := ∃ p : Polynomial ℝ, p.natDegree ≤ n ∧ ∀ x, f x = p.eval x
section
variable {n m : ℕ} {f g : ℝ → ℝ}
lemma Pol.mono (h : Pol n f) (k : n ≤ m) : Pol m f := let ⟨p, a, b⟩ := h; ⟨p, a.trans k, b⟩
lemma Pol.const (c : ℝ) : Pol 0 fun _ => c := ⟨.C c, by simp, by simp⟩
lemma Pol.id : Pol 1 fun x => x := ⟨.X, by simp, by simp⟩
lemma Pol.add (h : Pol n f) (k : Pol m g) : Pol (max n m) fun x => f x + g x := let ⟨p, a, b⟩ := h; let ⟨q, c, d⟩ := k; ⟨p+q, Polynomial.natDegree_add_le_of_le a c, by simp [b, d]⟩
lemma Pol.sub (h : Pol n f) (k : Pol m g) : Pol (max n m) fun x => f x - g x := let ⟨p, a, b⟩ := h; let ⟨q, c, d⟩ := k; ⟨p-q, Polynomial.natDegree_sub_le_of_le a c, by simp [b, d]⟩
lemma Pol.mul (h : Pol n f) (k : Pol m g) : Pol (n + m) fun x => f x * g x := …  -- left out, as it's much like another proof
lemma Pol.div {c : ℝ} (h : Pol n f) : Pol n fun x => f x / c := h.mul (.const c⁻¹)
lemma Pol.neg (h : Pol n f) : Pol n fun x => -f x := by simpa using h.mul (.const (-1))
lemma Pol.sq (h : Pol n f) : Pol (n+n) fun x => f x^2 := by simpa [pow_two] using h.mul h
end
syntax "pol1" : tactic
macro_rules | `(tactic| pol1) => `(tactic| with_reducible first | exact Pol.const _ | exact Pol.id | (apply Pol.add; pol1; pol1) | (apply Pol.sub; pol1; pol1) | (apply Pol.mul; pol1; pol1) | (apply Pol.div; pol1) | (apply Pol.neg; pol1) | (apply Pol.sq; pol1))
def bn : ℕ → ℝ → ℝ | 0, _ => 1 | k+1, x => bn k x * ((x - k) / (k+1))
lemma bn_pol : ∀ k, Pol k (bn k) | 0 => .const 1 | k+1 => (bn_pol k).mul (Pol.id.sub (.const _)).div
lemma bn_nat (n k : ℕ) : bn k n = n.choose k := by
  induction k with
  --> ⊢ bn 0 ↑n = ↑(n.choose 0)
  | zero => simp [bn]
  | succ k ih =>
    --> ih : bn k ↑n = ↑(n.choose k)  ⊢ bn (k + 1) ↑n = ↑(n.choose (k + 1))
    rw [bn, ih]; field_simp
    --> ⊢ ↑(n.choose k) * (↑n - ↑k) = (↑k + 1) * ↑(n.choose (k + 1))
    rcases le_or_gt k n with h | h
    --> h : k ≤ n
    · rw [← Nat.cast_sub h]; norm_cast; rw [← Nat.choose_succ_right_eq]; /-> ⊢ n.choose (k + 1) * (k + 1) = (k + 1) * n.choose (k + 1) -/ ring
    --> h : n < k
    · simp [Nat.choose_eq_zero_of_lt h, Nat.choose_eq_zero_of_lt (Nat.lt_succ_of_lt h)]
lemma newton0 {d : ℕ} {f : ℝ → ℝ} (h : Pol (d+1) f) {x : ℝ} (x0 : 0 ≤ x) (x1 : x ≤ 1)
    (H : (∑ k ∈ .range d, |∑ m ∈ .range (k+3), binc (k+2) m * f m|) / 8 ≤ min (f 0) (f 1)) : 0 ≤ f x := by
  have e : f x = ∑ k ∈ .range (d+2), bn k x * (fwdDiff 1)^[k] f 0 := by
    have P (n : ℕ) : Pol n fun x => ∑ k ∈ .range (n+1), bn k x * (fwdDiff 1)^[k] f 0 := by
      induction n with
      --> ⊢ Pol 0 fun x => ∑ k ∈ Finset.range (0 + 1), bn k x * (fwdDiff 1)^[k] f 0
      | zero => simpa [bn] using Pol.const _
      --> ih : Pol n fun x => ∑ k ∈ Finset.range (n + 1), bn k x * (fwdDiff 1)^[k] f 0
      --> ⊢ Pol (n + 1) fun x => ∑ k ∈ Finset.range (n + 1 + 1), bn k x * (fwdDiff 1)^[k] f 0
      | succ n ih => simp only [Finset.sum_range_succ _ (n+1)]; /-> ⊢ Pol (n + 1) fun x => ∑ k ∈ Finset.range (n + 1), bn k x * (fwdDiff 1)^[k] f 0 + bn (n + 1) x * (fwdDiff 1)^[n + 1] f 0 -/ exact (ih.add ((bn_pol _).mul (.const _))).mono (by omega)
    obtain ⟨p, a, b⟩ := h.sub (P (d+1))
    --> p : Polynomial ℝ;  a : p.natDegree ≤ max (d + 1) (d + 1)
    --> b : ∀ (x : ℝ), (fun x => f x - ∑ k ∈ Finset.range (d + 1 + 1), bn k x * (fwdDiff 1)^[k] f 0) x = Polynomial.eval x p
    have : p = 0 := Polynomial.eq_zero_of_natDegree_lt_card_of_eval_eq_zero p (f := fun i : Fin (d+2) => (i:ℕ)) (Nat.cast_injective.comp Fin.val_injective) (fun i => by
      --> i : Fin (d + 2)  ⊢ Polynomial.eval (↑↑i) p = 0
      have := shift_eq_sum_fwdDiff_iter (1:ℝ) f i 0
      --> this : f (0 + ↑i • 1) = ∑ k ∈ Finset.range (↑i + 1), (↑i).choose k • (fwdDiff 1)^[k] f 0
      simp only [zero_add, nsmul_eq_mul, mul_one] at this
      --> this : f ↑↑i = ∑ x ∈ Finset.range (↑i + 1), ↑((↑i).choose x) * (fwdDiff 1)^[x] f 0
      simp only [← b, bn_nat, this, sub_eq_zero]
      --> ⊢ ∑ x ∈ Finset.range (↑i + 1), ↑((↑i).choose x) * (fwdDiff 1)^[x] f 0 = ∑ x ∈ Finset.range (d + 1 + 1), ↑((↑i).choose x) * (fwdDiff 1)^[x] f 0
      exact Finset.sum_subset (Finset.range_mono i.2) fun k _ hk => by simp [Nat.choose_eq_zero_of_lt (show i.1 < k by simpa using hk)]) (by simp at a ⊢; /-> a : p.natDegree ≤ d + 1  ⊢ p.natDegree < d + 2 -/ omega)
    simpa [this, sub_eq_zero] using b x
  have b (k : ℕ) : |bn (k+2) x| ≤ 1/8 := by
    induction k with
    --> ⊢ |bn (0 + 2) x| ≤ 1 / 8
    | zero => rw [abs_le]; norm_num [bn]; /-> ⊢ -(1 / 8) ≤ x * ((x - 1) / 2) ∧ x * ((x - 1) / 2) ≤ 1 / 8 -/ constructor <;> nlinarith [sq_nonneg (x-1/2)]
    | succ k ih =>
      --> ih : |bn (k + 2) x| ≤ 1 / 8  ⊢ |bn (k + 1 + 2) x| ≤ 1 / 8
      rw [bn, abs_mul]; refine (mul_le_of_le_one_right (abs_nonneg _) ?_).trans ih
      --> ⊢ |(x - ↑(k + 2)) / (↑(k + 2) + 1)| ≤ 1
      have : (0:ℝ) ≤ k := by positivity
      rw [abs_le, le_div_iff₀ (by positivity), div_le_one (by positivity)]; push_cast; /-> ⊢ -1 * (↑k + 2 + 1) ≤ x - (↑k + 2) ∧ x - (↑k + 2) ≤ ↑k + 2 + 1 -/ constructor <;> linarith
  have s : -((∑ k ∈ .range d, |∑ m ∈ .range (k+3), binc (k+2) m * f m|) / 8) ≤ ∑ k ∈ .range d, bn (k+2) x * (fwdDiff 1)^[k+2] f 0 := by
    rw [Finset.sum_div, ← Finset.sum_neg_distrib]
    --> ⊢ ∑ x ∈ Finset.range d, -(|∑ m ∈ Finset.range (x + 3), binc (x + 2) m * f ↑m| / 8) ≤ …
    refine Finset.sum_le_sum fun k _ => neg_le_of_abs_le ?_
    --> k : ℕ;  x✝ : k ∈ Finset.range d
    --> ⊢ |bn (k + 2) x * (fwdDiff 1)^[k + 2] f 0| ≤ |∑ m ∈ Finset.range (k + 3), binc (k + 2) m * f ↑m| / 8
    rw [abs_mul, fwdDiff_iter_eq_sum_shift]; grw [b k]; /-> ⊢ 1 / 8 * |∑ k_1 ∈ Finset.range (k + 2 + 1), ((-1) ^ (k + 2 - k_1) * ↑((k + 2).choose k_1)) • f (0 + k_1 • 1)| ≤ … -/ simp [binc, div_eq_inv_mul]
  rw [e, Finset.sum_range_succ', Finset.sum_range_succ']
  --> ⊢ 0 ≤ ∑ k ∈ Finset.range d, bn (k + 1 + 1) x * (fwdDiff 1)^[k + 1 + 1] f 0 + bn (0 + 1) x * (fwdDiff 1)^[0 + 1] f 0 + bn 0 x * (fwdDiff 1)^[0] f 0
  have : bn (0+1) x * (fwdDiff 1)^[0+1] f 0 + bn 0 x * (fwdDiff 1)^[0] f 0 = x * (f 1 - f 0) + f 0 := by simp [bn, fwdDiff]
  rw [le_min_iff] at H
  --> H : … ≤ f 0 ∧ (∑ k ∈ Finset.range d, |∑ m ∈ Finset.range (k + 3), binc (k + 2) m * f ↑m|) / 8 ≤ f 1
  have x2 := sub_nonneg.2 x1
  --> x2 : 0 ≤ 1 - x
  linear_combination s - this + x * H.2 + (1-x) * H.1
lemma newton (d N : ℕ) (f : ℝ → ℝ) (h : Pol (d+1) f) (N0 : 0 < N) {a b x : ℝ} (ab : a < b) (x0 : a ≤ x) (x1 : x ≤ b)
    (H : ∑ t ∈ .range N, (if (∑ k ∈ .range d, |∑ m ∈ .range (k+3), binc (k+2) m * f (a + (b-a) * (t+m : ℕ) / N)|) / 8 ≤ min (f (a + (b-a) * t / N)) (f (a + (b-a) * (t+1 : ℕ) / N)) then 0 else 1) = 0) : 0 ≤ f x := by
  have ba := sub_pos.2 ab; have xa := sub_nonneg.2 x0
  --> ba : 0 < b - a;  xa : 0 ≤ x - a
  obtain ⟨y, y0, y1, rfl⟩ : ∃ y : ℝ, 0 ≤ y ∧ y ≤ N ∧ x = a + (b-a) * y / N := ⟨N * (x-a) / (b-a), by positivity, by rw [div_le_iff₀ ba]; gcongr, by field_simp; /-> ⊢ x = a + (x - a) -/ ring⟩
  --> ⊢ 0 ≤ f (a + (b - a) * y / ↑N)
  obtain ⟨t, tN, t0, t1⟩ : ∃ t < N, (t:ℝ) ≤ y ∧ y ≤ t+1 := by
    rcases y1.eq_or_lt with e | l
    --> e : y = ↑N
    · exact ⟨N-1, by omega, by simp [e], by simp [e, N0]⟩
    --> l : y < ↑N
    · exact ⟨⌊y⌋₊, (Nat.floor_lt y0).2 l, Nat.floor_le y0, (Nat.lt_floor_add_one y).le⟩
  have k := Finset.sum_eq_zero_iff.1 H t (by simpa)
  --> k : (if (∑ k ∈ Finset.range d, |∑ m ∈ Finset.range (k + 3), binc (k + 2) m * f (a + (b - a) * ↑(t + m) / ↑N)|) / 8 ≤ min (f (a + (b - a) * ↑t / ↑N)) (f (a + (b - a) * ↑(t + 1) / ↑N)) then 0 else 1) = 0
  have := newton0 (d := d) (f := fun s => f (a + (b-a) * (t+s) / N)) (x := y - t) ?_ (by linarith) (by linarith) ?_
  --> this : 0 ≤ f (a + (b - a) * (↑t + (y - ↑t)) / ↑N)
  · simpa using this
  --> ⊢ Pol (d + 1) fun s => f (a + (b - a) * (↑t + s) / ↑N)
  · obtain ⟨p, p1, p2⟩ := h
    --> p : Polynomial ℝ;  p1 : p.natDegree ≤ d + 1;  p2 : ∀ (x : ℝ), f x = Polynomial.eval x p
    obtain ⟨q, q1, q2⟩ : Pol 1 fun s => a + (b-a) * (t+s) / N := by apply Pol.mono; pol1; /-> ⊢ max 0 (0 + max 0 1) ≤ 1 -/ decide
    exact ⟨p.comp q, Polynomial.natDegree_comp_le.trans (by nlinarith), by simp [← q2, p2]⟩
  --> ⊢ (∑ k ∈ Finset.range d, |∑ m ∈ Finset.range (k + 3), binc (k + 2) m * f (a + (b - a) * (↑t + ↑m) / ↑N)|) / 8 ≤ min (f (a + (b - a) * (↑t + 0) / ↑N)) (f (a + (b - a) * (↑t + 1) / ↑N))
  · split_ifs at k with c; /-> c : (∑ k ∈ Finset.range d, |∑ m ∈ Finset.range (k + 3), binc (k + 2) m * f (a + (b - a) * ↑(t + m) / ↑N)|) / 8 ≤ min (f (a + (b - a) * ↑t / ↑N)) (f (a + (b - a) * ↑(t + 1) / ↑N));  k : 0 = 0 -/ simpa using c
section
variable {E F : Type*} [NormedAddCommGroup E] [NormedSpace ℝ E] [FiniteDimensional ℝ E] [MeasurableSpace E] [BorelSpace E] [NormedAddCommGroup F] [NormedSpace ℝ F] [FiniteDimensional ℝ F] [MeasurableSpace F] [BorelSpace F] {f g : E → ℝ}
lemma haarE (e : E ≃L[ℝ] F) (μ : Measure E) (ν : Measure F) [μ.IsAddHaarMeasure] [ν.IsAddHaarMeasure] :
    (∀ f : F → ℝ, Integrable (fun x => f (e x)) μ ↔ Integrable f ν) ∧ (∀ P : F → Prop, (∀ᵐ y ∂ν, P y) → ∀ᵐ x ∂μ, P (e x)) ∧ ∃ c > (0:ℝ), ∀ f : F → ℝ, ∫ x, f (e x) ∂μ = c * ∫ y, f y ∂ν := by
  have h := Measure.isAddLeftInvariant_eq_smul (μ.map e) ν
  --> h : Measure.map (⇑e) μ = (Measure.map (⇑e) μ).addHaarScalarFactor ν • ν
  have p := Measure.addHaarScalarFactor_pos_of_isAddHaarMeasure (μ.map e) ν
  --> p : 0 < (Measure.map (⇑e) μ).addHaarScalarFactor ν
  generalize (μ.map e).addHaarScalarFactor ν = c at *
  --> c : NNReal;  h : Measure.map (⇑e) μ = c • ν;  p : 0 < c
  have m : MeasurableEmbedding e := e.toHomeomorph.measurableEmbedding
  refine ⟨fun f => m.integrable_map_iff.symm.trans ?_, fun P k => m.ae_map_iff.1 ?_, c, p, fun f => ?_⟩
  --> f : F → ℝ  ⊢ Integrable f (Measure.map (⇑e) μ) ↔ Integrable f ν
  · rw [h]; /-> ⊢ Integrable f (c • ν) ↔ Integrable f ν -/ exact integrable_smul_measure (c := c) (by simpa using p.ne') (by simp)
  --> P : F → Prop;  k : ∀ᵐ (y : F) ∂ν, P y  ⊢ ∀ᵐ (x : F) ∂Measure.map (⇑e) μ, P x
  · rw [h]; /-> ⊢ ∀ᵐ (x : F) ∂c • ν, P x -/ exact Measure.ae_smul_measure k _
  --> f : F → ℝ  ⊢ ∫ (x : E), f (e x) ∂μ = ↑c * ∫ (y : F), f y ∂ν
  · rw [← m.integral_map, h, integral_smul_nnreal_measure]; /-> ⊢ c • ∫ (x : F), f x ∂ν = ↑c * ∫ (y : F), f y ∂ν -/ rfl
structure RD (f : E → ℝ) : Prop where
  m : Measurable f
  b : ∀ n : ℕ, ∃ C, ∀ x, (1 + ‖x‖)^n * |f x| ≤ C
lemma RD.zero : RD fun _ : E => 0 := ⟨by fun_prop, fun n => ⟨0, by simp⟩⟩
lemma RD.congr (h : RD f) (k : ∀ x, f x = g x) : RD g := funext k ▸ h
lemma RD.add (h : RD f) (k : RD g) : RD fun x => f x + g x := ⟨h.m.add k.m, fun n => let ⟨a, p⟩ := h.b n; let ⟨b, q⟩ := k.b n; ⟨a+b, fun x => by grw [abs_add_le]; /-> ⊢ (1 + ‖x‖) ^ n * (|f x| + |g x|) ≤ a + b -/ linarith [p x, q x]⟩⟩
lemma RD.pm (h : RD f) (m : Measurable g) {c : ℝ} (c0 : 0 ≤ c) (k : ∀ x, |g x| ≤ c * (1 + ‖x‖)) : RD fun x => g x * f x :=
  ⟨m.mul h.m, fun n => let ⟨a, p⟩ := h.b (n+1); ⟨c * a, fun x => by grw [abs_mul, k x]; /-> ⊢ (1 + ‖x‖) ^ n * (c * (1 + ‖x‖) * |f x|) ≤ c * a -/ linear_combination c * p x⟩⟩
lemma RD.bm (h : RD f) (m : Measurable g) {c : ℝ} (k : ∀ x, |g x| ≤ c) : RD fun x => g x * f x :=
  have c0 := (abs_nonneg _).trans (k 0); h.pm m c0 fun x => by nlinarith [k x, norm_nonneg x]
lemma RD.cm (h : RD f) (c : ℝ) : RD fun x => c * f x := h.bm measurable_const fun _ => le_rfl
lemma RD.mul (h : RD f) (k : RD g) : RD fun x => f x * g x := let ⟨c, p⟩ := h.b 0; k.bm h.m (c := c) (by simpa using p)
lemma RD.abs (h : RD f) : RD fun x => |f x| := ⟨h.m.abs, by simpa using h.b⟩
lemma RD.lin (h : RD f) (L : E →L[ℝ] ℝ) : RD fun x => L x * f x := h.pm L.measurable (norm_nonneg L) fun x => (L.le_opNorm x).trans (by gcongr; /-> ⊢ ‖x‖ ≤ 1 + ‖x‖ -/ simp)
lemma RD.sum {ι} (s : Finset ι) {f : ι → E → ℝ} (h : ∀ i ∈ s, RD (f i)) : RD fun x => ∑ i ∈ s, f i x := by
  rw [← Finset.sum_fn]; exact Finset.sum_induction _ RD (fun _ _ => RD.add) RD.zero h
lemma RD.gauss (m : Measurable f) {c : ℝ} (c0 : 0 < c) (h : ∀ x, f x ≤ -c * ‖x‖^2) : RD fun x => Real.exp (f x) := by
  refine ⟨by fun_prop, fun n => ⟨Real.exp (n^2 / (4*c)), fun x => ?_⟩⟩
  --> n : ℕ;  x : E  ⊢ (1 + ‖x‖) ^ n * |Real.exp (f x)| ≤ Real.exp (↑n ^ 2 / (4 * c))
  grw [add_comm, Real.add_one_le_exp, Real.abs_exp, ← Real.exp_nat_mul, ← Real.exp_add, h x]
  --> ⊢ Real.exp (↑n * ‖x‖ + -c * ‖x‖ ^ 2) ≤ Real.exp (↑n ^ 2 / (4 * c))
  rw [Real.exp_le_exp, le_div_iff₀ (by positivity)]; /-> ⊢ (↑n * ‖x‖ + -c * ‖x‖ ^ 2) * (4 * c) ≤ ↑n ^ 2 -/ linear_combination sq_nonneg (n - 2 * c * ‖x‖)
lemma jap (μ : Measure E) [μ.IsAddHaarMeasure] : ∃ n : ℕ, Integrable (fun x => ((1 + ‖x‖)^n)⁻¹) μ :=
  ⟨Module.finrank ℝ E + 1, (integrable_one_add_norm (r := (Module.finrank ℝ E + 1 : ℕ)) (by simp)).congr (.of_forall fun x => by beta_reduce; rw [Real.rpow_neg (by positivity), Real.rpow_natCast])⟩
lemma RD.i (h : RD f) {μ : Measure E} [μ.IsAddHaarMeasure] : Integrable f μ := by
  obtain ⟨n, i⟩ := jap μ; obtain ⟨C, b⟩ := h.b n
  --> n : ℕ;  i : Integrable (fun x => ((1 + ‖x‖) ^ n)⁻¹) μ;  C : ℝ
  --> b : ∀ (x : E), (1 + ‖x‖) ^ n * |f x| ≤ C
  exact (i.mul_const C).mono' h.m.aestronglyMeasurable (.of_forall fun x => (le_inv_mul_iff₀ (by positivity)).2 (b x))
lemma RD.c2 (h : RD f) {μ : Measure E} [μ.IsAddHaarMeasure] (L : E →L[ℝ] V) (D : V →L[ℝ] E) (k : ∀ v, L (D v) = v) : Integrable (fun x => f x * ‖L x‖⁻¹^2) μ := by
  let e := ContinuousLinearEquiv.equivOfRightInverse L D k
  let P := (ContinuousLinearMap.snd ℝ _ _).comp e.toContinuousLinearMap
  let ν : Measure L.ker := Measure.addHaar
  obtain ⟨n, i⟩ := jap ν; obtain ⟨C, b⟩ := h.b n
  --> n : ℕ;  i : Integrable (fun x => ((1 + ‖x‖) ^ n)⁻¹) ν;  C : ℝ
  --> b : ∀ (x : E), (1 + ‖x‖) ^ n * |f x| ≤ C
  have j : Integrable fun v : V => (Iic 1).indicator (fun r => r⁻¹^2) ‖v‖ := by
    rw [integrable_fun_norm_addHaar]
    --> ⊢ IntegrableOn (fun y => y ^ (Module.finrank ℝ V - 1) • (Iic 1).indicator (fun r => r⁻¹ ^ 2) y) (Ioi 0) volume
    refine IntegrableOn.congr_fun (f := (Icc 0 1).indicator fun _ => 1) ((continuous_const.integrableOn_Icc.integrable_indicator measurableSet_Icc).integrableOn) (fun r (hr : 0 < r) => ?_) measurableSet_Ioi
    --> r : ℝ;  hr : 0 < r
    --> ⊢ (Icc 0 1).indicator (fun x => 1) r = r ^ (Module.finrank ℝ V - 1) • (Iic 1).indicator (fun r => r⁻¹ ^ 2) r
    simp [indicator, hr.le, hr.ne']
  have I := ((haarE e μ (volume.prod ν)).1 _).2 (j.mul_prod (i.mul_const ((1+‖P‖)^n * C)))
  --> I : Integrable (fun x => (Iic 1).indicator (fun r => r⁻¹ ^ 2) ‖(e x).1‖ * (((1 + ‖(e x).2‖) ^ n)⁻¹ * ((1 + ‖P‖) ^ n * C))) μ
  have := h.m
  --> this : Measurable f
  refine (h.abs.i.add I).mono' (Measurable.aestronglyMeasurable (by fun_prop)) (.of_forall fun x => ?_)
  --> x : E
  --> ⊢ ‖f x * ‖L x‖⁻¹ ^ 2‖ ≤ ((fun x => |f x|) + fun x => (Iic 1).indicator (fun r => r⁻¹ ^ 2) ‖(e x).1‖ * (((1 + ‖(e x).2‖) ^ n)⁻¹ * ((1 + ‖P‖) ^ n * C))) x
  have q : |f x| ≤ ((1 + ‖P x‖)^n)⁻¹ * ((1+‖P‖)^n * C) := by
    rw [le_inv_mul_iff₀ (by positivity)]; grw [← b x, ← mul_assoc, ← mul_pow]; gcongr
    --> ⊢ 1 + ‖P x‖ ≤ (1 + ‖P‖) * (1 + ‖x‖)
    nlinarith [P.le_opNorm x, norm_nonneg x, norm_nonneg P]
  show |_| ≤ |f x| + (Iic 1).indicator (fun r => r⁻¹^2) ‖L x‖ * (((1 + ‖P x‖)^n)⁻¹ * ((1+‖P‖)^n * C))
  --> ⊢ |f x * ‖L x‖⁻¹ ^ 2| ≤ |f x| + (Iic 1).indicator (fun r => r⁻¹ ^ 2) ‖L x‖ * (((1 + ‖P x‖) ^ n)⁻¹ * ((1 + ‖P‖) ^ n * C))
  rw [abs_mul, abs_sq, indicator]
  --> ⊢ |f x| * ‖L x‖⁻¹ ^ 2 ≤ |f x| + (if ‖L x‖ ∈ Iic 1 then ‖L x‖⁻¹ ^ 2 else 0) * …
  split_ifs with c
  --> c : ‖L x‖ ∈ Iic 1
  --> ⊢ |f x| * ‖L x‖⁻¹ ^ 2 ≤ |f x| + ‖L x‖⁻¹ ^ 2 * (((1 + ‖P x‖) ^ n)⁻¹ * ((1 + ‖P‖) ^ n * C))
  · nlinarith [abs_nonneg (f x), sq_nonneg ‖L x‖⁻¹]
  --> c : ‖L x‖ ∉ Iic 1  ⊢ |f x| * ‖L x‖⁻¹ ^ 2 ≤ |f x| + 0 * (((1 + ‖P x‖) ^ n)⁻¹ * ((1 + ‖P‖) ^ n * C))
  · rw [zero_mul, add_zero]; /-> ⊢ |f x| * ‖L x‖⁻¹ ^ 2 ≤ |f x| -/ exact mul_le_of_le_one_right (abs_nonneg _) (pow_le_one₀ (by positivity) (inv_le_one_of_one_le₀ (le_of_not_ge c)))
lemma RD.c1 (h : RD f) {μ : Measure E} [μ.IsAddHaarMeasure] (L : E →L[ℝ] V) (D : V →L[ℝ] E) (k : ∀ v, L (D v) = v) : Integrable (fun x => f x * ‖L x‖⁻¹) μ := by
  have := h.m
  --> this : Measurable f
  refine (h.abs.i.add (h.abs.c2 L D k)).mono' (Measurable.aestronglyMeasurable (by fun_prop)) (.of_forall fun x => ?_)
  --> x : E  ⊢ ‖f x * ‖L x‖⁻¹‖ ≤ ((fun x => |f x|) + fun x => |f x| * ‖L x‖⁻¹ ^ 2) x
  simp only [norm_mul, norm_inv, norm_norm, Pi.add_apply, Real.norm_eq_abs, abs_norm]
  --> ⊢ |f x| * ‖L x‖⁻¹ ≤ |f x| + |f x| * ‖L x‖⁻¹ ^ 2
  have : ‖L x‖⁻¹ ≤ 1 + ‖L x‖⁻¹^2 := by nlinarith [sq_nonneg (‖L x‖⁻¹ - 1)]
  linear_combination |f x| * this
lemma TF.rd {u : E → ℝ} (h : TF u) (hf : LB f) (h0 : ∀ x, u x = 0 → fderiv ℝ u x = 0 → f x = 0) : RD f := by
  refine ⟨hf.m, fun n => ?_⟩
  --> n : ℕ  ⊢ ∃ C, ∀ (x : E), (1 + ‖x‖) ^ n * |f x| ≤ C
  obtain ⟨C, b⟩ := LB.onK (f := fun x => (1+‖x‖)^n * ‖f x‖) (by fun_prop) h.s
  --> C : ℝ;  b : ∀ x ∈ tsupport u, ‖(1 + ‖x‖) ^ n * ‖f x‖‖ ≤ C
  refine ⟨max C 0, fun x => ?_⟩
  --> x : E  ⊢ (1 + ‖x‖) ^ n * |f x| ≤ max C 0
  by_cases c : x ∈ tsupport u
  --> c : x ∈ tsupport u
  · exact le_max_of_le_left ((le_abs_self _).trans (b x c))
  --> c : x ∉ tsupport u
  · simp [h0 x (image_eq_zero_of_notMem_tsupport c) (fderiv_of_notMem_tsupport ℝ c)]
def GD (u : E → ℝ) (D : V →L[ℝ] E) (x : E) : V := vec fun v => fderiv ℝ u x (D v)
lemma GD_inner (u : E → ℝ) (D x v) : ⟪GD u D x, v⟫ = fderiv ℝ u x (D v) := vec_inner ((fderiv ℝ u x).comp D) v
lemma GD0 {u : E → ℝ} {x} (h : fderiv ℝ u x = 0) (D) : GD u D x = 0 := by simp [GD, h]
lemma TF.Gc {u : E → ℝ} (h : TF u) (D) : Continuous (GD u D) := by have := h.dc; unfold GD vec; /-> this : Continuous[PseudoMetricSpace.toUniformSpace.toTopologicalSpace, _] (fderiv ℝ u)  ⊢ … fun x => WithLp.toLp 2 fun k => (fun v => (fderiv ℝ u x) (D v)) (ee k) -/ fun_prop
lemma TF.Gl {u : E → ℝ} (h : TF u) (D) : LB (GD u D) := .cont (h.Gc D)
lemma TF.fib {u : E → ℝ} (h : TF u) (L : E →L[ℝ] V) (D : V →L[ℝ] E) (k : ∀ v, L (D v) = v) (P : V → E) (e : ∀ v, P v = P 0 + D v) :
    TF (fun v => u (P v)) ∧ ∀ v, gr (fun v => u (P v)) v = GD u D (P v) := by
  generalize P 0 = y at e
  --> y : E;  e : ∀ (v : V), P v = y + D v
  obtain rfl := funext e
  --> e : ∀ (v : V), (fun x => y + D x) v = y + D v
  --> ⊢ (TF fun v => u ((fun x => y + D x) v)) ∧ ∀ (v : V), gr (fun v => u ((fun x => y + D x) v)) v = GD u D ((fun x => y + D x) v)
  refine ⟨⟨h.d.comp (by fun_prop), h.s.comp_isClosedEmbedding (Function.LeftInverse.isClosedEmbedding (f := fun x => L (x - y)) (fun v => by simp [k]) (by fun_prop) (by fun_prop))⟩, fun v => ?_⟩
  --> v : V
  have : HasFDerivAt (fun v => u (y + D v)) _ v := (h.hd _).comp v (D.hasFDerivAt.const_add y)
  --> this : HasFDerivAt (fun v => u (y + D v)) (fderiv ℝ u (y + D v) ∘SL D) v
  simp only [gr, this.fderiv]; /-> ⊢ (vec fun v_1 => (fderiv ℝ u (y + D v) ∘SL D) v_1) = GD u D (y + D v) -/ rfl
end
macro "rd " h:term : tactic => `(tactic| exact TF.rd $h (by fun_prop) (fun x h1 h2 => by simp [h1, GD0 h2, gr, h2]))
section
variable {E : Type*} [NormedAddCommGroup E] [NormedSpace ℝ E] [FiniteDimensional ℝ E] [MeasureSpace E] [BorelSpace E] [(volume : Measure E).IsAddHaarMeasure] {f ψ : E → ℝ}
lemma fibre (h : TF ψ) (L : E →L[ℝ] V) (D : V →L[ℝ] E) (k : ∀ v, L (D v) = v) (P : E → V → E) (hP : ∀ y v, P y v = y + D (v - L y)) (i : Integrable f)
    (H : ∀ᵐ y, ∀ u, TF u → (∀ v, ψ (P y v) = u v) → (∀ v, GD ψ D (P y v) = gr u v) → ∃ g, Pos g ∧ ∀ᵐ v, g v ≤ f (P y v)) : Pos f := by
  let e := (ContinuousLinearEquiv.equivOfRightInverse L D k).symm
  let ν : Measure L.ker := Measure.addHaar
  obtain ⟨a, b, c, c0, d⟩ := haarE e (volume.prod ν) volume
  --> a : ∀ (f : E → ℝ), Integrable (fun x => f (e x)) (volume.prod ν) ↔ Integrable f volume
  --> b : ∀ (P : E → Prop), (∀ᵐ (y : E), P y) → ∀ᵐ (x : V × ↥(↑L).ker) ∂volume.prod ν, P (e x);  c : ℝ
  --> c0 : c > 0;  d : ∀ (f : E → ℝ), ∫ (x : V × ↥(↑L).ker), f (e x) ∂volume.prod ν = c * ∫ (y : E), f y
  refine ⟨i, (mul_nonneg_iff_of_pos_left c0).1 ?_⟩
  --> ⊢ 0 ≤ c * ∫ (x : E), f x
  rw [← d, integral_prod_symm _ ((a f).2 i)]
  --> ⊢ 0 ≤ ∫ (y : ↥(↑L).ker), ∫ (x : V), f (e (x, y)) ∂ν
  obtain ⟨w, hw⟩ := (Measure.ae_ae_of_ae_prod (b _ H)).exists
  --> w : V
  --> hw : ∀ᵐ (y : ↥(↑L).ker) ∂ν, ∀ (u : V → ℝ), TF u → (∀ (v : V), ψ (P (e (w, y)) v) = u v) → (∀ (v : V), GD ψ D (P (e (w, y)) v) = gr u v) → ∃ g, Pos g ∧ ∀ᵐ (v : V), g v ≤ f (P (e (w, y)) v)
  apply integral_nonneg_of_ae
  --> ⊢ 0 ≤ᵐ[ν] fun x => ∫ (x_1 : V), f (e (x_1, x))
  filter_upwards [hw, ((a f).2 i).prod_left_ae] with z hz iz
  --> z : ↥(↑L).ker
  --> hz : ∀ (u : V → ℝ), TF u → (∀ (v : V), ψ (P (e (w, z)) v) = u v) → (∀ (v : V), GD ψ D (P (e (w, z)) v) = gr u v) → ∃ g, Pos g ∧ ∀ᵐ (v : V), g v ≤ f (P (e (w, z)) v)
  --> iz : Integrable (fun x => f (e (x, z))) volume  ⊢ 0 z ≤ ∫ (x : V), f (e (x, z))
  obtain ⟨t1, t2⟩ := h.fib L D k (P (e (w, z))) (fun v => by simp only [hP, map_sub, map_zero]; /-> v : V  ⊢ e (w, z) + (D v - D (L (e (w, z)))) = e (w, z) + (0 - D (L (e (w, z)))) + D v -/ abel)
  --> t1 : TF fun v => ψ (P (e (w, z)) v)
  --> t2 : ∀ (v : V), gr (fun v => ψ (P (e (w, z)) v)) v = GD ψ D (P (e (w, z)) v)
  obtain ⟨g, g1, g2⟩ := hz _ t1 (fun _ => rfl) fun v => (t2 v).symm
  --> g : V → ℝ;  g1 : Pos g;  g2 : ∀ᵐ (v : V), g v ≤ f (P (e (w, z)) v)
  have q (v) : P (e (w, z)) v = e (v, z) := by
    have : L z = 0 := z.2
    simp [hP, e, k, this]; /-> ⊢ D w + ↑z + (D v - D w) = D v + ↑z -/ abel
  exact (g1.mono iz (by simpa only [q] using g2)).p
lemma hydro (h : TF ψ) (L : E →L[ℝ] V) (D : V →L[ℝ] E) (k : ∀ v, L (D v) = v) {a : ℝ} (a0 : 0 < a) : Pos fun x => a * ‖GD ψ D x‖^2 + 1/(4*a) * ψ x^2 - ψ x^2 * ‖L x‖⁻¹ := by
  have := h.lb; have := h.Gl D
  --> this✝ : LB ψ;  this : LB (GD ψ D)
  refine fibre h L D k _ (fun _ _ => rfl) (.sub (RD.i (by rd h)) (RD.c1 (by rd h) L D k)) (.of_forall fun y u hu e1 e2 => ?_)
  --> y : E;  u : V → ℝ;  hu : TF u;  e1 : ∀ (v : V), ψ (y + D (v - L y)) = u v
  --> e2 : ∀ (v : V), GD ψ D (y + D (v - L y)) = gr u v
  --> ⊢ ∃ g, Pos g ∧ ∀ᵐ (v : V), g v ≤ a * ‖GD ψ D (y + D (v - L y))‖ ^ 2 + 1 / (4 * a) * ψ (y + D (v - L y)) ^ 2 - ψ (y + D (v - L y)) ^ 2 * ‖L (y + D (v - L y))‖⁻¹
  refine ⟨_, ((WD.unit 0).smul (WC.c1 (contDiff_const (c := (1/2:ℝ))))).barta (a := -1) (b := 0) (c := 1/(4*a)) (p := 0) (q := 0) hu a0 fun x x0 _ => ?_, .of_forall fun v => ?_⟩
  --> x : V;  x0 x✝ : x ≠ 0
  --> ⊢ 0 ≤ 1 / 2 * (2 / ‖x - 0‖) + (fderiv ℝ (fun x => 1 / 2) x) (un (x - 0)) - ‖(1 / 2) • un (x - 0)‖ ^ 2 / a + (-1 * ‖x - 0‖⁻¹ + 0 * ‖x - 0‖⁻¹ + 1 / (4 * a))
  · simp [norm_smul, un_norm x0]; apply le_of_eq; /-> ⊢ 0 = 2⁻¹ * (2 / ‖x‖) - (2 ^ 2)⁻¹ / a + (-‖x‖⁻¹ + a⁻¹ * 4⁻¹) -/ ring
  --> v : V  ⊢ two a (-1) 0 (1 / (4 * a)) 0 0 u v ≤ …
  · simp only [e1, e2]; simp [two, k]; apply le_of_eq; /-> ⊢ a * ‖gr u v‖ ^ 2 + (-‖v‖⁻¹ + a⁻¹ * 4⁻¹) * u v ^ 2 = a * ‖gr u v‖ ^ 2 + a⁻¹ * 4⁻¹ * u v ^ 2 - u v ^ 2 * ‖v‖⁻¹ -/ ring
lemma ae_L (L : E →L[ℝ] V) (D : V →L[ℝ] E) (k : ∀ v, L (D v) = v) : ∀ᵐ x, L x ≠ 0 := by
  have := Measure.addHaar_submodule volume L.ker fun h => by
    --> h : (↑L).ker = ⊤  ⊢ False
    have : D (ee 0) ∈ L.ker := h ▸ trivial
    simp [k, ee] at this
  --> this : volume ↑(↑L).ker = 0
  exact measure_eq_zero_iff_ae_notMem.1 this
end

end Sol
end
set_option maxHeartbeats 1000000
noncomputable section
namespace Sol
open MeasureTheory Set Filter Topology Numerics
open scoped RealInnerProductSpace
lemma cs_int {E : Type*} [MeasurableSpace E] {μ : Measure E} {a b c : E → ℝ} (ia : Integrable a μ) (ib : Integrable b μ) (ic : Integrable c μ)
    (h : ∀ t : ℝ, ∀ᵐ x ∂μ, 0 ≤ t^2 * a x + 2 * t * b x + c x) : (∫ x, b x ∂μ)^2 ≤ (∫ x, a x ∂μ) * ∫ x, c x ∂μ := by
  have := discrim_le_zero (a := ∫ x, a x ∂μ) (b := 2 * ∫ x, b x ∂μ) (c := ∫ x, c x ∂μ) fun t => by
    --> t : ℝ  ⊢ 0 ≤ (∫ (x : E), a x ∂μ) * (t * t) + (2 * ∫ (x : E), b x ∂μ) * t + ∫ (x : E), c x ∂μ
    have := integral_nonneg_of_ae (h t)
    --> this : 0 ≤ ∫ (x : E), t ^ 2 * a x + 2 * t * b x + c x ∂μ
    rw [integral_add (by fun_prop) ic, integral_add (by fun_prop) (by fun_prop), integral_const_mul, integral_const_mul] at this
    --> this : 0 ≤ t ^ 2 * ∫ (a_1 : E), a a_1 ∂μ + 2 * t * ∫ (a : E), b a ∂μ + ∫ (a : E), c a ∂μ
    linarith
  --> this : discrim (∫ (x : E), a x ∂μ) (2 * ∫ (x : E), b x ∂μ) (∫ (x : E), c x ∂μ) ≤ 0
  unfold discrim at this; /-> this : (2 * ∫ (x : E), b x ∂μ) ^ 2 - (4 * ∫ (x : E), a x ∂μ) * ∫ (x : E), c x ∂μ ≤ 0 -/ linarith
lemma param {Ω E F : Type*} [TopologicalSpace Ω] [MeasurableSpace Ω] [OpensMeasurableSpace Ω] {μ : Measure Ω}
    [NormedAddCommGroup E] [NormedSpace ℝ E] [FiniteDimensional ℝ E]
    [NormedAddCommGroup F] [NormedSpace ℝ F] [FiniteDimensional ℝ F] [MeasurableSpace F] [BorelSpace F]
    {u : F → ℝ} (hu : TF u) {w : Ω → ℝ} (hw : Integrable w μ) (L : Ω → E →L[ℝ] F) (hL : Continuous L) {C : ℝ} (hC : ∀ o, ‖L o‖ ≤ C)
    (P : E → Ω → F) (hP : ∀ x, Continuous (P x)) (hd : ∀ x o, HasFDerivAt (P · o) (L o) x) :
    ContDiff ℝ 1 (fun x => ∫ o, w o * u (P x o) ∂μ) ∧ ∀ x v, fderiv ℝ (fun x => ∫ o, w o * u (P x o) ∂μ) x v = ∫ o, w o * fderiv ℝ u (P x o) (L o v) ∂μ := by
  obtain ⟨A, hA⟩ := hu.c.bounded_above_of_compact_support hu.s
  --> A : ℝ;  hA : ∀ (x : F), ‖u x‖ ≤ A
  obtain ⟨B, hB⟩ := hu.dc.bounded_above_of_compact_support (hu.s.fderiv ℝ)
  --> B : ℝ;  hB : ∀ (x : F), ‖fderiv ℝ u x‖ ≤ B
  let D x o := w o • (fderiv ℝ u (P x o)).comp (L o)
  have m x : AEStronglyMeasurable (D x) μ := hw.1.smul ((hu.dc.comp (hP x)).clm_comp hL).aestronglyMeasurable
  have b x o : ‖D x o‖ ≤ ‖w o‖ * (B * C) := by
    simp only [D, norm_smul]; gcongr
    --> ⊢ ‖fderiv ℝ u (P x o) ∘SL L o‖ ≤ B * C
    exact (ContinuousLinearMap.opNorm_comp_le _ _).trans (mul_le_mul (hB _) (hC _) (norm_nonneg _) ((norm_nonneg _).trans (hB 0)))
  have i x : Integrable (fun o => w o * u (P x o)) μ := hw.mul_bdd (hu.c.comp (hP x)).aestronglyMeasurable (.of_forall fun _ => hA _)
  have H x : HasFDerivAt (fun x => ∫ o, w o * u (P x o) ∂μ) (∫ o, D x o ∂μ) x :=
    hasFDerivAt_integral_of_dominated_of_fderiv_le (F' := D) univ_mem (.of_forall fun x => (i x).1) (i x) (m x) (.of_forall fun o x _ => b x o) (hw.norm.mul_const _) (.of_forall fun o x _ => ((hu.hd _).comp x (hd x o)).const_mul _)
  refine ⟨contDiff_one_iff_hasFDerivAt.2 ⟨_, continuous_of_dominated m (fun x => .of_forall (b x)) (hw.norm.mul_const _) (.of_forall fun o => ?_), H⟩, fun x v => ?_⟩
  --> o : Ω  ⊢ Continuous[PseudoMetricSpace.toUniformSpace.toTopologicalSpace, _] fun x => D x o
  · exact ((hu.dc.comp (continuous_iff_continuousAt.2 fun x => (hd x o).continuousAt)).clm_comp continuous_const).const_smul (w o)
  --> x v : E
  · rw [(H x).fderiv, ContinuousLinearMap.integral_apply ((hw.norm.mul_const _).mono' (m x) (.of_forall (b x)))]; /-> ⊢ ∫ (x_1 : Ω), (D x x_1) v ∂μ = ∫ (o : Ω), w o * (fderiv ℝ u (P x o)) ((L o) v) ∂μ -/ rfl

def O3 : Type := unitary (V →L[ℝ] V)
instance : ContinuousStar (V →L[ℝ] V) := ⟨(ContinuousLinearMap.adjoint (𝕜 := ℝ) (E := V) (F := V)).continuous⟩
instance : Group O3 := inferInstanceAs (Group (unitary (V →L[ℝ] V)))
instance : MetricSpace O3 := inferInstanceAs (MetricSpace (unitary (V →L[ℝ] V)))
instance : IsTopologicalGroup O3 := inferInstanceAs (IsTopologicalGroup (unitary (V →L[ℝ] V)))
instance : CompactSpace O3 := isCompact_iff_compactSpace.1 (Metric.isCompact_of_isClosed_isBounded (isClosed_unitary (R := V →L[ℝ] V))
  (isBounded_iff_forall_norm_le.2 ⟨1, fun x hx => (CStarRing.norm_of_mem_unitary hx).le⟩))
instance : MeasurableSpace O3 := borel _
instance : BorelSpace O3 := ⟨rfl⟩
def hO : Measure O3 := Measure.haarMeasure ⊤
instance : hO.IsHaarMeasure := by unfold hO; /-> ⊢ (Measure.haarMeasure ⊤).IsHaarMeasure -/ infer_instance
instance : IsProbabilityMeasure hO := ⟨Measure.haarMeasure_self (K₀ := ⊤)⟩
def ro (g : O3) : V →L[ℝ] V := Subtype.val g
def roE (g : O3) : V ≃ₗᵢ[ℝ] V := Unitary.linearIsometryEquiv (𝕜 := ℝ) (H := V) g
@[fun_prop] lemma ro_c : Continuous ro := continuous_subtype_val
@[simp] lemma ro_norm (g x) : ‖ro g x‖ = ‖x‖ := (roE g).norm_map x
@[simp] lemma ro_inner (g x y) : ⟪ro g x, ro g y⟫ = ⟪x, y⟫ := (roE g).inner_map_map x y
lemma ro_mul (g h x) : ro (g * h) x = ro g (ro h x) := rfl
instance : hO.IsMulRightInvariant := ⟨fun g => by
  --> ⊢ Measure.map (fun x => x * g) hO = hO
  have : IsProbabilityMeasure (hO.map (· * g)) := Measure.isProbabilityMeasure_map (by fun_prop)
  exact Measure.isHaarMeasure_eq_of_isProbabilityMeasure _ _⟩
lemma iO {f : O3 → ℝ} (h : Continuous f) : Integrable f hO := h.integrable_of_hasCompactSupport (.of_compactSpace _)
lemma ro_refl {a b : V} (h : ‖a‖ = ‖b‖) : ∃ g, ro g a = b ∧ ∀ c, ⟪c, a⟫ = ⟪c, b⟫ → ro g c = c :=
  ⟨Unitary.linearIsometryEquiv.symm (ℝ ∙ (a - b))ᗮ.reflection, Submodule.reflection_sub h, fun c k =>
    Submodule.reflection_mem_subspace_eq_self (Submodule.mem_orthogonal_singleton_iff_inner_left.2 (by rw [inner_sub_right, k, sub_self]))⟩
lemma pairO (F : V → V → ℝ) {a b c d : V} (h1 : ‖a‖ = ‖c‖) (h2 : ‖b‖ = ‖d‖) (h3 : ⟪a, b⟫ = ⟪c, d⟫) :
    ∫ g, F (ro g a) (ro g b) ∂hO = ∫ g, F (ro g c) (ro g d) ∂hO := by
  obtain ⟨g, rfl, -⟩ := ro_refl h1
  --> g : O3;  h1 : ‖a‖ = ‖(ro g) a‖;  h3 : ⟪a, b⟫ = ⟪(ro g) a, d⟫
  --> ⊢ ∫ (g : O3), F ((ro g) a) ((ro g) b) ∂hO = ∫ (g_1 : O3), F ((ro g_1) ((ro g) a)) ((ro g_1) d) ∂hO
  obtain ⟨k, p, q⟩ := ro_refl ((ro_norm g b).trans h2)
  --> k : O3;  p : (ro k) ((ro g) b) = d;  q : ∀ (c : V), ⟪c, (ro g) b⟫ = ⟪c, d⟫ → (ro k) c = c
  rw [← integral_mul_right_eq_self _ (k * g)]
  --> ⊢ ∫ (x : O3), F ((ro (x * (k * g))) a) ((ro (x * (k * g))) b) ∂hO = …
  simp only [ro_mul, p, q (ro g a) (by simpa using h3)]
@[simp] lemma ee_norm (k) : ‖ee k‖ = 1 := by simp [ee]
def om (g : O3) : V := ro g (ee 0)
@[fun_prop] lemma om_c : Continuous om := by unfold om; fun_prop
@[simp] lemma om_norm (g) : ‖om g‖ = 1 := by simp [om]
def wt (r : ℝ) : ℝ := 4 * Real.pi * r^2
@[fun_prop] lemma wt_c : Continuous wt := by unfold wt; fun_prop
lemma wt_nn (r) : 0 ≤ wt r := by unfold wt; /-> ⊢ 0 ≤ 4 * Real.pi * r ^ 2 -/ positivity
lemma radial (f : ℝ → ℝ) : ∫ x : V, f ‖x‖ = ∫ r in Ioi 0, wt r * f r := by
  rw [integral_fun_norm_addHaar]
  --> ⊢ Module.finrank ℝ V • volume.real (Metric.ball 0 1) • ∫ (y : ℝ) in Ioi 0, y ^ (Module.finrank ℝ V - 1) • f y = ∫ (r : ℝ) in Ioi 0, wt r * f r
  simp only [wt, mul_assoc, integral_const_mul]
  --> ⊢ … = 4 * (Real.pi * ∫ (a : ℝ) in Ioi 0, a ^ 2 * f a)
  simp [Measure.real, ENNReal.toReal_ofReal (show 0 ≤ Real.pi * 4 / 3 by positivity)]; /-> ⊢ 3 * (Real.pi * 4 / 3 * ∫ (y : ℝ) in Ioi 0, y ^ 2 * f y) = 4 * (Real.pi * ∫ (a : ℝ) in Ioi 0, a ^ 2 * f a) -/ ring
lemma radial_i (f : ℝ → ℝ) : Integrable (fun x : V => f ‖x‖) ↔ IntegrableOn (fun r => wt r * f r) (Ioi 0) := by
  rw [integrable_fun_norm_addHaar]
  --> ⊢ IntegrableOn (fun y => y ^ (Module.finrank ℝ V - 1) • f y) (Ioi 0) volume ↔ …
  simp only [wt, mul_assoc (4 * Real.pi), IntegrableOn]
  --> ⊢ Integrable … (volume.restrict (Ioi 0)) ↔ Integrable (fun r => 4 * Real.pi * (r ^ 2 * f r)) (volume.restrict (Ioi 0))
  rw [integrable_const_mul_iff (by simp)]; /-> ⊢ … ↔ Integrable (fun r => r ^ 2 * f r) (volume.restrict (Ioi 0)) -/ simp
lemma polar {H : V → ℝ} (m : Measurable H) (i : Integrable H) :
    IntegrableOn (fun r => wt r * ∫ g, H (r • om g) ∂hO) (Ioi 0) ∧ ∫ x, H x = ∫ r in Ioi 0, wt r * ∫ g, H (r • om g) ∂hO := by
  have e (g) (H : V → ℝ) : ∫ x, H (ro g x) = ∫ x, H x := (roE g).measurePreserving.integral_comp (roE g).toHomeomorph.measurableEmbedding H
  have I : Integrable (fun p : O3 × V => H (ro p.1 p.2)) (hO.prod volume) := by
    refine (integrable_prod_iff (m.comp (Continuous.measurable (by fun_prop))).aestronglyMeasurable).2 ⟨.of_forall fun g => (roE g).measurePreserving.integrable_comp_of_integrable i, ?_⟩
    --> ⊢ Integrable (fun x => ∫ (y : V), ‖(H ∘ fun p => (ro p.1) p.2) (x, y)‖) hO
    simp only [Function.comp, fun g => e g (fun x => ‖H x‖)]; /-> ⊢ Integrable (fun x => ∫ (x : V), ‖H x‖) hO -/ exact integrable_const _
  have k (x : V) : ∫ g, H (ro g x) ∂hO = ∫ g, H (‖x‖ • om g) ∂hO := by
    simpa [om] using pairO (fun a _ => H a) (a := x) (c := ‖x‖ • ee 0) (b := 0) (d := 0) (by simp [norm_smul]) rfl (by simp)
  rw [← radial_i, ← radial]; simp only [← k]
  --> ⊢ Integrable (fun x => ∫ (g : O3), H ((ro g) x) ∂hO) volume ∧ ∫ (x : V), H x = ∫ (x : V), ∫ (g : O3), H ((ro g) x) ∂hO
  refine ⟨I.integral_prod_right, ?_⟩
  --> ⊢ ∫ (x : V), H x = ∫ (x : V), ∫ (g : O3), H ((ro g) x) ∂hO
  rw [← integral_integral_swap (f := fun g x => H (ro g x)) I]; /-> ⊢ ∫ (x : V), H x = ∫ (x : O3), ∫ (y : V), H ((ro x) y) ∂hO -/ simp [e]
lemma swapO {F : ℝ → O3 → ℝ} (h : Continuous fun p : ℝ × O3 => F p.1 p.2) {a b : ℝ} (k : a ≤ b) :
    ∫ t in a..b, ∫ g, F t g ∂hO = ∫ g, (∫ t in a..b, F t g) ∂hO := by
  simp only [intervalIntegral.integral_of_le k, ← integral_Icc_eq_integral_Ioc]
  --> ⊢ ∫ (t : ℝ) in Icc a b, ∫ (g : O3), F t g ∂hO ∂volume = ∫ (g : O3), ∫ (t : ℝ) in Icc a b, F t g ∂volume ∂hO
  apply integral_integral_swap
  --> ⊢ Integrable (Function.uncurry F) ((volume.restrict (Icc a b)).prod hO)
  rw [Measure.restrict_prod_eq_prod_univ]
  --> ⊢ Integrable (Function.uncurry F) ((volume.prod hO).restrict (Icc a b ×ˢ univ))
  exact h.continuousOn.integrableOn_compact (isCompact_Icc.prod isCompact_univ)
lemma contO {F : ℝ → O3 → ℝ} (h : Continuous fun p : ℝ × O3 => F p.1 p.2) : Continuous fun t => ∫ g, F t g ∂hO := by
  simpa using continuous_parametric_integral_of_continuous (μ := hO) (f := F) h isCompact_univ

def fc (f : ℝ → ℝ) (n : ℤ) : ℂ := ∫ t in 0..2*Real.pi, Complex.exp (-(n * Complex.I) * t) * f t
lemma fc_sum {f : ℝ → ℝ} (h : Continuous f) : HasSum (fun n => ‖fc f n‖^2) (2 * Real.pi * ∫ t in 0..2*Real.pi, f t ^2) := by
  have c : Continuous fun t => (f t : ℂ) := by fun_prop
  have := (hasSum_sq_fourierCoeffOn Real.two_pi_pos ((memLp_two_iff_integrable_sq_norm c.aestronglyMeasurable).2 (c.norm.pow 2).integrableOn_Ioc)).mul_left ((2*Real.pi)^2)
  --> this : HasSum (fun i => (2 * Real.pi) ^ 2 * ‖fourierCoeffOn Real.two_pi_pos (fun t => ↑(f t)) i‖ ^ 2) ((2 * Real.pi) ^ 2 * (2 * Real.pi - 0)⁻¹ • ∫ (x : ℝ) in 0..2 * Real.pi, ‖↑(f x)‖ ^ 2)
  have e (n) : fourierCoeffOn Real.two_pi_pos (fun t => (f t : ℂ)) n = (1 / (2 * Real.pi - 0)) • fc f n := by
    rw [fourierCoeffOn_eq_integral, fc]; congr 2; ext t
    --> t : ℝ  ⊢ (fourier (-n)) ↑t • ↑(f t) = Complex.exp (-(↑n * Complex.I) * ↑t) * ↑(f t)
    rw [fourier_coe_apply, smul_eq_mul]; congr 2; push_cast; rw [sub_zero]; /-> ⊢ 2 * ↑Real.pi * Complex.I * -↑n * ↑t / (2 * ↑Real.pi) = -(↑n * Complex.I) * ↑t -/ field_simp
  simp only [e, norm_smul, mul_pow, Complex.norm_real, Real.norm_eq_abs, sq_abs, sub_zero, smul_eq_mul] at this
  --> this : HasSum (fun i => 2 ^ 2 * Real.pi ^ 2 * ((1 / (2 * Real.pi)) ^ 2 * ‖fc f i‖ ^ 2)) (2 ^ 2 * Real.pi ^ 2 * ((2 * Real.pi)⁻¹ * ∫ (x : ℝ) in 0..2 * Real.pi, f x ^ 2))
  convert! this using 1
  --> ⊢ (fun n => ‖fc f n‖ ^ 2) = fun i => 2 ^ 2 * Real.pi ^ 2 * ((1 / (2 * Real.pi)) ^ 2 * ‖fc f i‖ ^ 2)
  · ext n; /-> n : ℤ  ⊢ ‖fc f n‖ ^ 2 = 2 ^ 2 * Real.pi ^ 2 * ((1 / (2 * Real.pi)) ^ 2 * ‖fc f n‖ ^ 2) -/ field_simp
  --> ⊢ 2 * Real.pi * … = 2 ^ 2 * Real.pi ^ 2 * ((2 * Real.pi)⁻¹ * ∫ (x : ℝ) in 0..2 * Real.pi, f x ^ 2)
  · generalize (∫ t in 0..2*Real.pi, f t ^2) = z; /-> z : ℝ  ⊢ 2 * Real.pi * z = 2 ^ 2 * Real.pi ^ 2 * ((2 * Real.pi)⁻¹ * z) -/ field_simp
lemma circle {f d : ℝ → ℝ} (h : ∀ t, HasDerivAt f (d t) t) (cd : Continuous d) (p : Function.Periodic f (2*Real.pi)) (a : ℝ) :
    (∫ t in 0..2*Real.pi, (f t - f (t+a))^2) + (∫ t in 0..2*Real.pi, (f t - f (t+(a+Real.pi)))^2) ≤ 4 * ∫ t in 0..2*Real.pi, d t ^2 := by
  have c : Continuous f := continuous_iff_continuousAt.2 fun t => (h t).continuousAt
  have e1 (n : ℤ) : Complex.exp (-(n * Complex.I) * (2*Real.pi : ℝ)) = 1 := by
    rw [← Complex.exp_int_mul_two_pi_mul_I (-n)]; congr 1; push_cast; /-> ⊢ -(↑n * Complex.I) * (2 * ↑Real.pi) = -↑n * (2 * ↑Real.pi * Complex.I) -/ ring
  have s (a : ℝ) (n : ℤ) : fc (fun t => f t - f (t+a)) n = (1 - Complex.exp ((n * a : ℝ) * Complex.I)) * fc f n := by
    have pp : Function.Periodic (fun t : ℝ => Complex.exp (-(n * Complex.I) * t) * f t) (2*Real.pi) := fun t => by
      --> t : ℝ
      --> ⊢ (fun t => Complex.exp (-(↑n * Complex.I) * ↑t) * ↑(f t)) (t + 2 * Real.pi) = (fun t => Complex.exp (-(↑n * Complex.I) * ↑t) * ↑(f t)) t
      simp only [p t, Complex.ofReal_add, mul_add, Complex.exp_add, e1, mul_one]
    have := intervalIntegral.integral_comp_add_right (a := 0) (b := 2*Real.pi) (fun t : ℝ => Complex.exp (-(n * Complex.I) * t) * f t) a
    --> this : ∫ (x : ℝ) in 0..2 * Real.pi, Complex.exp (-(↑n * Complex.I) * ↑(x + a)) * ↑(f (x + a)) = ∫ (x : ℝ) in 0 + a..2 * Real.pi + a, Complex.exp (-(↑n * Complex.I) * ↑x) * ↑(f x)
    rw [zero_add, add_comm _ a, pp.intervalIntegral_add_eq a 0, zero_add] at this
    --> this : … = ∫ (x : ℝ) in 0..2 * Real.pi, …
    rw [sub_mul, one_mul]; unfold fc; nth_rw 2 [← this]
    --> ⊢ ∫ (t : ℝ) in 0..2 * Real.pi, Complex.exp (-(↑n * Complex.I) * ↑t) * ↑((fun t => f t - f (t + a)) t) = (∫ (t : ℝ) in 0..2 * Real.pi, Complex.exp (-(↑n * Complex.I) * ↑t) * ↑(f t)) - Complex.exp (↑(↑n * a) * Complex.I) * ∫ (x : ℝ) in 0..2 * Real.pi, Complex.exp (-(↑n * Complex.I) * ↑(x + a)) * ↑(f (x + a))
    rw [← intervalIntegral.integral_const_mul, ← intervalIntegral.integral_sub (Continuous.intervalIntegrable (by fun_prop) _ _) (Continuous.intervalIntegrable (by fun_prop) _ _)]
    --> ⊢ … = ∫ (x : ℝ) in 0..2 * Real.pi, Complex.exp (-(↑n * Complex.I) * ↑x) * ↑(f x) - Complex.exp (↑(↑n * a) * Complex.I) * (… * ↑(f (x + a)))
    congr 1; ext t; rw [← mul_assoc, ← Complex.exp_add]; push_cast; /-> t : ℝ  ⊢ … * (↑(f t) - ↑(f (t + a))) = Complex.exp (-(↑n * Complex.I) * ↑t) * ↑(f t) - Complex.exp (↑n * ↑a * Complex.I + -(↑n * Complex.I) * (↑t + ↑a)) * ↑(f (t + a)) -/ ring_nf
  have D (n : ℤ) : fc d n = n * Complex.I * fc f n := by
    have := intervalIntegral.integral_mul_deriv_eq_deriv_mul (a := 0) (b := 2*Real.pi) (fun t _ => (((hasDerivAt_id' t).ofReal_comp).const_mul (-(n * Complex.I))).cexp) (fun t _ => (h t).ofReal_comp) (Continuous.intervalIntegrable (by fun_prop) _ _) (Continuous.intervalIntegrable (by fun_prop) _ _)
    --> this : ∫ (x : ℝ) in 0..2 * Real.pi, Complex.exp (-(↑n * Complex.I) * ↑x) * ↑(d x) = Complex.exp (-(↑n * Complex.I) * ↑(2 * Real.pi)) * ↑(f (2 * Real.pi)) - Complex.exp (-(↑n * Complex.I) * ↑0) * ↑(f 0) - ∫ (x : ℝ) in 0..2 * Real.pi, Complex.exp (-(↑n * Complex.I) * ↑x) * (-(↑n * Complex.I) * ↑1) * ↑(f x)
    rw [fc, this, e1, p.eq, fc, ← intervalIntegral.integral_const_mul]; simp
    --> ⊢ ∫ (x : ℝ) in 0..2 * Real.pi, Complex.exp (-(↑n * Complex.I * ↑x)) * (↑n * Complex.I) * ↑(f x) = ↑n * Complex.I * ∫ (x : ℝ) in 0..2 * Real.pi, Complex.exp (-(↑n * Complex.I * ↑x)) * ↑(f x)
    rw [← intervalIntegral.integral_const_mul]; congr 1; ext t; /-> t : ℝ  ⊢ Complex.exp (-(↑n * Complex.I * ↑t)) * (↑n * Complex.I) * ↑(f t) = ↑n * Complex.I * (Complex.exp (-(↑n * Complex.I * ↑t)) * ↑(f t)) -/ ring
  have := hasSum_le (fun n => ?_) ((fc_sum (f := fun t => f t - f (t+a)) (by fun_prop)).add (fc_sum (f := fun t => f t - f (t+(a+Real.pi))) (by fun_prop))) ((fc_sum cd).mul_left 4)
  --> this : (2 * Real.pi * ∫ (t : ℝ) in 0..2 * Real.pi, (f t - f (t + a)) ^ 2) + 2 * Real.pi * ∫ (t : ℝ) in 0..2 * Real.pi, (f t - f (t + (a + Real.pi))) ^ 2 ≤ 4 * (2 * Real.pi * ∫ (t : ℝ) in 0..2 * Real.pi, d t ^ 2)
  · nlinarith [Real.pi_pos]
  --> n : ℤ
  --> ⊢ ‖fc (fun t => f t - f (t + a)) n‖ ^ 2 + ‖fc (fun t => f t - f (t + (a + Real.pi))) n‖ ^ 2 ≤ 4 * ‖fc d n‖ ^ 2
  have e : Complex.exp ((n * (a + Real.pi) : ℝ) * Complex.I) = (-1)^n * Complex.exp ((n * a : ℝ) * Complex.I) := by
    rw [← Complex.exp_pi_mul_I, ← Complex.exp_int_mul, ← Complex.exp_add]; congr 1; push_cast; /-> ⊢ ↑n * (↑a + ↑Real.pi) * Complex.I = ↑n * (↑Real.pi * Complex.I) + ↑n * ↑a * Complex.I -/ ring
  rw [s, s, D, e]
  --> ⊢ ‖(1 - Complex.exp (↑(↑n * a) * Complex.I)) * fc f n‖ ^ 2 + ‖(1 - (-1) ^ n * Complex.exp (↑(↑n * a) * Complex.I)) * fc f n‖ ^ 2 ≤ 4 * ‖↑n * Complex.I * fc f n‖ ^ 2
  by_cases n0 : n = 0
  --> n0 : n = 0
  · simp [n0]
  --> n0 : ¬n = 0
  have hz := Complex.norm_exp_ofReal_mul_I (n*a)
  --> hz : ‖Complex.exp (↑(↑n * a) * Complex.I)‖ = 1
  generalize Complex.exp ((n * a : ℝ) * Complex.I) = z at hz
  --> z : ℂ;  hz : ‖z‖ = 1
  --> ⊢ ‖(1 - z) * fc f n‖ ^ 2 + ‖(1 - (-1) ^ n * z) * fc f n‖ ^ 2 ≤ 4 * ‖↑n * Complex.I * fc f n‖ ^ 2
  suffices ‖1 - z‖^2 + ‖1 - (-1)^n * z‖^2 ≤ 4 * (n:ℝ)^2 by
    --> this : ‖1 - z‖ ^ 2 + ‖1 - (-1) ^ n * z‖ ^ 2 ≤ 4 * ↑n ^ 2
    simp only [norm_mul, mul_pow, Complex.norm_I, Complex.norm_intCast, sq_abs]
    --> ⊢ ‖1 - z‖ ^ 2 * ‖fc f n‖ ^ 2 + ‖1 - (-1) ^ n * z‖ ^ 2 * ‖fc f n‖ ^ 2 ≤ 4 * (↑n ^ 2 * 1 ^ 2 * ‖fc f n‖ ^ 2)
    nlinarith [sq_nonneg ‖fc f n‖]
  rcases Int.even_or_odd n with o | o
  --> o : Even n
  · rw [o.neg_one_zpow, one_mul]
    --> ⊢ ‖1 - z‖ ^ 2 + ‖1 - z‖ ^ 2 ≤ 4 * ↑n ^ 2
    have : (4:ℝ) ≤ n^2 := by
      have : n ≤ -2 ∨ 2 ≤ n := by obtain ⟨k, rfl⟩ := o; /-> k : ℤ;  e : Complex.exp (↑(↑(k + k) * (a + Real.pi)) * Complex.I) = (-1) ^ (k + k) * Complex.exp (↑(↑(k + k) * a) * Complex.I);  n0 : ¬k + k = 0  ⊢ k + k ≤ -2 ∨ 2 ≤ k + k -/ omega
      norm_cast; /-> ⊢ 4 ≤ n ^ 2 -/ rcases this with h | h <;> nlinarith
    have := norm_sub_le 1 z
    --> this : ‖1 - z‖ ≤ ‖1‖ + ‖z‖
    rw [norm_one, hz] at this; /-> this : ‖1 - z‖ ≤ 1 + 1 -/ nlinarith [norm_nonneg (1-z)]
  --> o : Odd n
  · have : (1:ℝ) ≤ n^2 := by norm_cast; /-> ⊢ 1 ≤ n ^ 2 -/ exact Int.add_one_le_of_lt (a := 0) (by positivity)
    have := parallelogram_law_with_norm ℝ 1 z
    --> this : ‖1 + z‖ ^ 2 + ‖1 - z‖ ^ 2 = 2 * (‖1‖ ^ 2 + ‖z‖ ^ 2)
    rw [o.neg_one_zpow]; simp only [hz, norm_one, neg_mul, one_mul, sub_neg_eq_add] at this ⊢; /-> this : ‖1 + z‖ ^ 2 + ‖1 - z‖ ^ 2 = 2 * (1 ^ 2 + 1 ^ 2)  ⊢ ‖1 - z‖ ^ 2 + ‖1 + z‖ ^ 2 ≤ 4 * ↑n ^ 2 -/ nlinarith
def cir (t : ℝ) : V := Real.cos t • ee 0 + Real.sin t • ee 1
@[fun_prop] lemma cir_c : Continuous cir := by unfold cir; /-> ⊢ Continuous fun t => Real.cos t • ee 0 + Real.sin t • ee 1 -/ fun_prop
lemma cir_inner (t a) : ⟪cir t, cir (t+a)⟫ = Real.cos a := by
  have := Real.cos_sub (t+a) t
  --> this : Real.cos (t + a - t) = Real.cos (t + a) * Real.cos t + Real.sin (t + a) * Real.sin t
  simp [inner3, cir, ee, Fin.sum_univ_three] at *; /-> this : Real.cos a = Real.cos (t + a) * Real.cos t + Real.sin (t + a) * Real.sin t  ⊢ Real.cos t * Real.cos (t + a) + Real.sin t * Real.sin (t + a) = Real.cos a -/ linarith
@[simp] lemma cir_norm (t) : ‖cir t‖ = 1 := by
  have := cir_inner t 0
  --> this : ⟪cir t, cir (t + 0)⟫ = Real.cos 0
  rw [add_zero, Real.cos_zero] at this; rw [norm_eq_sqrt_real_inner, this]; /-> this : ⟪cir t, cir t⟫ = 1  ⊢ √1 = 1 -/ simp
lemma poinc0 {u : V → ℝ} {G : V → V} (c : Continuous u) (cG : Continuous G) (h : ∀ x, HasFDerivAt u (innerSL ℝ (G x)) x) {y : V} (hy : ‖y‖ = 1) (k : Fin 3) (hk : k ≠ 0) :
    (∫ g, (u (om g) - u (ro g y))^2 ∂hO) + (∫ g, (u (om g) - u (ro g (-y)))^2 ∂hO) ≤ 4 * ∫ g, ⟪G (om g), ro g (ee k)⟫^2 ∂hO := by
  obtain ⟨a, ha⟩ : ∃ a, Real.cos a = ⟪ee 0, y⟫ := by
    have := abs_le.1 (inn_le (ee_norm 0).le hy.le); /-> this : -1 ≤ ⟪ee 0, y⟫ ∧ ⟪ee 0, y⟫ ≤ 1 -/ exact ⟨_, Real.cos_arccos this.1 this.2⟩
  have H : 0 ≤ ∫ t in 0..2*Real.pi, ∫ g, 4 * ⟪G (ro g (cir t)), ro g (cir (t + Real.pi/2))⟫^2 - ((u (ro g (cir t)) - u (ro g (cir (t+a))))^2 + (u (ro g (cir t)) - u (ro g (cir (t+(a+Real.pi)))))^2) ∂hO := by
    rw [swapO (by fun_prop) Real.two_pi_pos.le]
    --> ⊢ 0 ≤ ∫ (g : O3), ∫ (t : ℝ) in 0..2 * Real.pi, … ∂hO
    refine integral_nonneg fun g => ?_
    --> g : O3
    --> ⊢ 0 g ≤ ∫ (t : ℝ) in 0..2 * Real.pi, 4 * ⟪G ((ro g) (cir t)), (ro g) (cir (t + Real.pi / 2))⟫ ^ 2 - ((u ((ro g) (cir t)) - u ((ro g) (cir (t + a)))) ^ 2 + (u ((ro g) (cir t)) - u ((ro g) (cir (t + (a + Real.pi))))) ^ 2)
    have := circle (f := fun t => u (ro g (cir t))) (d := fun t => ⟪G (ro g (cir t)), ro g (cir (t + Real.pi/2))⟫) (fun t => (h _).comp_hasDerivAt t ((ro g).hasFDerivAt.comp_hasDerivAt t (by
      --> t : ℝ  ⊢ HasDerivAt cir (cir (t + Real.pi / 2)) t
      rw [cir, Real.cos_add_pi_div_two, Real.sin_add_pi_div_two]
      --> ⊢ HasDerivAt cir (-Real.sin t • ee 0 + Real.cos t • ee 1) t
      exact ((Real.hasDerivAt_cos t).smul_const _).add ((Real.hasDerivAt_sin t).smul_const _)))) (by fun_prop) (fun t => by simp only [cir, Real.cos_add_two_pi, Real.sin_add_two_pi]) a
    --> this : (∫ (t : ℝ) in 0..2 * Real.pi, (u ((ro g) (cir t)) - u ((ro g) (cir (t + a)))) ^ 2) + ∫ (t : ℝ) in 0..2 * Real.pi, (u ((ro g) (cir t)) - u ((ro g) (cir (t + (a + Real.pi))))) ^ 2 ≤ 4 * ∫ (t : ℝ) in 0..2 * Real.pi, ⟪G ((ro g) (cir t)), (ro g) (cir (t + Real.pi / 2))⟫ ^ 2
    simp only [Pi.zero_apply]
    --> ⊢ 0 ≤ ∫ (t : ℝ) in 0..2 * Real.pi, 4 * ⟪G ((ro g) (cir t)), (ro g) (cir (t + Real.pi / 2))⟫ ^ 2 - ((u ((ro g) (cir t)) - u ((ro g) (cir (t + a)))) ^ 2 + (u ((ro g) (cir t)) - u ((ro g) (cir (t + (a + Real.pi))))) ^ 2)
    rw [intervalIntegral.integral_sub, intervalIntegral.integral_add, intervalIntegral.integral_const_mul]
    --> ⊢ 0 ≤ (4 * ∫ (x : ℝ) in 0..2 * Real.pi, ⟪G ((ro g) (cir x)), (ro g) (cir (x + Real.pi / 2))⟫ ^ 2) - ((∫ (x : ℝ) in 0..2 * Real.pi, (u ((ro g) (cir x)) - u ((ro g) (cir (x + a)))) ^ 2) + ∫ (x : ℝ) in 0..2 * Real.pi, (u ((ro g) (cir x)) - u ((ro g) (cir (x + (a + Real.pi))))) ^ 2)
    · linarith
    --> ⊢ IntervalIntegrable (fun x => (u ((ro g) (cir x)) - u ((ro g) (cir (x + a)))) ^ 2) volume 0 (2 * Real.pi)
    all_goals exact Continuous.intervalIntegrable (by fun_prop) _ _
  rw [intervalIntegral.integral_congr (g := fun _ => 4 * (∫ g, ⟪G (om g), ro g (ee k)⟫^2 ∂hO) - ((∫ g, (u (om g) - u (ro g y))^2 ∂hO) + (∫ g, (u (om g) - u (ro g (-y)))^2 ∂hO))), intervalIntegral.integral_const, smul_eq_mul] at H
  --> H : 0 ≤ (2 * Real.pi - 0) * (4 * ∫ (g : O3), ⟪G (om g), (ro g) (ee k)⟫ ^ 2 ∂hO - (∫ (g : O3), (u (om g) - u ((ro g) y)) ^ 2 ∂hO + ∫ (g : O3), (u (om g) - u ((ro g) (-y))) ^ 2 ∂hO))
  · nlinarith [Real.pi_pos]
  --> ⊢ EqOn (fun t => ∫ (g : O3), 4 * ⟪G ((ro g) (cir t)), (ro g) (cir (t + Real.pi / 2))⟫ ^ 2 - ((u ((ro g) (cir t)) - u ((ro g) (cir (t + a)))) ^ 2 + (u ((ro g) (cir t)) - u ((ro g) (cir (t + (a + Real.pi))))) ^ 2) ∂hO) (fun x => … - (∫ (g : O3), (u (om g) - u ((ro g) y)) ^ 2 ∂hO + ∫ (g : O3), (u (om g) - u ((ro g) (-y))) ^ 2 ∂hO)) (uIcc 0 (2 * Real.pi))
  intro t _
  --> t : ℝ;  a✝ : t ∈ uIcc 0 (2 * Real.pi)
  --> ⊢ (fun t => ∫ (g : O3), 4 * ⟪G ((ro g) (cir t)), (ro g) (cir (t + Real.pi / 2))⟫ ^ 2 - ((u ((ro g) (cir t)) - u ((ro g) (cir (t + a)))) ^ 2 + (u ((ro g) (cir t)) - u ((ro g) (cir (t + (a + Real.pi))))) ^ 2) ∂hO) t = (fun x => 4 * ∫ (g : O3), ⟪G (om g), (ro g) (ee k)⟫ ^ 2 ∂hO - (∫ (g : O3), (u (om g) - u ((ro g) y)) ^ 2 ∂hO + ∫ (g : O3), (u (om g) - u ((ro g) (-y))) ^ 2 ∂hO)) t
  dsimp only
  --> ⊢ ∫ (g : O3), 4 * ⟪G ((ro g) (cir t)), (ro g) (cir (t + Real.pi / 2))⟫ ^ 2 - ((u ((ro g) (cir t)) - u ((ro g) (cir (t + a)))) ^ 2 + (u ((ro g) (cir t)) - u ((ro g) (cir (t + (a + Real.pi))))) ^ 2) ∂hO = 4 * ∫ (g : O3), ⟪G (om g), (ro g) (ee k)⟫ ^ 2 ∂hO - (∫ (g : O3), (u (om g) - u ((ro g) y)) ^ 2 ∂hO + ∫ (g : O3), (u (om g) - u ((ro g) (-y))) ^ 2 ∂hO)
  rw [integral_sub (iO (by fun_prop)) (iO (by fun_prop)), integral_add (iO (by fun_prop)) (iO (by fun_prop)), integral_const_mul]
  --> ⊢ 4 * ∫ (a : O3), ⟪G ((ro a) (cir t)), (ro a) (cir (t + Real.pi / 2))⟫ ^ 2 ∂hO - (∫ (a_1 : O3), (u ((ro a_1) (cir t)) - u ((ro a_1) (cir (t + a)))) ^ 2 ∂hO + ∫ (a_1 : O3), (u ((ro a_1) (cir t)) - u ((ro a_1) (cir (t + (a + Real.pi))))) ^ 2 ∂hO) = …
  refine congrArg₂ _ (congrArg _ ?_) (congrArg₂ _ ?_ ?_)
  --> ⊢ ∫ (a : O3), ⟪G ((ro a) (cir t)), (ro a) (cir (t + Real.pi / 2))⟫ ^ 2 ∂hO = ∫ (g : O3), ⟪G (om g), (ro g) (ee k)⟫ ^ 2 ∂hO
  · exact pairO (fun a b => ⟪G a, b⟫^2) (by simp) (by simp) (by rw [cir_inner]; /-> ⊢ Real.cos (Real.pi / 2) = ⟪ee 0, ee k⟫ -/ simp [inner3, ee, hk, hk.symm])
  --> ⊢ ∫ (a_1 : O3), (u ((ro a_1) (cir t)) - u ((ro a_1) (cir (t + a)))) ^ 2 ∂hO = ∫ (g : O3), (u (om g) - u ((ro g) y)) ^ 2 ∂hO
  · exact pairO (fun a b => (u a - u b)^2) (by simp) (by simp [hy]) (by rw [cir_inner, ha])
  --> ⊢ ∫ (a_1 : O3), (u ((ro a_1) (cir t)) - u ((ro a_1) (cir (t + (a + Real.pi))))) ^ 2 ∂hO = ∫ (g : O3), (u (om g) - u ((ro g) (-y))) ^ 2 ∂hO
  · exact pairO (fun a b => (u a - u b)^2) (by simp) (by simp [hy]) (by rw [cir_inner]; /-> ⊢ Real.cos (a + Real.pi) = ⟪ee 0, -y⟫ -/ simp [ha])
lemma varO {f : O3 → ℝ} (c : Continuous f) (a : ℝ) : ∫ g, (a - f g)^2 ∂hO = (a - ∫ g, f g ∂hO)^2 + ∫ g, (f g - ∫ g, f g ∂hO)^2 ∂hO := by
  simp only [sub_sq]
  --> ⊢ ∫ (g : O3), a ^ 2 - 2 * a * f g + f g ^ 2 ∂hO = a ^ 2 - 2 * a * ∫ (g : O3), f g ∂hO + (∫ (g : O3), f g ∂hO) ^ 2 + ∫ (g : O3), f g ^ 2 - 2 * f g * ∫ (g : O3), f g ∂hO + (∫ (g : O3), f g ∂hO) ^ 2 ∂hO
  simp (disch := exact iO (by fun_prop)) only [integral_add, integral_sub, integral_const_mul, integral_mul_const]
  --> ⊢ ∫ (a_1 : O3), a ^ 2 ∂hO - 2 * a * ∫ (a : O3), f a ∂hO + ∫ (a : O3), f a ^ 2 ∂hO = a ^ 2 - 2 * a * ∫ (a : O3), f a ∂hO + (∫ (a : O3), f a ∂hO) ^ 2 + (∫ (a : O3), f a ^ 2 ∂hO - (2 * ∫ (a : O3), f a ∂hO) * ∫ (a : O3), f a ∂hO + ∫ (a : O3), (∫ (g : O3), f g ∂hO) ^ 2 ∂hO)
  simp; /-> ⊢ a ^ 2 - 2 * a * ∫ (a : O3), f a ∂hO + ∫ (a : O3), f a ^ 2 ∂hO = … + (… + (∫ (a : O3), f a ∂hO) ^ 2) -/ ring
lemma poinc {u : V → ℝ} {G : V → V} (c : Continuous u) (cG : Continuous G) (h : ∀ x, HasFDerivAt u (innerSL ℝ (G x)) x) :
    2 * (∫ g, (u (om g) - ∫ g, u (om g) ∂hO)^2 ∂hO) ≤ ∫ g, ‖G (om g)‖^2 - ⟪G (om g), om g⟫^2 ∂hO := by
  have A (s : V) (hs : ‖s‖ = 1) : Integrable (fun k => ∫ g, (u (om g) - u (ro g (ro k s)))^2 ∂hO) hO ∧ ∫ k, ∫ g, (u (om g) - u (ro g (ro k s)))^2 ∂hO ∂hO = 2 * (∫ g, (u (om g) - ∫ g, u (om g) ∂hO)^2 ∂hO) := by
    have I : Integrable (fun p : O3 × O3 => (u (om p.2) - u (ro p.2 (ro p.1 s)))^2) (hO.prod hO) := Continuous.integrable_of_hasCompactSupport (by fun_prop) (.of_compactSpace _)
    refine ⟨I.integral_prod_left, ?_⟩
    --> ⊢ ∫ (k : O3), ∫ (g : O3), (u (om g) - u ((ro g) ((ro k) s))) ^ 2 ∂hO ∂hO = 2 * ∫ (g : O3), (u (om g) - ∫ (g : O3), u (om g) ∂hO) ^ 2 ∂hO
    rw [integral_integral_swap I]
    --> ⊢ ∫ (y : O3), ∫ (x : O3), (u (om y) - u ((ro y) ((ro x) s))) ^ 2 ∂hO ∂hO = …
    have this (g : O3) : ∫ k, (u (om g) - u (ro g (ro k s)))^2 ∂hO = _ := ((integral_mul_left_eq_self (μ := hO) (fun k => (u (om g) - u (ro k s))^2) g).trans (pairO (fun a _ => (u (om g) - u a)^2) (b := 0) (d := 0) (c := ee 0) (by simp [hs]) rfl (by simp))).trans (varO (f := fun k => u (om k)) (by fun_prop) _)
    --> this : ∀ (g : O3), ∫ (k : O3), (u (om g) - u ((ro g) ((ro k) s))) ^ 2 ∂hO = (u (om g) - ∫ (g : O3), u (om g) ∂hO) ^ 2 + ∫ (g : O3), (u (om g) - ∫ (g : O3), u (om g) ∂hO) ^ 2 ∂hO
    simp only [this]
    --> ⊢ ∫ (y : O3), (u (om y) - ∫ (g : O3), u (om g) ∂hO) ^ 2 + … ∂hO = 2 * ∫ (g : O3), (u (om g) - ∫ (g : O3), u (om g) ∂hO) ^ 2 ∂hO
    rw [integral_add (iO (by fun_prop)) (integrable_const _)]; simp; /-> ⊢ ∫ (a : O3), (u (om a) - ∫ (g : O3), u (om g) ∂hO) ^ 2 ∂hO + ∫ (a : O3), (u (om a) - ∫ (g : O3), u (om g) ∂hO) ^ 2 ∂hO = 2 * ∫ (a : O3), (u (om a) - ∫ (g : O3), u (om g) ∂hO) ^ 2 ∂hO -/ ring
  have B (k : Fin 3) (hk : k ≠ 0) : (∫ g, (u (om g) - ∫ g, u (om g) ∂hO)^2 ∂hO) ≤ ∫ g, ⟪G (om g), ro g (ee k)⟫^2 ∂hO := by
    have a := A (ee 0) (by simp)
    --> a : Integrable (fun k => ∫ (g : O3), (u (om g) - u ((ro g) ((ro k) (ee 0)))) ^ 2 ∂hO) hO ∧ ∫ (k : O3), ∫ (g : O3), (u (om g) - u ((ro g) ((ro k) (ee 0)))) ^ 2 ∂hO ∂hO = 2 * ∫ (g : O3), (u (om g) - ∫ (g : O3), u (om g) ∂hO) ^ 2 ∂hO
    have b := A (-ee 0) (by simp)
    --> b : Integrable (fun k => ∫ (g : O3), (u (om g) - u ((ro g) ((ro k) (-ee 0)))) ^ 2 ∂hO) hO ∧ ∫ (k : O3), ∫ (g : O3), (u (om g) - u ((ro g) ((ro k) (-ee 0)))) ^ 2 ∂hO ∂hO = 2 * ∫ (g : O3), (u (om g) - ∫ (g : O3), u (om g) ∂hO) ^ 2 ∂hO
    have := integral_mono (a.1.add b.1) (integrable_const (4 * ∫ g, ⟪G (om g), ro g (ee k)⟫^2 ∂hO)) fun l => by simpa using poinc0 c cG h (y := ro l (ee 0)) (by simp) k hk
    --> this : ∫ (x : O3), ((fun k => ∫ (g : O3), (u (om g) - u ((ro g) ((ro k) (ee 0)))) ^ 2 ∂hO) + fun k => ∫ (g : O3), (u (om g) - u ((ro g) ((ro k) (-ee 0)))) ^ 2 ∂hO) x ∂hO ≤ ∫ (x : O3), 4 * ∫ (g : O3), ⟪G (om g), (ro g) (ee k)⟫ ^ 2 ∂hO ∂hO
    rw [integral_add' a.1 b.1, a.2, b.2] at this; simp at this; /-> this : 2 * ∫ (g : O3), (u (om g) - ∫ (g : O3), u (om g) ∂hO) ^ 2 ∂hO + 2 * ∫ (g : O3), (u (om g) - ∫ (g : O3), u (om g) ∂hO) ^ 2 ∂hO ≤ … -/ linarith
  have e (g) : ‖G (om g)‖^2 - ⟪G (om g), om g⟫^2 = ⟪G (om g), ro g (ee 1)⟫^2 + ⟪G (om g), ro g (ee 2)⟫^2 := by
    obtain ⟨z, hz⟩ : ∃ z, ro g z = G (om g) := (roE g).surjective _
    rw [← hz]; simp only [om, ro_inner, ro_norm]; simp [norm3, inner3, ee, Fin.sum_univ_three]; /-> ⊢ z.ofLp 0 ^ 2 + z.ofLp 1 ^ 2 + z.ofLp 2 ^ 2 - z.ofLp 0 ^ 2 = z.ofLp 1 ^ 2 + z.ofLp 2 ^ 2 -/ ring
  simp only [e]
  --> ⊢ … ≤ ∫ (g : O3), ⟪G (om g), (ro g) (ee 1)⟫ ^ 2 + ⟪G (om g), (ro g) (ee 2)⟫ ^ 2 ∂hO
  rw [integral_add (iO (by fun_prop)) (iO (by fun_prop))]
  --> ⊢ … ≤ ∫ (a : O3), ⟪G (om a), (ro a) (ee 1)⟫ ^ 2 ∂hO + ∫ (a : O3), ⟪G (om a), (ro a) (ee 2)⟫ ^ 2 ∂hO
  linarith [B 1 (by decide), B 2 (by decide)]

end Sol
end
set_option maxHeartbeats 1000000
noncomputable section
namespace Sol
open MeasureTheory Set Filter Topology Numerics
open scoped RealInnerProductSpace
section
variable {α β : Type*} [MeasurableSpace α] [MeasurableSpace β] {μ : Measure α} {ν : Measure β} {f g : α → ℝ} {a b : ℝ}
structure HI (μ : Measure α) (f : α → ℝ) (a : ℝ) : Prop where
  i : Integrable f μ
  e : ∫ x, f x ∂μ = a
lemma HI.ne (h : ∫ x, f x ∂μ = a) (n : a ≠ 0) : HI μ f a := ⟨.of_integral_ne_zero (h ▸ n), h⟩
lemma HI.add (h : HI μ f a) (k : HI μ g b) : HI μ (fun x => f x + g x) (a+b) := ⟨h.i.add k.i, by rw [integral_add h.i k.i, h.e, k.e]⟩
lemma HI.cm (h : HI μ f a) (c : ℝ) : HI μ (fun x => c * f x) (c*a) := ⟨h.i.const_mul c, by rw [integral_const_mul, h.e]⟩
lemma HI.cg (h : HI μ f a) (e : ∀ x, f x = g x) (k : a = b) : HI μ g b := funext e ▸ k ▸ h
lemma HI.sum {ι} (s : Finset ι) {f : ι → α → ℝ} {a : ι → ℝ} (h : ∀ i ∈ s, HI μ (f i) (a i)) : HI μ (fun x => ∑ i ∈ s, f i x) (∑ i ∈ s, a i) := …  -- left out, as it's much like another proof
lemma HI.prod [SFinite μ] [SFinite ν] {f : α × β → ℝ} (m : Measurable f) (p : ∀ x, 0 ≤ f x) (h : ∀ x, HI ν (fun y => f (x, y)) (g x)) (k : HI μ g a) : HI (μ.prod ν) f a := …  -- left out, as it's much like another proof
lemma HI.map {T : β → α} (t : Measurable T) (m : Measurable f) : HI (ν.map T) f a ↔ HI ν (fun x => f (T x)) a := by
  have i := integrable_map_measure (μ := ν) m.aestronglyMeasurable t.aemeasurable
  --> i : Integrable f (Measure.map T ν) ↔ Integrable (f ∘ T) ν
  have e := integral_map (μ := ν) t.aemeasurable m.aestronglyMeasurable
  --> e : ∫ (y : α), f y ∂Measure.map T ν = ∫ (x : β), f (T x) ∂ν
  exact ⟨fun h => ⟨i.1 h.i, e ▸ h.e⟩, fun h => ⟨i.2 h.i, e.trans h.e⟩⟩
def wd (μ : Measure α) (f : α → ℝ) := μ.withDensity fun x => ENNReal.ofReal (f x)
lemma wd_int {E : Type*} [NormedAddCommGroup E] [NormedSpace ℝ E] (m : Measurable f) (p : ∀ x, 0 ≤ f x) (g : α → E) : ∫ x, g x ∂wd μ f = ∫ x, f x • g x ∂μ := by
  rw [wd, integral_withDensity_eq_integral_toReal_smul (by fun_prop) (by simp)]; /-> ⊢ ∫ (x : α), (ENNReal.ofReal (f x)).toReal • g x ∂μ = ∫ (x : α), f x • g x ∂μ -/ simp only [ENNReal.toReal_ofReal (p _)]
end
section
variable {E : Type*} [NormedAddCommGroup E] [InnerProductSpace ℝ E] [FiniteDimensional ℝ E] [MeasurableSpace E] [BorelSpace E]
lemma gau0 {b : ℝ} (h : 0 < b) (c : ℂ) (w : E) : ∫ x : E, Real.exp (-b * ‖x‖^2/2) * Complex.exp (c * ⟪w, x⟫) = ((√(2*Real.pi)/√b)^Module.finrank ℝ E : ℝ) * Complex.exp (c^2 * (‖w‖^2/(2*b) : ℝ)) := by
  convert GaussianFourier.integral_cexp_neg_mul_sq_norm_add (b := (b/2 : ℝ)) (by simpa) c w using 2
  --> ⊢ (fun x => …) = fun v => Complex.exp (-↑(b / 2) * ↑‖v‖ ^ 2 + c * ↑⟪w, v⟫)
  · funext x; push_cast; rw [← Complex.exp_add]; /-> x : E  ⊢ Complex.exp (-↑b * ↑‖x‖ ^ 2 / 2 + c * ↑⟪w, x⟫) = Complex.exp (-(↑b / 2) * ↑‖x‖ ^ 2 + c * ↑⟪w, x⟫) -/ ring_nf
  --> ⊢ ↑((√(2 * Real.pi) / √b) ^ Module.finrank ℝ E) = (↑Real.pi / ↑(b / 2)) ^ (↑(Module.finrank ℝ E) / 2)
  · rw [← Real.sqrt_div' _ h.le, Real.sqrt_eq_rpow, ← Real.rpow_natCast, ← Real.rpow_mul (by positivity), Complex.ofReal_cpow (by positivity)]; push_cast; /-> ⊢ (2 * ↑Real.pi / ↑b) ^ (1 / 2 * ↑(Module.finrank ℝ E)) = (↑Real.pi / (↑b / 2)) ^ (↑(Module.finrank ℝ E) / 2) -/ congr 1 <;> ring
  --> ⊢ Complex.exp (c ^ 2 * ↑(‖w‖ ^ 2 / (2 * b))) = Complex.exp (c ^ 2 * ↑‖w‖ ^ 2 / (4 * ↑(b / 2)))
  · push_cast; /-> ⊢ Complex.exp (c ^ 2 * (↑‖w‖ ^ 2 / (2 * ↑b))) = Complex.exp (c ^ 2 * ↑‖w‖ ^ 2 / (4 * (↑b / 2))) -/ ring_nf
end
def ei (t : ℝ) : ℂ := Complex.exp (Complex.I * t)
@[simp] lemma ei_n (t) : ‖ei t‖ = 1 := Complex.norm_exp_I_mul_ofReal t
@[simp] lemma ei_0 : ei 0 = 1 := by simp [ei]
lemma ei_add (s t) : ei (s+t) = ei s * ei t := by simp [ei, mul_add, Complex.exp_add]
@[fun_prop] lemma ei_c : Continuous ei := by unfold ei; fun_prop
def γ : Measure V := wd volume fun x => (√(2*Real.pi)^3)⁻¹ * Real.exp (-1 * ‖x‖^2/2)
lemma γ_int {E : Type*} [NormedAddCommGroup E] [NormedSpace ℝ E] (g : V → E) : ∫ x, g x ∂γ = (√(2*Real.pi)^3)⁻¹ • ∫ x, Real.exp (-1 * ‖x‖^2/2) • g x := by
  rw [γ, wd_int (by fun_prop) (fun x => by positivity)]; /-> ⊢ ∫ (x : V), ((√(2 * Real.pi) ^ 3)⁻¹ * Real.exp (-1 * ‖x‖ ^ 2 / 2)) • g x ∂volume = … -/ simp only [mul_smul, integral_smul]
lemma γ_ch (w : V) : ∫ x, ei ⟪w, x⟫ ∂γ = Real.exp (-‖w‖^2/2) := by
  simp only [γ_int, Complex.real_smul, ei]
  --> ⊢ ↑(√(2 * Real.pi) ^ 3)⁻¹ * ∫ (x : V), ↑(Real.exp (-1 * ‖x‖ ^ 2 / 2)) * Complex.exp (Complex.I * ↑⟪w, x⟫) = ↑(Real.exp (-‖w‖ ^ 2 / 2))
  rw [gau0 one_pos, ← mul_assoc, ← Complex.ofReal_mul, finrank_euclideanSpace_fin, Real.sqrt_one, div_one, inv_mul_cancel₀ (by positivity)]; /-> ⊢ ↑1 * Complex.exp (Complex.I ^ 2 * ↑(‖w‖ ^ 2 / (2 * 1))) = ↑(Real.exp (-‖w‖ ^ 2 / 2)) -/ simp [neg_div]
lemma γ_e {t : ℝ} (h : 0 ≤ t) (z : V) (c : ℝ) : HI γ (fun x => Real.exp (-t * ‖z + c • x‖^2/2)) ((√(1+t*c^2))⁻¹^3 * Real.exp (-(t/(1+t*c^2)) * ‖z‖^2/2)) := by
  refine .ne ?_ (by positivity)
  --> ⊢ ∫ (x : V), Real.exp (-t * ‖z + c • x‖ ^ 2 / 2) ∂γ = (√(1 + t * c ^ 2))⁻¹ ^ 3 * …
  have b : 0 < 1+t*c^2 := by positivity
  have := gau0 b 1 ((-t*c) • z)
  --> this : ∫ (x : V), ↑(Real.exp (-(1 + t * c ^ 2) * ‖x‖ ^ 2 / 2)) * Complex.exp (1 * ↑⟪(-t * c) • z, x⟫) = ↑((√(2 * Real.pi) / √(1 + t * c ^ 2)) ^ Module.finrank ℝ V) * Complex.exp (1 ^ 2 * ↑(‖(-t * c) • z‖ ^ 2 / (2 * (1 + t * c ^ 2))))
  simp only [one_pow, one_mul, ← Complex.ofReal_exp, ← Complex.ofReal_mul, integral_complex_ofReal, Complex.ofReal_inj, finrank_euclideanSpace_fin] at this
  --> this : ∫ (x : V), Real.exp (-(1 + t * c ^ 2) * ‖x‖ ^ 2 / 2) * Real.exp ⟪(-t * c) • z, x⟫ = (√(2 * Real.pi) / √(1 + t * c ^ 2)) ^ 3 * Real.exp …
  have e (x : V) : Real.exp (-1 * ‖x‖^2/2) * Real.exp (-t * ‖z + c • x‖^2/2) = Real.exp (-(1+t*c^2) * ‖x‖^2/2) * Real.exp ⟪(-t*c) • z, x⟫ * Real.exp (-t*‖z‖^2/2) := by
    simp only [← Real.exp_add, norm_add_sq_real, real_inner_smul_left, real_inner_smul_right, norm_smul, mul_pow, Real.norm_eq_abs, sq_abs]; /-> ⊢ Real.exp (-1 * ‖x‖ ^ 2 / 2 + -t * (‖z‖ ^ 2 + 2 * (c * ⟪z, x⟫) + c ^ 2 * ‖x‖ ^ 2) / 2) = Real.exp (-(1 + t * c ^ 2) * ‖x‖ ^ 2 / 2 + -t * c * ⟪z, x⟫ + -t * ‖z‖ ^ 2 / 2) -/ ring_nf
  simp only [γ_int, smul_eq_mul, e]
  --> ⊢ (√(2 * Real.pi) ^ 3)⁻¹ * ∫ (x : V), Real.exp (-(1 + t * c ^ 2) * ‖x‖ ^ 2 / 2) * Real.exp ⟪(-t * c) • z, x⟫ * Real.exp (-t * ‖z‖ ^ 2 / 2) = …
  rw [integral_mul_const, this, mul_assoc, ← Real.exp_add, ← mul_assoc]; congr 1
  --> ⊢ (√(2 * Real.pi) ^ 3)⁻¹ * (√(2 * Real.pi) / √(1 + t * c ^ 2)) ^ 3 = (√(1 + t * c ^ 2))⁻¹ ^ 3
  · field_simp
  --> ⊢ Real.exp (‖(-t * c) • z‖ ^ 2 / (2 * (1 + t * c ^ 2)) + -t * ‖z‖ ^ 2 / 2) = …
  · congr 1; simp only [norm_smul, mul_pow, Real.norm_eq_abs, sq_abs]; field_simp; /-> ⊢ t * ‖z‖ ^ 2 * (t * c ^ 2 + -(1 + t * c ^ 2)) = -(t * ‖z‖ ^ 2) -/ ring
lemma γ_0 : HI γ (fun _ => 1) 1 := by simpa using γ_e le_rfl 0 0
instance : IsFiniteMeasure γ := (integrable_const_iff_isFiniteMeasure one_ne_zero).1 γ_0.i
def κ : ℝ := √(2/Real.pi)
lemma κ0 : 0 < κ := by unfold κ; positivity
lemma κe : κ = 2 / √(2*Real.pi) := by
  rw [eq_div_iff (by positivity), κ, ← Real.sqrt_mul (by positivity), Real.sqrt_eq_iff_mul_self_eq_of_pos two_pos]; /-> ⊢ 2 * 2 = 2 / Real.pi * (2 * Real.pi) -/ field_simp
def gm (n : ℕ) (b : ℝ) := ∫ r in Ioi (0:ℝ), r^n * Real.exp (-b * r^2)
lemma gm_e (n) {b} (h : 0 < b) : gm n b = b^(-((n:ℝ)+1)/2) * (1/2) * Real.Gamma ((n+1)/2) := by
  rw [← integral_rpow_mul_exp_neg_mul_rpow two_pos (by linarith [n.cast_nonneg (α := ℝ)]) h]; simp [gm]
lemma gm_s (n) : gm (n+2) (1/2) = (n+1) * gm n (1/2) := by
  rw [gm_e _ (by simp), gm_e _ (by simp), neg_div, show (((n+2:ℕ):ℝ)+1)/2 = (n+1)/2+1 by push_cast; ring, Real.Gamma_add_one (by positivity), neg_add, Real.rpow_add (by simp), Real.rpow_neg_one, neg_div]; /-> ⊢ (1 / 2) ^ (-((↑n + 1) / 2)) * (1 / 2)⁻¹ * (1 / 2) * ((↑n + 1) / 2 * Real.Gamma ((↑n + 1) / 2)) = (↑n + 1) * ((1 / 2) ^ (-((↑n + 1) / 2)) * (1 / 2) * Real.Gamma ((↑n + 1) / 2)) -/ ring
lemma gm_1 {b} (h : 0 < b) : gm 1 b = 1/(2*b) := by rw [gm_e _ h]; /-> ⊢ b ^ (-(↑1 + 1) / 2) * (1 / 2) * Real.Gamma ((↑1 + 1) / 2) = 1 / (2 * b) -/ norm_num [Real.rpow_neg_one]
lemma γ_r (f : ℝ → ℝ) (n b) (h : ∀ r > 0, r^2 * Real.exp (-(1/2) * r^2) * f r = r^n * Real.exp (-b*r^2)) : ∫ x, f ‖x‖ ∂γ = κ * gm n b := by
  rw [γ_int, radial fun r => Real.exp (-1*r^2/2) • f r, gm, ← integral_smul, ← integral_const_mul]
  --> ⊢ ∫ (a : ℝ) in Ioi 0, (√(2 * Real.pi) ^ 3)⁻¹ • (wt a * Real.exp (-1 * a ^ 2 / 2) • f a) = ∫ (a : ℝ) in Ioi 0, κ * (a ^ n * Real.exp (-b * a ^ 2))
  refine setIntegral_congr_fun measurableSet_Ioi fun r k => ?_
  --> r : ℝ;  k : r ∈ Ioi 0
  --> ⊢ (√(2 * Real.pi) ^ 3)⁻¹ • (wt r * Real.exp (-1 * r ^ 2 / 2) • f r) = κ * (r ^ n * Real.exp (-b * r ^ 2))
  simp only [← h r k, smul_eq_mul, wt, κe]
  --> ⊢ (√(2 * Real.pi) ^ 3)⁻¹ * (4 * Real.pi * r ^ 2 * (Real.exp (-1 * r ^ 2 / 2) * f r)) = 2 / √(2 * Real.pi) * (r ^ 2 * Real.exp (-(1 / 2) * r ^ 2) * f r)
  rw [pow_succ, Real.sq_sqrt (by positivity), show -1*r^2/2 = -(1/2)*r^2 by ring]; field_simp; /-> ⊢ 4 * r ^ 2 * f r = 2 ^ 2 * r ^ 2 * f r -/ ring
lemma γ_c {s : ℝ} (h : 0 ≤ s) : HI γ (fun x => ‖x‖⁻¹ * Real.exp (-s*‖x‖^2/2)) (κ/(1+s)) := by
  have := κ0
  --> this : 0 < κ
  refine .ne ?_ (by positivity)
  --> ⊢ ∫ (x : V), ‖x‖⁻¹ * Real.exp (-s * ‖x‖ ^ 2 / 2) ∂γ = κ / (1 + s)
  rw [γ_r (fun r => r⁻¹ * Real.exp (-s*r^2/2)) 1 ((1+s)/2), gm_1 (by positivity)]; /-> ⊢ κ * (1 / (2 * ((1 + s) / 2))) = κ / (1 + s) -/ field_simp
  --> ⊢ ∀ r > 0, r ^ 2 * Real.exp (-(1 / 2) * r ^ 2) * (r⁻¹ * Real.exp (-s * r ^ 2 / 2)) = r ^ 1 * Real.exp (-((1 + s) / 2) * r ^ 2)
  intro r k; rw [show -((1+s)/2)*r^2 = -(1/2)*r^2 + -s*r^2/2 by ring, Real.exp_add]; /-> r : ℝ;  k : r > 0  ⊢ … = r ^ 1 * (Real.exp (-(1 / 2) * r ^ 2) * Real.exp (-s * r ^ 2 / 2)) -/ field_simp
lemma γ_m : HI γ (fun x => ‖x‖⁻¹) κ ∧ HI γ (fun x => ‖x‖^1) (2*κ) ∧ HI γ (fun x => ‖x‖^2) 3 ∧ HI γ (fun x => ‖x‖^4) 15 := by
  have := κ0
  --> this : 0 < κ
  have e (n : ℕ) : ∫ x, ‖x‖^n ∂γ = _ := γ_r (·^n) (n+2) (1/2) fun r _ => by ring
  --> e : ∀ (n : ℕ), ∫ (x : V), ‖x‖ ^ n ∂γ = κ * gm (n + 2) (1 / 2)
  have z := e 0; simp only [pow_zero, γ_0.e] at z
  --> z : 1 = κ * gm (0 + 2) (1 / 2)
  refine ⟨by simpa using γ_c le_rfl, .ne ?_ (by positivity), .ne ?_ (by simp), .ne ?_ (by simp)⟩ <;> rw [e, gm_s]
  --> ⊢ κ * ((↑1 + 1) * gm 1 (1 / 2)) = 2 * κ
  · rw [gm_1 (by simp)]; push_cast; /-> ⊢ κ * ((1 + 1) * (1 / (2 * (1 / 2)))) = 2 * κ -/ ring
  --> ⊢ κ * ((↑2 + 1) * gm 2 (1 / 2)) = 3
  · push_cast; /-> ⊢ κ * ((2 + 1) * gm 2 (1 / 2)) = 3 -/ linarith
  --> ⊢ κ * ((↑4 + 1) * gm 4 (1 / 2)) = 15
  · rw [gm_s 2]; push_cast; /-> ⊢ κ * ((4 + 1) * ((2 + 1) * gm 2 (1 / 2))) = 15 -/ linarith
lemma γ_sq (z : V) (c : ℝ) : HI γ (fun x => ‖z + c • x‖^2) (‖z‖^2 + 3*c^2) := by
  have : HI γ (fun x => ⟪z, x⟫) 0 := by
    refine ⟨Integrable.const_inner z (γ_m.2.1.i.mono' (by fun_prop) (by simp)), ?_⟩
    --> ⊢ ∫ (x : V), ⟪z, x⟫ ∂γ = 0
    have := integral_neg_eq_self (fun x : V => Real.exp (-1*‖x‖^2/2) • ⟪z, x⟫) volume
    --> this : ∫ (x : V), Real.exp (-1 * ‖-x‖ ^ 2 / 2) • ⟪z, -x⟫ = ∫ (x : V), Real.exp (-1 * ‖x‖ ^ 2 / 2) • ⟪z, x⟫
    simp only [norm_neg, inner_neg_right, smul_neg, integral_neg] at this
    --> this : -∫ (a : V), Real.exp (-1 * ‖a‖ ^ 2 / 2) • ⟪z, a⟫ = ∫ (x : V), Real.exp (-1 * ‖x‖ ^ 2 / 2) • ⟪z, x⟫
    rw [γ_int, CharZero.neg_eq_self_iff.1 this, smul_zero]
  refine (((γ_0.cm (‖z‖^2)).add (this.cm (2*c))).add (γ_m.2.2.1.cm (c^2))).cg (fun x => ?_) (by ring)
  --> x : V  ⊢ ‖z‖ ^ 2 * 1 + 2 * c * ⟪z, x⟫ + c ^ 2 * ‖x‖ ^ 2 = ‖z + c • x‖ ^ 2
  simp only [norm_add_sq_real, real_inner_smul_right, norm_smul, mul_pow, Real.norm_eq_abs, sq_abs]; /-> ⊢ ‖z‖ ^ 2 * 1 + 2 * c * ⟪z, x⟫ + c ^ 2 * ‖x‖ ^ 2 = ‖z‖ ^ 2 + 2 * (c * ⟪z, x⟫) + c ^ 2 * ‖x‖ ^ 2 -/ ring
lemma asq_i {r c : ℝ} (h : r^2 + c^2 = 1) : HI (volume.restrict (Ioi 0)) (fun p : ℝ => (√(1+p^2*c^2))⁻¹ / (1+p^2)) (asq r) := by
  obtain ⟨G, Gc, G0, G1, Gd⟩ : ∃ G : ℝ → ℝ, Continuous G ∧ G 0 = 0 ∧ G 1 = asq r ∧ ∀ y, 0 < 1-(r*y)^2 → HasDerivAt G (1/√(1-(r*y)^2)) y := by
    by_cases z : r = 0
    --> z : r = 0
    · exact ⟨id, continuous_id, rfl, by simp [asq, z], fun y _ => by simpa [z] using hasDerivAt_id y⟩
    --> z : ¬r = 0
    refine ⟨fun y => Real.arcsin (r*y) / r, by fun_prop, by simp, by simp [asq, z], fun y k => ?_⟩
    --> y : ℝ;  k : 0 < 1 - (r * y) ^ 2
    --> ⊢ HasDerivAt (fun y => Real.arcsin (r * y) / r) (1 / √(1 - (r * y) ^ 2)) y
    exact (((Real.hasDerivAt_arcsin (x := r*y) (fun e => by simp [e] at k) (fun e => by simp [e] at k)).comp y ((hasDerivAt_id' y).const_mul r)).div_const r).congr_deriv (by field_simp)
  have D (p : ℝ) (_ : p ∈ Ici 0) : HasDerivAt (fun p => G (Real.sin (Real.arctan p))) ((√(1+p^2*c^2))⁻¹ / (1+p^2)) p := by
    have e : 1-(r*Real.sin (Real.arctan p))^2 = (1+p^2*c^2)/(1+p^2) := by
      rw [Real.sin_arctan, mul_pow, div_pow, Real.sq_sqrt (by positivity)]; field_simp; /-> ⊢ 1 + p ^ 2 - r ^ 2 * p ^ 2 = 1 + p ^ 2 * c ^ 2 -/ linear_combination -p^2*h
    refine ((Gd _ (by rw [e]; positivity)).comp p (Real.hasDerivAt_arctan p).sin).congr_deriv ?_
    --> ⊢ 1 / √(1 - (r * Real.sin (Real.arctan p)) ^ 2) * (Real.cos (Real.arctan p) * (1 / (1 + p ^ 2))) = (√(1 + p ^ 2 * c ^ 2))⁻¹ / (1 + p ^ 2)
    rw [e, Real.cos_arctan, Real.sqrt_div (by positivity)]; /-> ⊢ 1 / (√(1 + p ^ 2 * c ^ 2) / √(1 + p ^ 2)) * (1 / √(1 + p ^ 2) * (1 / (1 + p ^ 2))) = … -/ field_simp
  have T : Tendsto (fun p => G (Real.sin (Real.arctan p))) atTop _ := ((Gc.comp Real.continuous_sin).tendsto _).comp (Real.tendsto_arctan_atTop.mono_right nhdsWithin_le_nhds)
  --> T : Tendsto (fun p => G (Real.sin (Real.arctan p))) atTop (𝓝 ((G ∘ Real.sin) (Real.pi / 2)))
  exact ⟨integrableOn_Ioi_deriv_of_nonneg' D (fun _ _ => by positivity) T, by rw [integral_Ioi_of_hasDerivAt_of_nonneg' D (fun _ _ => by positivity) T]; /-> ⊢ (G ∘ Real.sin) (Real.pi / 2) - G (Real.sin (Real.arctan 0)) = asq r -/ simp [G0, G1]⟩
lemma γ_cc {r c : ℝ} (h : r^2 + c^2 = 1) : HI (γ.prod γ) (fun x => ‖x.1‖⁻¹ * ‖r • x.1 + c • x.2‖⁻¹) (κ^2 * asq r) := by
  have : HI ((volume.restrict (Ioi (0:ℝ))).prod (γ.prod γ)) (fun x => ‖x.2.1‖⁻¹ * Real.exp (-x.1^2 * ‖r • x.2.1 + c • x.2.2‖^2/2)) (κ * asq r) := by
    refine .prod (by fun_prop) (fun _ => by positivity) (fun p => ?_) ((asq_i h).cm κ)
    --> p : ℝ
    --> ⊢ HI (γ.prod γ) (fun y => ‖(p, y).2.1‖⁻¹ * Real.exp (-(p, y).1 ^ 2 * ‖r • (p, y).2.1 + c • (p, y).2.2‖ ^ 2 / 2)) (κ * ((√(1 + p ^ 2 * c ^ 2))⁻¹ / (1 + p ^ 2)))
    refine .prod (by fun_prop) (fun _ => by positivity) (fun x => (γ_e (sq_nonneg p) (r • x) c).cm ‖x‖⁻¹) (((γ_c (s := p^2/(1+p^2*c^2)*r^2) (by positivity)).cm ((√(1+p^2*c^2))⁻¹^3)).cg (fun x => ?_) ?_)
    --> x : V
    --> ⊢ (√(1 + p ^ 2 * c ^ 2))⁻¹ ^ 3 * (‖x‖⁻¹ * Real.exp (-(p ^ 2 / (1 + p ^ 2 * c ^ 2) * r ^ 2) * ‖x‖ ^ 2 / 2)) = ‖x‖⁻¹ * ((√(1 + p ^ 2 * c ^ 2))⁻¹ ^ 3 * Real.exp (-(p ^ 2 / (1 + p ^ 2 * c ^ 2)) * ‖r • x‖ ^ 2 / 2))
    · simp only [norm_smul, mul_pow, Real.norm_eq_abs, sq_abs]; /-> ⊢ … = ‖x‖⁻¹ * ((√(1 + p ^ 2 * c ^ 2))⁻¹ ^ 3 * Real.exp (-(p ^ 2 / (1 + p ^ 2 * c ^ 2)) * (r ^ 2 * ‖x‖ ^ 2) / 2)) -/ ring_nf
    --> ⊢ (√(1 + p ^ 2 * c ^ 2))⁻¹ ^ 3 * (κ / (1 + p ^ 2 / (1 + p ^ 2 * c ^ 2) * r ^ 2)) = κ * …
    · rw [show 1+p^2/(1+p^2*c^2)*r^2 = (1+p^2)/(1+p^2*c^2) by field_simp; linear_combination p^2*h, pow_succ _ 2, inv_pow, Real.sq_sqrt (by positivity)]; /-> ⊢ (1 + p ^ 2 * c ^ 2)⁻¹ * (√(1 + p ^ 2 * c ^ 2))⁻¹ * (κ / ((1 + p ^ 2) / (1 + p ^ 2 * c ^ 2))) = … -/ field_simp
  refine ((HI.mk this.i.integral_prod_right ((integral_prod_symm _ this.i).symm.trans this.e)).cm κ).cg (fun x => ?_) (by ring)
  --> x : V × V
  --> ⊢ κ * ∫ (x_1 : ℝ) in Ioi 0, ‖(x_1, x).2.1‖⁻¹ * Real.exp (-(x_1, x).1 ^ 2 * ‖r • (x_1, x).2.1 + c • (x_1, x).2.2‖ ^ 2 / 2) = ‖x.1‖⁻¹ * ‖r • x.1 + c • x.2‖⁻¹
  dsimp only
  --> ⊢ κ * ∫ (x_1 : ℝ) in Ioi 0, ‖x.1‖⁻¹ * Real.exp (-x_1 ^ 2 * ‖r • x.1 + c • x.2‖ ^ 2 / 2) = ‖x.1‖⁻¹ * ‖r • x.1 + c • x.2‖⁻¹
  have n := norm_nonneg (r • x.1 + c • x.2)
  --> n : 0 ≤ ‖r • x.1 + c • x.2‖
  generalize ‖r • x.1 + c • x.2‖ = w at n
  --> w : ℝ;  n : 0 ≤ w
  --> ⊢ κ * ∫ (x_1 : ℝ) in Ioi 0, ‖x.1‖⁻¹ * Real.exp (-x_1 ^ 2 * w ^ 2 / 2) = ‖x.1‖⁻¹ * w⁻¹
  simp only [show ∀ p : ℝ, -p^2*w^2/2 = -(w^2/2)*p^2 from fun p => by ring]
  --> ⊢ κ * ∫ (x_1 : ℝ) in Ioi 0, ‖x.1‖⁻¹ * Real.exp (-(w ^ 2 / 2) * x_1 ^ 2) = ‖x.1‖⁻¹ * w⁻¹
  rw [integral_const_mul, integral_gaussian_Ioi, show Real.pi/(w^2/2) = 2*Real.pi/w^2 by ring, Real.sqrt_div (by positivity), Real.sqrt_sq n, κe]; /-> ⊢ 2 / √(2 * Real.pi) * (‖x.1‖⁻¹ * (√(2 * Real.pi) / w / 2)) = ‖x.1‖⁻¹ * w⁻¹ -/ field_simp
def CF {α : Type*} [MeasurableSpace α] (m : Measure α) (U W : α → V) (s t c : ℝ) : Prop := Measurable U ∧ Measurable W ∧ ∀ a b, ∫ x, ei (⟪a, U x⟫ + ⟪b, W x⟫) ∂m = Real.exp (-(s*‖a‖^2 + t*‖b‖^2 + 2*c*⟪a, b⟫)/2)
section
variable {α β : Type*} [MeasurableSpace α] [MeasurableSpace β] {m : Measure α} {n : Measure β} {U W : α → V} {U' W' : β → V} {s t c : ℝ}
lemma CF.one (h : CF m U W s t c) : HI m (fun _ => 1) 1 := .ne (by simpa using h.2.2 0 0) one_ne_zero
lemma CF.fin (h : CF m U W s t c) : IsFiniteMeasure m := (integrable_const_iff_isFiniteMeasure one_ne_zero).1 h.one.i
lemma CF.symm (h : CF m U W s t c) : CF m W U t s c := ⟨h.2.1, h.1, fun a b => by simpa only [add_comm, real_inner_comm a b] using h.2.2 b a⟩
lemma CF.tr (h : CF m U W s t c) (k : CF n U' W' s t c) (f : V × V → ℝ) (mf : Measurable f) {v} (H : HI n (fun x => f (U' x, W' x)) v) : HI m (fun x => f (U x, W x)) v := by
  have := h.fin; have := k.fin
  --> this✝ : IsFiniteMeasure m;  this : IsFiniteMeasure n
  have a := h.1.prodMk h.2.1; have b := k.1.prodMk k.2.1
  --> a : Measurable fun a => (U a, W a);  b : Measurable fun a => (U' a, W' a)
  rw [← HI.map a mf]; rw [← HI.map b mf] at H
  --> H : HI (Measure.map (fun a => (U' a, W' a)) n) f v  ⊢ HI (Measure.map (fun a => (U a, W a)) m) f v
  convert H using 1
  --> ⊢ Measure.map (fun a => (U a, W a)) m = Measure.map (fun a => (U' a, W' a)) n
  refine Measure.ext_of_charFunDual (funext fun L => ?_)
  --> L : StrongDual ℝ (V × V)
  --> ⊢ charFunDual (Measure.map (fun a => (U a, W a)) m) L = charFunDual (Measure.map (fun a => (U' a, W' a)) n) L
  have e (x y : V) : Complex.exp (L (x, y) * Complex.I) = ei (⟪vec (L.comp (.inl ℝ V V)), x⟫ + ⟪vec (L.comp (.inr ℝ V V)), y⟫) := by
    rw [vec_inner, vec_inner, ei, mul_comm]; congr 3; /-> ⊢ L (x, y) = (L ∘SL ContinuousLinearMap.inl ℝ V V) x + (L ∘SL ContinuousLinearMap.inr ℝ V V) y -/ simp [← map_add]
  rw [charFunDual_apply, charFunDual_apply, integral_map a.aemeasurable (by fun_prop), integral_map b.aemeasurable (by fun_prop)]
  --> ⊢ ∫ (x : α), Complex.exp (↑(L (U x, W x)) * Complex.I) ∂m = ∫ (x : β), Complex.exp (↑(L (U' x, W' x)) * Complex.I) ∂n
  simp only [e, h.2.2, k.2.2]
lemma CF.std {r c : ℝ} (h : r^2 + c^2 = 1) (s t : ℝ) : CF (γ.prod γ) (fun x => s • x.1) (fun x => t • (r • x.1 + c • x.2)) (s^2) (t^2) (r*s*t) := by
  refine ⟨by fun_prop, by fun_prop, fun a b => ?_⟩
  --> a b : V
  --> ⊢ ∫ (x : V × V), ei (⟪a, (fun x => s • x.1) x⟫ + ⟪b, (fun x => t • (r • x.1 + c • x.2)) x⟫) ∂γ.prod γ = ↑(Real.exp (-(s ^ 2 * ‖a‖ ^ 2 + t ^ 2 * ‖b‖ ^ 2 + 2 * (r * s * t) * ⟪a, b⟫) / 2))
  have := integral_prod_mul (μ := γ) (ν := γ) (fun x => ei ⟪s • a + (t*r) • b, x⟫) fun x => ei ⟪(t*c) • b, x⟫
  --> this : ∫ (z : V × V), ei ⟪s • a + (t * r) • b, z.1⟫ * ei ⟪(t * c) • b, z.2⟫ ∂γ.prod γ = (∫ (x : V), ei ⟪s • a + (t * r) • b, x⟫ ∂γ) * ∫ (y : V), ei ⟪(t * c) • b, y⟫ ∂γ
  rw [γ_ch, γ_ch, ← Complex.ofReal_mul, ← Real.exp_add] at this
  --> this : … = ↑(Real.exp (-‖s • a + (t * r) • b‖ ^ 2 / 2 + -‖(t * c) • b‖ ^ 2 / 2))
  refine Eq.trans (congrArg _ (funext fun x => ?_)) (this.trans (congrArg _ (congrArg _ (Eq.symm ?_))))
  --> x : V × V  ⊢ … = ei ⟪s • a + (t * r) • b, x.1⟫ * ei ⟪(t * c) • b, x.2⟫
  · rw [← ei_add]; simp only [inner_add_left, inner_add_right, real_inner_smul_left, real_inner_smul_right]; /-> ⊢ ei (s * ⟪a, x.1⟫ + t * (r * ⟪b, x.1⟫ + c * ⟪b, x.2⟫)) = ei (s * ⟪a, x.1⟫ + t * r * ⟪b, x.1⟫ + t * c * ⟪b, x.2⟫) -/ ring_nf
  --> ⊢ … / 2 = -‖s • a + (t * r) • b‖ ^ 2 / 2 + -‖(t * c) • b‖ ^ 2 / 2
  · simp only [norm_add_sq_real, real_inner_smul_left, real_inner_smul_right, norm_smul, mul_pow, Real.norm_eq_abs, sq_abs]; /-> ⊢ … = -(s ^ 2 * ‖a‖ ^ 2 + 2 * (t * r * (s * ⟪a, b⟫)) + t ^ 2 * r ^ 2 * ‖b‖ ^ 2) / 2 + -(t ^ 2 * c ^ 2 * ‖b‖ ^ 2) / 2 -/ linear_combination t^2*‖b‖^2/2*h
lemma CF.par (h : CF m U W s t c) : ∃ a b r d : ℝ, 0 ≤ a ∧ 0 ≤ b ∧ r^2+d^2 = 1 ∧ s = a^2 ∧ t = b^2 ∧ c = r*a*b := by
  have P (x y : ℝ) : 0 ≤ s*x^2+t*y^2+2*c*x*y := by
    have := norm_integral_le_integral_norm (μ := m) fun z => ei (⟪x • ee 0, U z⟫ + ⟪y • ee 0, W z⟫)
    --> this : ‖∫ (a : α), ei (⟪x • ee 0, U a⟫ + ⟪y • ee 0, W a⟫) ∂m‖ ≤ ∫ (a : α), ‖ei (⟪x • ee 0, U a⟫ + ⟪y • ee 0, W a⟫)‖ ∂m
    simp only [h.2.2, ei_n, h.one.e, Complex.norm_real, Real.norm_eq_abs, Real.abs_exp, Real.exp_le_one_iff] at this
    --> this : -(s * ‖x • ee 0‖ ^ 2 + t * ‖y • ee 0‖ ^ 2 + 2 * c * ⟪x • ee 0, y • ee 0⟫) / 2 ≤ 0
    simp [norm_smul, ee, real_inner_smul_left, real_inner_smul_right] at this; /-> this : (-(2 * c * (y * x)) + (-(t * y ^ 2) + -(s * x ^ 2))) / 2 ≤ 0 -/ linarith
  obtain ⟨a, a0, rfl⟩ : ∃ a, 0 ≤ a ∧ a^2 = s := ⟨√s, by positivity, Real.sq_sqrt (by simpa using P 1 0)⟩
  --> ⊢ ∃ a_1 b r d, 0 ≤ a_1 ∧ 0 ≤ b ∧ r ^ 2 + d ^ 2 = 1 ∧ a ^ 2 = a_1 ^ 2 ∧ t = b ^ 2 ∧ c = r * a_1 * b
  obtain ⟨b, b0, rfl⟩ : ∃ a, 0 ≤ a ∧ a^2 = t := ⟨√t, by positivity, Real.sq_sqrt (by simpa using P 0 1)⟩
  --> ⊢ ∃ a_1 b_1 r d, 0 ≤ a_1 ∧ 0 ≤ b_1 ∧ r ^ 2 + d ^ 2 = 1 ∧ a ^ 2 = a_1 ^ 2 ∧ b ^ 2 = b_1 ^ 2 ∧ c = r * a_1 * b_1
  have d : c^2 ≤ (a*b)^2 := by
    have := discrim_le_zero (a := a^2) (b := 2*c) (c := b^2) fun x => by linear_combination P x 1
    --> this : discrim (a ^ 2) (2 * c) (b ^ 2) ≤ 0
    unfold discrim at this; /-> this : (2 * c) ^ 2 - 4 * a ^ 2 * b ^ 2 ≤ 0 -/ linear_combination this/4
  refine ⟨a, b, c/(a*b), √(1-(c/(a*b))^2), a0, b0, ?_, rfl, rfl, ?_⟩
  --> ⊢ (c / (a * b)) ^ 2 + √(1 - (c / (a * b)) ^ 2) ^ 2 = 1
  · rw [Real.sq_sqrt (by rw [sub_nonneg, div_pow]; exact div_le_one_of_le₀ d (sq_nonneg _))]; /-> ⊢ (c / (a * b)) ^ 2 + (1 - (c / (a * b)) ^ 2) = 1 -/ ring
  --> ⊢ c = c / (a * b) * a * b
  · rw [mul_assoc, div_mul_cancel_of_imp fun z => by simpa [z] using d]
def kq (k q : ℝ) (x : V) : ℝ := k * ‖x‖^2 + q * ‖x‖⁻¹
def crs (v u w z r : ℝ) : ℝ := r*r*((6*v-u)*w - v*z) + u*z*(asq r - 1)
lemma CF.m1 (h : CF m U W s t c) (k q) : HI m (fun x => kq k q (U x)) (3*(k*s) + q*κ*(1/√s)) := by
  obtain ⟨a, b, r, d, a0, b0, e, rfl, rfl, rfl⟩ := h.par
  --> a b r d : ℝ;  a0 : 0 ≤ a;  b0 : 0 ≤ b;  e : r ^ 2 + d ^ 2 = 1
  --> h : CF m U W (a ^ 2) (b ^ 2) (r * a * b)
  --> ⊢ HI m (fun x => kq k q (U x)) (3 * (k * a ^ 2) + q * κ * (1 / √(a ^ 2)))
  refine h.tr (.std e a b) (fun x => kq k q x.1) (by unfold kq; fun_prop) ?_
  --> ⊢ HI (γ.prod γ) (fun x => kq k q (a • x.1, b • (r • x.1 + d • x.2)).1) …
  have := (γ_m.2.2.1.cm (k*a^2)).add (γ_m.1.cm (q/a))
  --> this : HI γ (fun x => k * a ^ 2 * ‖x‖ ^ 2 + q / a * ‖x‖⁻¹) (k * a ^ 2 * 3 + q / a * κ)
  refine (HI.mk (this.i.mul_prod γ_0.i) (integral_prod_mul (fun x : V => k*a^2*‖x‖^2+q/a*‖x‖⁻¹) fun _ : V => (1:ℝ))).cg (fun x => ?_) ?_
  --> x : V × V
  --> ⊢ (k * a ^ 2 * ‖x.1‖ ^ 2 + q / a * ‖x.1‖⁻¹) * 1 = kq k q (a • x.1, b • (r • x.1 + d • x.2)).1
  · simp only [kq, norm_smul, Real.norm_of_nonneg a0]; /-> ⊢ (k * a ^ 2 * ‖x.1‖ ^ 2 + q / a * ‖x.1‖⁻¹) * 1 = k * (a * ‖x.1‖) ^ 2 + q * (a * ‖x.1‖)⁻¹ -/ ring
  --> ⊢ (∫ (x : V), k * a ^ 2 * ‖x‖ ^ 2 + q / a * ‖x‖⁻¹ ∂γ) * ∫ (y : V), 1 ∂γ = 3 * (k * a ^ 2) + q * κ * (1 / √(a ^ 2))
  · rw [this.e, γ_0.e, Real.sqrt_sq a0]; /-> ⊢ (k * a ^ 2 * 3 + q / a * κ) * 1 = 3 * (k * a ^ 2) + q * κ * (1 / a) -/ ring
lemma CF.m2 (h : CF m U W s t c) (k q l p ρ : ℝ) (hr : 0 < s → 0 < t → ρ = c / √s / √t) : HI m (fun x => kq k q (U x) * kq l p (W x)) ((3*(k*s) + q*κ*(1/√s)) * (3*(l*t) + p*κ*(1/√t)) + crs (k*s) (q*κ*(1/√s)) (l*t) (p*κ*(1/√t)) ρ) := by
  obtain ⟨a, b, r, d, a0, b0, e, rfl, rfl, rfl⟩ := h.par
  --> a b r d : ℝ;  a0 : 0 ≤ a;  b0 : 0 ≤ b;  e : r ^ 2 + d ^ 2 = 1
  --> h : CF m U W (a ^ 2) (b ^ 2) (r * a * b)
  --> hr : 0 < a ^ 2 → 0 < b ^ 2 → ρ = r * a * b / √(a ^ 2) / √(b ^ 2)
  --> ⊢ HI m … ((3 * (k * a ^ 2) + q * κ * (1 / √(a ^ 2))) * (3 * (l * b ^ 2) + p * κ * (1 / √(b ^ 2))) + crs (k * a ^ 2) (q * κ * (1 / √(a ^ 2))) (l * b ^ 2) (p * κ * (1 / √(b ^ 2))) ρ)
  refine h.tr (.std e a b) (fun x => kq k q x.1 * kq l p x.2) (by unfold kq; fun_prop) ?_
  --> ⊢ HI (γ.prod γ) (fun x => kq k q (a • x.1, b • (r • x.1 + d • x.2)).1 * kq l p (a • x.1, b • (r • x.1 + d • x.2)).2) …
  obtain ⟨g0, g1, g2, g4⟩ := γ_m
  --> g0 : HI γ (fun x => ‖x‖⁻¹) κ;  g1 : HI γ (fun x => ‖x‖ ^ 1) (2 * κ);  g2 : HI γ (fun x => ‖x‖ ^ 2) 3
  --> g4 : HI γ (fun x => ‖x‖ ^ 4) 15
  have A : HI (γ.prod γ) (fun x => ‖x.1‖^2 * ‖r • x.1 + d • x.2‖^2) (9+6*r^2) :=
    .prod (by fun_prop) (fun _ => by positivity) (fun x => (γ_sq (r • x) d).cm (‖x‖^2)) (((g4.cm (r^2)).add (g2.cm (3*d^2))).cg (fun x => by simp [norm_smul, mul_pow]; ring) (by linarith))
  have B : HI (γ.prod γ) (fun x => ‖x.1‖⁻¹ * ‖r • x.1 + d • x.2‖^2) (κ*(3-r^2)) :=
    .prod (by fun_prop) (fun _ => by positivity) (fun x => (γ_sq (r • x) d).cm ‖x‖⁻¹) (((g1.cm (r^2)).add (g0.cm (3*d^2))).cg (fun x => by simp [norm_smul, mul_pow]; by_cases z : ‖x‖ = 0; simp [z]; field_simp) (by linear_combination 3*κ*e))
  have C := (CF.std e 1 1).symm.tr (.std e 1 1) (fun x => ‖x.1‖⁻¹ * ‖x.2‖^2) (by fun_prop) (v := κ*(3-r^2)) (by simpa only [one_smul] using B)
  --> C : HI (γ.prod γ) (fun x => ‖(1 • (r • x.1 + d • x.2), 1 • x.1).1‖⁻¹ * ‖(1 • (r • x.1 + d • x.2), 1 • x.1).2‖ ^ 2) (κ * (3 - r ^ 2))
  refine ((((A.cm (k*a^2*l*b^2)).add (B.cm (q/a*l*b^2))).add (C.cm (k*a^2*p/b))).add ((γ_cc e).cm (q/a*p/b))).cg (fun x => ?_) ?_
  --> x : V × V
  --> ⊢ k * a ^ 2 * l * b ^ 2 * (‖x.1‖ ^ 2 * ‖r • x.1 + d • x.2‖ ^ 2) + q / a * l * b ^ 2 * (‖x.1‖⁻¹ * ‖r • x.1 + d • x.2‖ ^ 2) + k * a ^ 2 * p / b * (‖(1 • (r • x.1 + d • x.2), 1 • x.1).1‖⁻¹ * ‖(1 • (r • x.1 + d • x.2), 1 • x.1).2‖ ^ 2) + q / a * p / b * (‖x.1‖⁻¹ * ‖r • x.1 + d • x.2‖⁻¹) = …
  · simp only [kq, one_smul, norm_smul, Real.norm_of_nonneg a0, Real.norm_of_nonneg b0]; /-> ⊢ … + k * a ^ 2 * p / b * (‖r • x.1 + d • x.2‖⁻¹ * ‖x.1‖ ^ 2) + … = (k * (a * ‖x.1‖) ^ 2 + q * (a * ‖x.1‖)⁻¹) * (l * (b * ‖r • x.1 + d • x.2‖) ^ 2 + p * (b * ‖r • x.1 + d • x.2‖)⁻¹) -/ ring
  --> ⊢ k * a ^ 2 * l * b ^ 2 * (9 + 6 * r ^ 2) + q / a * l * b ^ 2 * (κ * (3 - r ^ 2)) + k * a ^ 2 * p / b * (κ * (3 - r ^ 2)) + q / a * p / b * (κ ^ 2 * asq r) = … + …
  simp only [Real.sqrt_sq a0, Real.sqrt_sq b0, crs] at hr ⊢
  --> hr : 0 < a ^ 2 → 0 < b ^ 2 → ρ = r * a * b / a / b
  --> ⊢ … = (3 * (k * a ^ 2) + q * κ * (1 / a)) * (3 * (l * b ^ 2) + p * κ * (1 / b)) + (ρ * ρ * ((6 * (k * a ^ 2) - q * κ * (1 / a)) * (l * b ^ 2) - k * a ^ 2 * (p * κ * (1 / b))) + q * κ * (1 / a) * (p * κ * (1 / b)) * (asq ρ - 1))
  rcases a0.eq_or_lt with rfl | a0; simp
  --> a0 : 0 < a
  rcases b0.eq_or_lt with rfl | b0; simp
  --> b0 : 0 < b
  rw [show ρ = r by rw [hr (by positivity) (by positivity)]; field_simp]; /-> ⊢ … = … + (r * r * … + q * κ * (1 / a) * (p * κ * (1 / b)) * (asq r - 1)) -/ ring
end

end Sol
end
set_option maxHeartbeats 1000000
noncomputable section
namespace Sol
open MeasureTheory Set Filter Topology Numerics
open scoped RealInnerProductSpace
open Matrix
abbrev X := EuclideanSpace ℝ (Fin 3 × Fin 3)
abbrev M3 := Matrix (Fin 3) (Fin 3) ℝ
def act (A : M3) : X →L[ℝ] X := LinearMap.toContinuousLinearMap (Matrix.toEuclideanLin (kroneckerMap (· * ·) A (1 : M3)))
lemma act_ap (A x p k) : act A x (p, k) = ∑ q, A p q * x (q, k) := by
  simp [act, toEuclideanLin_apply, mulVec, dotProduct, Fintype.sum_prod_type, Matrix.one_apply]
def Lw (w : Fin 3 → ℝ) : X →L[ℝ] V := LinearMap.toContinuousLinearMap ⟨⟨fun x => WithLp.toLp 2 fun k => ∑ p, w p * x (p, k), fun x y => by ext; simp [Fin.sum_univ_three]; ring⟩, fun c x => by ext; simp [Fin.sum_univ_three]; /-> i✝ : Fin 3  ⊢ w 0 * (c * x.ofLp (0, i✝)) + w 1 * (c * x.ofLp (1, i✝)) + w 2 * (c * x.ofLp (2, i✝)) = c * (w 0 * x.ofLp (0, i✝) + w 1 * x.ofLp (1, i✝) + w 2 * x.ofLp (2, i✝)) -/ ring⟩
def Dw (w : Fin 3 → ℝ) : V →L[ℝ] X := LinearMap.toContinuousLinearMap ⟨⟨fun x => WithLp.toLp 2 fun i => w i.1 * x i.2, fun x y => by ext; simp; ring⟩, fun c x => by ext; simp; /-> i✝ : Fin 3 × Fin 3  ⊢ w i✝.1 * (c * x.ofLp i✝.2) = c * (w i✝.1 * x.ofLp i✝.2) -/ ring⟩
lemma Lw_ap (w x k) : Lw w x k = ∑ p, w p * x (p, k) := rfl
lemma Dw_ap (w x p k) : Dw w x (p, k) = w p * x k := rfl
lemma innerX (x y : X) : ⟪x, y⟫ = ∑ p, ∑ k, x (p, k) * y (p, k) := by simp [PiLp.inner_apply, Fintype.sum_prod_type, mul_comm]
macro "xs" : tactic => `(tactic| simp only [innerX, inner3, norm3, act_ap, Lw_ap, Dw_ap, Fin.sum_univ_three, Matrix.mul_apply, Matrix.mulVec, dotProduct, Matrix.transpose_apply, Matrix.add_apply, Matrix.smul_apply, PiLp.add_apply, PiLp.sub_apply, PiLp.smul_apply, smul_eq_mul])
lemma act_mul (A B x) : act A (act B x) = act (A*B) x := by ext ⟨p, k⟩; xs; /-> p k : Fin 3  ⊢ (long) -/ ring
@[simp] lemma act_one (x) : act 1 x = x := by ext ⟨p, k⟩; /-> p k : Fin 3  ⊢ ((act 1) x).ofLp (p, k) = x.ofLp (p, k) -/ simp [act_ap, Matrix.one_apply]
lemma act_add (A B x) : act (A+B) x = act A x + act B x := by ext ⟨p, k⟩; xs; /-> p k : Fin 3  ⊢ (A p 0 + B p 0) * x.ofLp (0, k) + (A p 1 + B p 1) * x.ofLp (1, k) + (A p 2 + B p 2) * x.ofLp (2, k) = A p 0 * x.ofLp (0, k) + A p 1 * x.ofLp (1, k) + A p 2 * x.ofLp (2, k) + (B p 0 * x.ofLp (0, k) + B p 1 * x.ofLp (1, k) + B p 2 * x.ofLp (2, k)) -/ ring
lemma act_smul (t : ℝ) (A x) : act (t • A) x = t • act A x := by ext ⟨p, k⟩; xs; /-> p k : Fin 3  ⊢ t * A p 0 * x.ofLp (0, k) + t * A p 1 * x.ofLp (1, k) + t * A p 2 * x.ofLp (2, k) = t * (A p 0 * x.ofLp (0, k) + A p 1 * x.ofLp (1, k) + A p 2 * x.ofLp (2, k)) -/ ring
lemma act_T (A x y) : ⟪act A x, y⟫ = ⟪x, act Aᵀ y⟫ := by xs; ring
lemma act_D (A w v) : act A (Dw w v) = Dw (A *ᵥ w) v := by ext ⟨p, k⟩; xs; /-> p k : Fin 3  ⊢ A p 0 * (w 0 * v.ofLp k) + A p 1 * (w 1 * v.ofLp k) + A p 2 * (w 2 * v.ofLp k) = (A p 0 * w 0 + A p 1 * w 1 + A p 2 * w 2) * v.ofLp k -/ ring
lemma Dw_L (w v x) : ⟪Dw w v, x⟫ = ⟪v, Lw w x⟫ := by xs; ring
lemma Lw_D (w z v) : Lw w (Dw z v) = (w ⬝ᵥ z) • v := by ext k; xs; /-> k : Fin 3  ⊢ w 0 * (z 0 * v.ofLp k) + w 1 * (z 1 * v.ofLp k) + w 2 * (z 2 * v.ofLp k) = (w 0 * z 0 + w 1 * z 1 + w 2 * z 2) * v.ofLp k -/ ring
lemma act_int {E : Type*} [NormedAddCommGroup E] [NormedSpace ℝ E] {A : M3} (h : A.det ≠ 0) (f : X → E) : ∫ x, f (act A x) = (|A.det|^3)⁻¹ • ∫ x, f x := by
  have d : LinearMap.det (act A : X →ₗ[ℝ] X) = A.det^3 := by
    simp [act, toEuclideanLin_eq_toLin_orthonormal, LinearMap.det_toLin, det_kronecker]
  have n := d ▸ pow_ne_zero 3 h
  --> n : LinearMap.det ↑(act A) ≠ 0
  have := ((act A).toContinuousLinearEquivOfDetNeZero n).toHomeomorph.measurableEmbedding.integral_map (μ := volume) f
  --> this : ∫ (y : X), f y ∂Measure.map (⇑((act A).toContinuousLinearEquivOfDetNeZero n).toHomeomorph) volume = ∫ (x : X), f (((act A).toContinuousLinearEquivOfDetNeZero n).toHomeomorph x)
  refine this.symm.trans ?_
  --> ⊢ ∫ (y : X), f y ∂Measure.map (⇑((act A).toContinuousLinearEquivOfDetNeZero n).toHomeomorph) volume = (|det A| ^ 3)⁻¹ • ∫ (x : X), f x
  erw [Measure.map_linearMap_addHaar_eq_smul_addHaar volume n]; /-> ⊢ ∫ (y : X), f y ∂ENNReal.ofReal |(LinearMap.det ↑(act A))⁻¹| • volume = (|det A| ^ 3)⁻¹ • ∫ (x : X), f x -/ simp [d]
def gA (A : M3) (x : X) : ℝ := Real.exp (-⟪x, act A x⟫/2)
lemma gA0 (A x) : 0 < gA A x := Real.exp_pos _
@[fun_prop] lemma gA_c (A) : Continuous (gA A) := by unfold gA; /-> ⊢ Continuous fun x => Real.exp (-⟪x, (act A) x⟫ / 2) -/ fun_prop
lemma gN0 : 0 < gNorm := by unfold gNorm; positivity
lemma psT {A : M3} (h : A.PosSemidef) : Aᵀ = A := by simpa using h.1.eq
open scoped MatrixOrder in
lemma msq {A : M3} (h : A.PosSemidef) : ∃ B : M3, Bᵀ = B ∧ B * B = A ∧ ∀ x, ⟪x, act A x⟫ = ‖act B x‖^2 := by
  have a := psT (CFC.sqrt_nonneg A).posSemidef
  --> a : (CFC.sqrt A)ᵀ = CFC.sqrt A
  have b := CFC.sqrt_mul_sqrt_self A h.nonneg
  --> b : CFC.sqrt A * CFC.sqrt A = A
  exact ⟨_, a, b, fun x => by rw [← real_inner_self_eq_norm_sq, act_T, a, act_mul, b]⟩
def gZ (A : M3) : ℝ := gNorm / √A.det^3
lemma gZ0 {A : M3} (h : A.PosDef) : 0 < gZ A := by have := gN0; have := h.det_pos; unfold gZ; /-> this✝ : 0 < gNorm;  this : 0 < det A  ⊢ 0 < gNorm / √(det A) ^ 3 -/ positivity
lemma gau1 {A : M3} (h : A.PosDef) (c : ℂ) (w : X) : ∫ x, gA A x * Complex.exp (c * ⟪w, x⟫) = gZ A * Complex.exp (c^2 * (⟪w, act A⁻¹ w⟫/2 : ℝ)) := by
  obtain ⟨B, t, rfl, q⟩ := msq h.posSemidef
  --> B : M3;  t : Bᵀ = B;  h : (B * B).PosDef;  q : ∀ (x : X), ⟪x, (act (B * B)) x⟫ = ‖(act B) x‖ ^ 2
  --> ⊢ ∫ (x : X), ↑(gA (B * B) x) * Complex.exp (c * ↑⟪w, x⟫) = ↑(gZ (B * B)) * Complex.exp (c ^ 2 * ↑(⟪w, (act (B * B)⁻¹) w⟫ / 2))
  have d : B.det ≠ 0 := by simpa using h.det_pos.ne'
  have := act_int d fun x => Real.exp (-1 * ‖x‖^2/2) * Complex.exp (c * ⟪act B⁻¹ w, x⟫)
  --> this : ∫ (x : X), ↑(Real.exp (-1 * ‖(act B) x‖ ^ 2 / 2)) * Complex.exp (c * ↑⟪(act B⁻¹) w, (act B) x⟫) = (|det B| ^ 3)⁻¹ • ∫ (x : X), ↑(Real.exp (-1 * ‖x‖ ^ 2 / 2)) * Complex.exp (c * ↑⟪(act B⁻¹) w, x⟫)
  rw [gau0 one_pos, ← real_inner_self_eq_norm_sq] at this
  --> this : … = (|det B| ^ 3)⁻¹ • (↑((√(2 * Real.pi) / √1) ^ Module.finrank ℝ X) * Complex.exp (c ^ 2 * ↑(⟪(act B⁻¹) w, (act B⁻¹) w⟫ / (2 * 1))))
  simp only [act_T, transpose_nonsing_inv, t, act_mul, nonsing_inv_mul B d.isUnit, act_one, neg_one_mul, ← q] at this
  --> this : ∫ (x : X), ↑(Real.exp (-⟪x, (act (B * B)) x⟫ / 2)) * Complex.exp (c * ↑⟪w, x⟫) = (|det B| ^ 3)⁻¹ • (… * Complex.exp (c ^ 2 * ↑(⟪w, (act (B⁻¹ * B⁻¹)) w⟫ / (2 * 1))))
  refine this.trans ?_
  --> ⊢ (|det B| ^ 3)⁻¹ • (↑((√(2 * Real.pi) / √1) ^ Module.finrank ℝ X) * Complex.exp (c ^ 2 * ↑(⟪w, (act (B⁻¹ * B⁻¹)) w⟫ / (2 * 1)))) = …
  simp [gZ, gNorm, Matrix.mul_inv_rev, Real.sqrt_mul_self_eq_abs]; /-> ⊢ (↑|det B| ^ 3)⁻¹ * ((↑√2 * ↑√Real.pi) ^ 9 * Complex.exp (c ^ 2 * (↑⟪w, (act (B⁻¹ * B⁻¹)) w⟫ / 2))) = (↑√2 * ↑√Real.pi) ^ 9 / ↑|det B| ^ 3 * Complex.exp (c ^ 2 * (↑⟪w, (act (B⁻¹ * B⁻¹)) w⟫ / 2)) -/ ring
lemma gA_rd {A : M3} (h : A.PosDef) : RD (gA A) := by
  obtain ⟨B, t, rfl, q⟩ := msq h.posSemidef
  --> B : M3;  t : Bᵀ = B;  h : (B * B).PosDef;  q : ∀ (x : X), ⟪x, (act (B * B)) x⟫ = ‖(act B) x‖ ^ 2
  --> ⊢ RD (gA (B * B))
  have d : B.det ≠ 0 := by simpa using h.det_pos.ne'
  obtain ⟨C, C0, b⟩ := (act B⁻¹).bound
  --> C : ℝ;  C0 : 0 < C;  b : ∀ (x : X), ‖(act B⁻¹) x‖ ≤ C * ‖x‖
  refine .gauss (by fun_prop) (c := 1/C^2/2) (by positivity) fun x => ?_
  --> x : X  ⊢ -⟪x, (act (B * B)) x⟫ / 2 ≤ -(1 / C ^ 2 / 2) * ‖x‖ ^ 2
  have := b (act B x)
  --> this : ‖(act B⁻¹) ((act B) x)‖ ≤ C * ‖(act B) x‖
  rw [act_mul, nonsing_inv_mul B d.isUnit, act_one, ← div_le_iff₀' C0] at this
  --> this : ‖x‖ / C ≤ ‖(act B) x‖
  rw [q]; /-> ⊢ -‖(act B) x‖ ^ 2 / 2 ≤ -(1 / C ^ 2 / 2) * ‖x‖ ^ 2 -/ linear_combination pow_le_pow_left₀ (by positivity) this 2 / 2
open scoped FourierTransform ComplexConjugate
def FT (f : X → ℂ) (k : X) : ℂ := ∫ x, f x * ei ⟪k, x⟫
structure L12 {E : Type*} [NormedAddCommGroup E] (f : X → E) : Prop where
  i : Integrable f
  l : MemLp f 2
lemma L12.ae {f : X → ℂ} (h : L12 f) : (𝓕 h.l.toLp : Lp ℂ 2 (volume : Measure X)) =ᵐ[volume] 𝓕 f := by
  have c : Continuous (𝓕 f) := VectorFourier.fourierIntegral_continuous Real.continuous_fourierChar continuous_inner h.i
  refine ae_eq_of_integral_contDiff_smul_eq ((Lp.memLp _).locallyIntegrable (by simp)) c.locallyIntegrable fun g d s => ?_
  --> g : X → ℝ;  d : ContDiff ℝ (↑⊤) g;  s : HasCompactSupport g
  --> ⊢ ∫ (x : X), g x • ↑↑(𝓕 (MemLp.toLp f ⋯)) x = ∫ (x : X), g x • 𝓕 f x
  let G : SchwartzMap X ℂ := (s.comp_left Complex.ofReal_zero).toSchwartzMap (Complex.ofRealCLM.contDiff.comp d)
  have := congrArg (· G) (Lp.fourier_toTemperedDistribution_eq h.l.toLp)
  --> this : (𝓕 (Lp.toTemperedDistribution (MemLp.toLp f ⋯))) G = (Lp.toTemperedDistribution (𝓕 (MemLp.toLp f ⋯))) G
  simp only [TemperedDistribution.fourier_apply, Lp.toTemperedDistribution_apply] at this
  --> this : ∫ (x : X), (𝓕 G) x • ↑↑(MemLp.toLp f ⋯) x = ∫ (x : X), G x • ↑↑(𝓕 (MemLp.toLp f ⋯)) x
  refine this.symm.trans ?_
  --> ⊢ ∫ (x : X), (𝓕 G) x • ↑↑(MemLp.toLp f ⋯) x = ∫ (x : X), g x • 𝓕 f x
  have e := VectorFourier.integral_fourierIntegral_smul_eq_flip (L := innerₗ X) (μ := volume) Real.continuous_fourierChar continuous_inner G.integrable h.i
  --> e : ∫ (ξ : X), VectorFourier.fourierIntegral 𝐞 volume (innerₗ X) (⇑G) ξ • f ξ ∂volume = ∫ (x : X), G x • VectorFourier.fourierIntegral 𝐞 volume (innerₗ X).flip f x
  rw [flip_innerₗ] at e
  --> e : … = ∫ (x : X), G x • VectorFourier.fourierIntegral 𝐞 volume (innerₗ X) f x
  refine Eq.trans (integral_congr_ae ?_) e
  --> ⊢ (fun x => (𝓕 G) x • ↑↑(MemLp.toLp f ⋯) x) =ᵐ[volume] fun a => VectorFourier.fourierIntegral 𝐞 volume (innerₗ X) (⇑G) a • f a
  filter_upwards [h.l.coeFn_toLp] with x k; rw [k]; /-> x : X;  k : ↑↑(MemLp.toLp f ⋯) x = f x  ⊢ (𝓕 G) x • f x = VectorFourier.fourierIntegral 𝐞 volume (innerₗ X) (⇑G) x • f x -/ rfl
lemma planch {f g : X → ℂ} (h : L12 f) (k : L12 g) : Integrable (fun p => conj (FT f p) * FT g p) ∧ ∫ p, conj (FT f p) * FT g p = (gNorm^2 : ℝ) * ∫ x, conj (f x) * g x := by
  have e (f : X → ℂ) (p) : FT f p = 𝓕 f ((-(2*Real.pi))⁻¹ • p) := by
    rw [Real.fourier_eq', FT]; congr 1; funext x
    --> x : X
    --> ⊢ f x * ei ⟪p, x⟫ = Complex.exp (↑(-2 * Real.pi * ⟪x, (-(2 * Real.pi))⁻¹ • p⟫) * Complex.I) • f x
    rw [smul_eq_mul, mul_comm, ei, mul_comm Complex.I, real_inner_smul_right, real_inner_comm]; congr 4; /-> ⊢ ⟪x, p⟫ = -2 * Real.pi * ((-(2 * Real.pi))⁻¹ * ⟪x, p⟫) -/ field_simp
  have a : (fun p => inner ℂ ((𝓕 h.l.toLp : Lp ℂ 2 (volume : Measure X)) p) ((𝓕 k.l.toLp : Lp ℂ 2 (volume : Measure X)) p)) =ᵐ[volume] fun p => conj (𝓕 f p) * 𝓕 g p := by
    filter_upwards [h.ae, k.ae] with p a b; rw [a, b]; /-> p : X;  a : ↑↑(𝓕 (MemLp.toLp f ⋯)) p = 𝓕 f p;  b : ↑↑(𝓕 (MemLp.toLp g ⋯)) p = 𝓕 g p  ⊢ inner ℂ (𝓕 f p) (𝓕 g p) = (starRingEnd ℂ) (𝓕 f p) * 𝓕 g p -/ simp [mul_comm]
  simp only [e]
  --> ⊢ Integrable (fun p => (starRingEnd ℂ) (𝓕 f ((-(2 * Real.pi))⁻¹ • p)) * 𝓕 g ((-(2 * Real.pi))⁻¹ • p)) volume ∧ ∫ (p : X), (starRingEnd ℂ) (𝓕 f ((-(2 * Real.pi))⁻¹ • p)) * 𝓕 g ((-(2 * Real.pi))⁻¹ • p) = …
  refine ⟨((L2.integrable_inner _ _).congr a).comp_smul (by simp), ?_⟩
  --> ⊢ ∫ (p : X), (starRingEnd ℂ) (𝓕 f ((-(2 * Real.pi))⁻¹ • p)) * 𝓕 g ((-(2 * Real.pi))⁻¹ • p) = ↑(gNorm ^ 2) * ∫ (x : X), (starRingEnd ℂ) (f x) * g x
  rw [Measure.integral_comp_inv_smul volume fun p => conj (𝓕 f p) * 𝓕 g p, ← integral_congr_ae a, ← L2.inner_def, Lp.inner_fourier_eq, L2.inner_def, Complex.real_smul]
  --> ⊢ ↑|(-(2 * Real.pi)) ^ Module.finrank ℝ X| * ∫ (a : X), inner ℂ (↑↑(MemLp.toLp f ⋯) a) (↑↑(MemLp.toLp g ⋯) a) = …
  congr 1
  --> ⊢ ↑|(-(2 * Real.pi)) ^ Module.finrank ℝ X| = ↑(gNorm ^ 2)
  · rw [gNorm, pow_right_comm, Real.sq_sqrt (by positivity)]; /-> ⊢ ↑|(-(2 * Real.pi)) ^ Module.finrank ℝ X| = ↑((2 * Real.pi) ^ 9) -/ simp [abs_of_pos Real.pi_pos]
  --> ⊢ ∫ (a : X), inner ℂ (↑↑(MemLp.toLp f ⋯) a) (↑↑(MemLp.toLp g ⋯) a) = ∫ (x : X), (starRingEnd ℂ) (f x) * g x
  · apply integral_congr_ae; filter_upwards [h.l.coeFn_toLp, k.l.coeFn_toLp] with p a b; rw [a, b]; /-> p : X;  a : ↑↑(MemLp.toLp f ⋯) p = f p;  b : ↑↑(MemLp.toLp g ⋯) p = g p  ⊢ inner ℂ (f p) (g p) = (starRingEnd ℂ) (f p) * g p -/ simp [mul_comm]
lemma ei_i {α : Type*} [MeasurableSpace α] {μ : Measure α} {f : α → ℂ} (h : Integrable f μ) {g : α → ℝ} (m : Measurable g) : Integrable (fun x => f x * ei (g x)) μ :=
  h.mul_bdd (c := 1) (ei_c.measurable.comp m).aestronglyMeasurable (by simp)
lemma heatM {C : M3} (h : C.PosSemidef) : ∃ ν : Measure X, IsProbabilityMeasure ν ∧ ∀ f g : X → ℂ, L12 f → L12 g → ∫ p, conj (FT f p) * FT g p * gA C p = (gNorm^2 : ℝ) * ∫ z, (∫ x, conj (f x) * g (x - z)) ∂ν := by
  obtain ⟨B, t, -, q⟩ := msq h
  --> B : M3;  t : Bᵀ = B;  q : ∀ (x : X), ⟪x, (act C) x⟫ = ‖(act B) x‖ ^ 2
  obtain ⟨ν, P, ch⟩ : ∃ ν : Measure X, IsProbabilityMeasure ν ∧ ∀ p, (gA C p : ℂ) = ∫ z, ei ⟪p, z⟫ ∂ν := by
    refine ⟨(ProbabilityTheory.stdGaussian X).map (act B), Measure.isProbabilityMeasure_map (by fun_prop), fun p => ?_⟩
    --> p : X  ⊢ ↑(gA C p) = ∫ (z : X), ei ⟪p, z⟫ ∂Measure.map (⇑(act B)) (ProbabilityTheory.stdGaussian X)
    rw [integral_map (by fun_prop) (by fun_prop), gA, q]; push_cast
    --> ⊢ Complex.exp (-↑‖(act B) p‖ ^ 2 / 2) = ∫ (x : X), ei ⟪p, (act B) x⟫ ∂ProbabilityTheory.stdGaussian X
    rw [← ProbabilityTheory.charFun_stdGaussian, charFun_apply]; congr 1; funext x
    --> x : X  ⊢ Complex.exp (↑⟪x, (act B) p⟫ * Complex.I) = ei ⟪p, (act B) x⟫
    rw [real_inner_comm, act_T, t, mul_comm, ei]
  refine ⟨ν, P, fun f g a b => ?_⟩
  --> f g : X → ℂ;  a : L12 f;  b : L12 g
  simp only [ch]; rw [← integral_const_mul]; conv_lhs => simp only [← integral_const_mul]
  --> ⊢ ∫ (p : X), ∫ (a : X), (starRingEnd ℂ) (FT f p) * FT g p * ei ⟪p, a⟫ ∂ν = ∫ (a : X), ↑(gNorm ^ 2) * ∫ (x : X), (starRingEnd ℂ) (f x) * g (x - a) ∂ν
  rw [integral_integral_swap (ei_i ((planch a b).1.comp_fst ν) (by fun_prop))]
  --> ⊢ ∫ (y : X), ∫ (x : X), (starRingEnd ℂ) (FT f x) * FT g x * ei ⟪x, y⟫ ∂ν = …
  congr 1; funext z
  --> z : X
  --> ⊢ ∫ (x : X), (starRingEnd ℂ) (FT f x) * FT g x * ei ⟪x, z⟫ = ↑(gNorm ^ 2) * ∫ (x : X), (starRingEnd ℂ) (f x) * g (x - z)
  rw [← (planch a (g := fun x => g (x-z)) ⟨b.i.comp_sub_right z, b.l.comp_measurePreserving (measurePreserving_sub_right _ z)⟩).2]
  --> ⊢ … = ∫ (p : X), (starRingEnd ℂ) (FT f p) * FT (fun x => g (x - z)) p
  congr 1; funext p; rw [mul_assoc]; congr 1
  --> p : X  ⊢ FT g p * ei ⟪p, z⟫ = FT (fun x => g (x - z)) p
  rw [FT, FT, ← integral_mul_const, ← integral_sub_right_eq_self _ z]; /-> ⊢ ∫ (x : X), g (x - z) * ei ⟪p, x - z⟫ * ei ⟪p, z⟫ ∂volume = ∫ (x : X), g (x - z) * ei ⟪p, x⟫ -/ simp [mul_assoc, ← ei_add, inner_sub_right]
def FR (f : X → ℝ) : X → ℂ := FT fun x => f x
lemma L12.c {f : X → ℝ} (h : L12 f) : L12 fun x => (f x : ℂ) := ⟨h.i.ofReal, h.l.ofReal⟩
lemma RD.l12 {f : X → ℝ} (h : RD f) : L12 f := ⟨h.i, (memLp_two_iff_integrable_sq h.m.aestronglyMeasurable).2 (by simpa [sq] using (h.mul h).i)⟩
lemma L12.add {f g : X → ℝ} (h : L12 f) (k : L12 g) : L12 fun x => f x + g x := ⟨h.i.add k.i, h.l.add k.l⟩
lemma L12.cm {f : X → ℝ} (h : L12 f) (c : ℝ) : L12 fun x => c * f x := ⟨h.i.const_mul c, h.l.const_mul c⟩
lemma L12.sum {ι} (s : Finset ι) {f : ι → X → ℝ} (h : ∀ i ∈ s, L12 (f i)) : L12 fun x => ∑ i ∈ s, f i x := ⟨integrable_finset_sum _ fun i k => (h i k).i, memLp_finset_sum _ fun i k => (h i k).l⟩
def hF (C : M3) (f g : X → ℝ) : ℝ := (∫ p, ⟪FR f p, FR g p⟫ * gA C p) / gNorm^2
lemma gA1 {C : M3} (h : C.PosSemidef) (x) : ‖gA C x‖ ≤ 1 := by
  obtain ⟨B, -, -, q⟩ := msq h
  --> B : M3;  q : ∀ (x : X), ⟪x, (act C) x⟫ = ‖(act B) x‖ ^ 2
  simp [gA, q]; /-> ⊢ -‖(act B) x‖ ^ 2 / 2 ≤ 0 -/ nlinarith
lemma hF_i {C : M3} (h : C.PosSemidef) {f g : X → ℝ} (a : L12 f) (b : L12 g) : HI volume (fun p => ⟪FR f p, FR g p⟫ * gA C p) (gNorm^2 * hF C f g) ∧ gNorm^2 * hF C f g = (∫ p, conj (FR f p) * FR g p * gA C p).re := by
  have := gN0
  --> this : 0 < gNorm
  have I : Integrable fun p => conj (FR f p) * FR g p * gA C p := (planch a.c b.c).1.mul_bdd (c := 1) (by fun_prop) (.of_forall fun x => by simpa using gA1 h x)
  have e (p) : ⟪FR f p, FR g p⟫ * gA C p = RCLike.re (conj (FR f p) * FR g p * gA C p) := by simp [Complex.inner, mul_comm]
  rw [hF, mul_div_cancel₀ _ (by positivity)]; simp only [e]
  --> ⊢ HI volume (fun p => RCLike.re ((starRingEnd ℂ) (FR f p) * FR g p * ↑(gA C p))) (∫ (p : X), RCLike.re ((starRingEnd ℂ) (FR f p) * FR g p * ↑(gA C p))) ∧ ∫ (p : X), RCLike.re ((starRingEnd ℂ) (FR f p) * FR g p * ↑(gA C p)) = …
  exact ⟨⟨I.re, rfl⟩, integral_re I⟩
@[simp] lemma gA_z (x) : gA 0 x = 1 := by simp [gA, innerX, act_ap]
lemma hF_0 {f g : X → ℝ} (a : L12 f) (b : L12 g) : hF 0 f g = ∫ x, f x * g x := by
  apply mul_left_cancel₀ (pow_pos gN0 2).ne'
  --> ⊢ gNorm ^ 2 * hF 0 f g = gNorm ^ 2 * ∫ (x : X), f x * g x
  simp only [(hF_i .zero a b).2, gA_z, Complex.ofReal_one, mul_one, FR, (planch a.c b.c).2, Complex.conj_ofReal, ← Complex.ofReal_mul, integral_complex_ofReal, Complex.ofReal_re]
lemma heatCF {A B C : M3} (a : A.PosDef) (b : B.PosDef) (c : C.PosSemidef) {M} (eM : M = A⁻¹ + B⁻¹ + C) : ∃ m : Measure (X × X),
    (∀ w v, CF m (fun x => Lw w x.2) (fun x => Lw v (x.2 - x.1)) (w ⬝ᵥ A⁻¹ *ᵥ w - (A⁻¹ *ᵥ w) ⬝ᵥ M⁻¹ *ᵥ (A⁻¹ *ᵥ w)) (v ⬝ᵥ B⁻¹ *ᵥ v - (B⁻¹ *ᵥ v) ⬝ᵥ M⁻¹ *ᵥ (B⁻¹ *ᵥ v)) ((A⁻¹ *ᵥ w) ⬝ᵥ M⁻¹ *ᵥ (B⁻¹ *ᵥ v))) ∧
    ∀ (P Q : X → ℝ) (r), L12 (fun x => P x * gA A x) → L12 (fun x => Q x * gA B x) → HI m (fun x => P x.2 * Q (x.2 - x.1)) r → hF C (fun x => P x * gA A x) (fun x => Q x * gA B x) = gNorm * √(1 / M.det / (A.det * B.det))^3 * r := by
  have pM : M.PosDef := eM ▸ (a.inv.add b.inv).add_posSemidef c
  obtain ⟨ν, _, H⟩ := heatM c
  --> ν : Measure X;  left✝ : IsProbabilityMeasure ν
  --> H : ∀ (f g : X → ℂ), L12 f → L12 g → ∫ (p : X), (starRingEnd ℂ) (FT f p) * FT g p * ↑(gA C p) = ↑(gNorm ^ 2) * ∫ (z : X), ∫ (x : X), (starRingEnd ℂ) (f x) * g (x - z) ∂ν
  have := gN0; have := a.det_pos; have := b.det_pos; have := pM.det_pos
  --> this✝² : 0 < gNorm;  this✝¹ : 0 < det A;  this✝ : 0 < det B;  this : 0 < det M
  obtain ⟨N, N0, eN, e2⟩ : ∃ N > 0, gNorm * √(1 / M.det / (A.det * B.det))^3 = N ∧ gZ A * gZ B * gZ M = gNorm^2 * N := by
    refine ⟨_, by positivity, rfl, ?_⟩
    --> ⊢ gZ A * gZ B * gZ M = gNorm ^ 2 * (gNorm * √(1 / det M / (det A * det B)) ^ 3)
    rw [Real.sqrt_div (by positivity), Real.sqrt_mul a.det_pos.le, one_div, Real.sqrt_inv]; unfold gZ; /-> ⊢ gNorm / √(det A) ^ 3 * (gNorm / √(det B) ^ 3) * (gNorm / √(det M) ^ 3) = gNorm ^ 2 * (gNorm * ((√(det M))⁻¹ / (√(det A) * √(det B))) ^ 3) -/ field_simp
  let d (x : X × X) := N⁻¹ * (gA A x.2 * gA B (x.2 - x.1))
  have md : Measurable d := by fun_prop
  have d0 (x) : 0 ≤ d x := by unfold d gA; /-> ⊢ 0 ≤ N⁻¹ * (Real.exp (-⟪x.2, (act A) x.2⟫ / 2) * Real.exp (-⟪x.2 - x.1, (act B) (x.2 - x.1)⟫ / 2)) -/ positivity
  have di : Integrable d (ν.prod volume) := (((gA_rd a).i.comp_snd ν).mul_bdd (c := 1) (by fun_prop) (.of_forall fun x => gA1 b.posSemidef _)).const_mul _
  have ch (α β : X) : ∫ x, ei (⟪α, x.2⟫ + ⟪β, x.2 - x.1⟫) ∂wd (ν.prod volume) d = (gA A⁻¹ α * gA B⁻¹ β * Real.exp (⟪act A⁻¹ α - act B⁻¹ β, act M⁻¹ (act A⁻¹ α - act B⁻¹ β)⟫/2) : ℝ) := by
    have L {A : M3} (a : A.PosDef) (α : X) : L12 fun x => gA A x * ei ⟪α, x⟫ := ⟨ei_i (gA_rd a).i.ofReal (by fun_prop), (gA_rd a).l12.l.of_le (by fun_prop) (by simp)⟩
    have T {A : M3} (a : A.PosDef) (α p : X) : FT (fun x => gA A x * ei ⟪α, x⟫) p = (gZ A * gA A⁻¹ (α + p) : ℝ) := by
      simp only [FT, mul_assoc, ← ei_add, ← inner_add_left]
      --> ⊢ ∫ (x : X), ↑(gA A x) * ei ⟪α + p, x⟫ = ↑(gZ A * gA A⁻¹ (α + p))
      refine (gau1 a _ _).trans ?_
      --> ⊢ ↑(gZ A) * Complex.exp (Complex.I ^ 2 * ↑(⟪α + p, (act A⁻¹) (α + p)⟫ / 2)) = ↑(gZ A * gA A⁻¹ (α + p))
      simp [gA, neg_div]
    have := H _ _ (L a (-α)) (L b β)
    --> this : ∫ (p : X), (starRingEnd ℂ) (FT (fun x => ↑(gA A x) * ei ⟪-α, x⟫) p) * FT (fun x => ↑(gA B x) * ei ⟪β, x⟫) p * ↑(gA C p) = ↑(gNorm ^ 2) * ∫ (z : X), ∫ (x : X), (starRingEnd ℂ) (↑(gA A x) * ei ⟪-α, x⟫) * (↑(gA B (x - z)) * ei ⟪β, x - z⟫) ∂ν
    have e (p) : gZ A * gA A⁻¹ (-α + p) * (gZ B * gA B⁻¹ (β + p)) * gA C p = gZ A * gZ B * (gA A⁻¹ α * gA B⁻¹ β * (gA M p * Real.exp ⟪act A⁻¹ α - act B⁻¹ β, p⟫)) := by
      rw [mul_mul_mul_comm, mul_assoc]; congr 1
      --> ⊢ gA A⁻¹ (-α + p) * gA B⁻¹ (β + p) * gA C p = gA A⁻¹ α * gA B⁻¹ β * …
      have x := act_T A⁻¹ α p; have y := act_T B⁻¹ β p
      --> x : ⟪(act A⁻¹) α, p⟫ = ⟪α, (act A⁻¹ᵀ) p⟫;  y : ⟪(act B⁻¹) β, p⟫ = ⟪β, (act B⁻¹ᵀ) p⟫
      rw [psT a.inv.posSemidef] at x; rw [psT b.inv.posSemidef] at y
      --> x : ⟪(act A⁻¹) α, p⟫ = ⟪α, (act A⁻¹) p⟫;  y : ⟪(act B⁻¹) β, p⟫ = ⟪β, (act B⁻¹) p⟫
      simp only [gA, ← Real.exp_add, eM, act_add, map_add, map_neg, inner_add_left, inner_add_right, inner_neg_left, inner_neg_right, inner_sub_left, ← x, ← y, real_inner_comm p]
      --> ⊢ Real.exp (-(-(-⟪α, (act A⁻¹) α⟫ + ⟪p, (act A⁻¹) α⟫) + (-⟪p, (act A⁻¹) α⟫ + ⟪p, (act A⁻¹) p⟫)) / 2 + -(⟪β, (act B⁻¹) β⟫ + ⟪p, (act B⁻¹) β⟫ + (⟪p, (act B⁻¹) β⟫ + ⟪p, (act B⁻¹) p⟫)) / 2 + -⟪p, (act C) p⟫ / 2) = Real.exp (-⟪α, (act A⁻¹) α⟫ / 2 + -⟪β, (act B⁻¹) β⟫ / 2 + (-(⟪p, (act A⁻¹) p⟫ + ⟪p, (act B⁻¹) p⟫ + ⟪p, (act C) p⟫) / 2 + ⟪p, (act A⁻¹) α - (act B⁻¹) β⟫))
      congr 1; simp only [inner_sub_right]; /-> ⊢ … + -⟪p, (act C) p⟫ / 2 = … + (… + (⟪p, (act A⁻¹) α⟫ - ⟪p, (act B⁻¹) β⟫)) -/ ring
    have g := gau1 pM 1 (act A⁻¹ α - act B⁻¹ β)
    --> g : ∫ (x : X), ↑(gA M x) * Complex.exp (1 * ↑⟪(act A⁻¹) α - (act B⁻¹) β, x⟫) = ↑(gZ M) * Complex.exp (1 ^ 2 * ↑(⟪(act A⁻¹) α - (act B⁻¹) β, (act M⁻¹) ((act A⁻¹) α - (act B⁻¹) β)⟫ / 2))
    simp only [one_pow, one_mul, ← Complex.ofReal_exp, ← Complex.ofReal_mul, integral_complex_ofReal, Complex.ofReal_inj] at g
    --> g : ∫ (x : X), gA M x * Real.exp ⟪(act A⁻¹) α - (act B⁻¹) β, x⟫ = gZ M * Real.exp …
    conv_lhs at this => simp only [T a, T b, Complex.conj_ofReal, ← Complex.ofReal_mul, integral_complex_ofReal, e, integral_const_mul, g]
    --> this : ↑(gZ A * gZ B * (gA A⁻¹ α * gA B⁻¹ β * (gZ M * Real.exp (⟪(act A⁻¹) α - (act B⁻¹) β, (act M⁻¹) ((act A⁻¹) α - (act B⁻¹) β)⟫ / 2)))) = …
    rw [wd_int md d0]; simp only [Complex.real_smul]
    --> ⊢ ∫ (x : X × X), ↑(d x) * ei (⟪α, x.2⟫ + ⟪β, x.2 - x.1⟫) ∂ν.prod volume = …
    rw [integral_prod _ (ei_i (f := fun x => (d x : ℂ)) di.ofReal (by fun_prop))]
    --> ⊢ ∫ (x : X), ∫ (y : X), ↑(d (x, y)) * ei (⟪α, (x, y).2⟫ + ⟪β, (x, y).2 - (x, y).1⟫) ∂ν = …
    have n : (N : ℂ) ≠ 0 := by simpa using N0.ne'
    have e3 (z x : X) : conj (gA A x * ei ⟪-α, x⟫) * (gA B (x-z) * ei ⟪β, x-z⟫) = N * (d (z, x) * ei (⟪α, x⟫ + ⟪β, x-z⟫)) := by
      rw [ei_add]; simp [d, ei, ← Complex.exp_conj]; /-> ⊢ ↑(gA A x) * Complex.exp (Complex.I * ↑⟪α, x⟫) * (↑(gA B (x - z)) * Complex.exp (Complex.I * ↑⟪β, x - z⟫)) = ↑N * ((↑N)⁻¹ * (↑(gA A x) * ↑(gA B (x - z))) * (Complex.exp (Complex.I * ↑⟪α, x⟫) * Complex.exp (Complex.I * ↑⟪β, x - z⟫))) -/ field_simp
    simp only [e3, integral_const_mul] at this
    --> this : … = ↑(gNorm ^ 2) * (↑N * ∫ (a : X), ∫ (a_1 : X), ↑(d (a, a_1)) * ei (⟪α, a_1⟫ + ⟪β, a_1 - a⟫) ∂ν)
    apply mul_left_cancel₀ n; apply mul_left_cancel₀ (Complex.ofReal_ne_zero.2 (pow_pos gN0 2).ne')
    --> ⊢ ↑(gNorm ^ 2) * (↑N * …) = ↑(gNorm ^ 2) * (↑N * …)
    rw [← this]; simp only [← Complex.ofReal_mul]; congr 1
    --> ⊢ gZ A * gZ B * (gA A⁻¹ α * gA B⁻¹ β * (gZ M * …)) = gNorm ^ 2 * (N * (gA A⁻¹ α * gA B⁻¹ β * Real.exp (⟪(act A⁻¹) α - (act B⁻¹) β, (act M⁻¹) ((act A⁻¹) α - (act B⁻¹) β)⟫ / 2)))
    rw [← mul_assoc (gNorm^2), ← e2]; /-> ⊢ … = gZ A * gZ B * gZ M * … -/ ring
  refine ⟨wd (ν.prod volume) d, fun w v => ⟨by fun_prop, by fun_prop, fun α β => ?_⟩, fun P Q r p q h => ?_⟩
  --> w v : Fin 3 → ℝ;  α β : V
  --> ⊢ ∫ (x : X × X), ei (⟪α, (fun x => (Lw w) x.2) x⟫ + ⟪β, (fun x => (Lw v) (x.2 - x.1)) x⟫) ∂wd (ν.prod volume) d = ↑(Real.exp (-(… * ‖α‖ ^ 2 + … * ‖β‖ ^ 2 + 2 * A⁻¹ *ᵥ w ⬝ᵥ M⁻¹ *ᵥ B⁻¹ *ᵥ v * ⟪α, β⟫) / 2))
  · simp only [← Dw_L, ch]; congr 1
    --> ⊢ gA A⁻¹ ((Dw w) α) * gA B⁻¹ ((Dw v) β) * Real.exp (⟪(act A⁻¹) ((Dw w) α) - (act B⁻¹) ((Dw v) β), (act M⁻¹) ((act A⁻¹) ((Dw w) α) - (act B⁻¹) ((Dw v) β))⟫ / 2) = Real.exp …
    have := act_T M⁻¹ (act A⁻¹ (Dw w α)) (act B⁻¹ (Dw v β))
    --> this : ⟪(act M⁻¹) ((act A⁻¹) ((Dw w) α)), (act B⁻¹) ((Dw v) β)⟫ = ⟪(act A⁻¹) ((Dw w) α), (act M⁻¹ᵀ) ((act B⁻¹) ((Dw v) β))⟫
    rw [psT pM.inv.posSemidef, real_inner_comm] at this
    --> this : ⟪(act B⁻¹) ((Dw v) β), (act M⁻¹) ((act A⁻¹) ((Dw w) α))⟫ = ⟪(act A⁻¹) ((Dw w) α), (act M⁻¹) ((act B⁻¹) ((Dw v) β))⟫
    simp only [gA, ← Real.exp_add, map_sub, inner_sub_left, inner_sub_right, this]
    --> ⊢ Real.exp (-⟪(Dw w) α, (act A⁻¹) ((Dw w) α)⟫ / 2 + -⟪(Dw v) β, (act B⁻¹) ((Dw v) β)⟫ / 2 + (⟪(act A⁻¹) ((Dw w) α), (act M⁻¹) ((act A⁻¹) ((Dw w) α))⟫ - ⟪(act A⁻¹) ((Dw w) α), (act M⁻¹) ((act B⁻¹) ((Dw v) β))⟫ - (⟪(act A⁻¹) ((Dw w) α), (act M⁻¹) ((act B⁻¹) ((Dw v) β))⟫ - ⟪(act B⁻¹) ((Dw v) β), (act M⁻¹) ((act B⁻¹) ((Dw v) β))⟫)) / 2) = …
    simp only [act_D, Dw_L, Lw_D, real_inner_smul_right, real_inner_self_eq_norm_sq]; congr 1; /-> ⊢ -(w ⬝ᵥ A⁻¹ *ᵥ w * ‖α‖ ^ 2) / 2 + -(v ⬝ᵥ B⁻¹ *ᵥ v * ‖β‖ ^ 2) / 2 + (A⁻¹ *ᵥ w ⬝ᵥ M⁻¹ *ᵥ A⁻¹ *ᵥ w * ‖α‖ ^ 2 - A⁻¹ *ᵥ w ⬝ᵥ M⁻¹ *ᵥ B⁻¹ *ᵥ v * ⟪α, β⟫ - (A⁻¹ *ᵥ w ⬝ᵥ M⁻¹ *ᵥ B⁻¹ *ᵥ v * ⟪α, β⟫ - B⁻¹ *ᵥ v ⬝ᵥ M⁻¹ *ᵥ B⁻¹ *ᵥ v * ‖β‖ ^ 2)) / 2 = … / 2 -/ ring
  --> P Q : X → ℝ;  r : ℝ;  p : L12 fun x => P x * gA A x;  q : L12 fun x => Q x * gA B x
  --> h : HI (wd (ν.prod volume) d) (fun x => P x.2 * Q (x.2 - x.1)) r
  · apply mul_left_cancel₀ (pow_pos gN0 2).ne'
    --> ⊢ (gNorm ^ 2 * hF C (fun x => P x * gA A x) fun x => Q x * gA B x) = gNorm ^ 2 * (… * r)
    rw [(hF_i c p q).2, FR, FR, H _ _ p.c q.c, eN, ← h.e, wd_int md d0, integral_prod]
    --> ⊢ (↑(gNorm ^ 2) * ∫ (z : X), ∫ (x : X), (starRingEnd ℂ) ↑(P x * gA A x) * ↑(Q (x - z) * gA B (x - z)) ∂ν).re = gNorm ^ 2 * (N * ∫ (x : X), ∫ (y : X), d (x, y) • (P (x, y).2 * Q ((x, y).2 - (x, y).1)) ∂volume ∂ν)
    · simp only [Complex.conj_ofReal, ← Complex.ofReal_mul, integral_complex_ofReal, Complex.ofReal_re]; congr 1
      --> ⊢ ∫ (x : X), ∫ (x_1 : X), P x_1 * gA A x_1 * (Q (x_1 - x) * gA B (x_1 - x)) ∂ν = N * ∫ (x : X), ∫ (y : X), d (x, y) • (P y * Q (y - x)) ∂volume ∂ν
      simp only [← integral_const_mul, d, smul_eq_mul]; congr 1; funext z; congr 1; funext x; /-> z x : X  ⊢ P x * gA A x * (Q (x - z) * gA B (x - z)) = N * (N⁻¹ * (gA A x * gA B (x - z)) * (P x * Q (x - z))) -/ field_simp
    --> ⊢ Integrable (fun x => d x • (P x.2 * Q (x.2 - x.1))) (ν.prod volume)
    · simpa only [ENNReal.toReal_ofReal (d0 _)] using (integrable_withDensity_iff_integrable_smul' (f := fun x => ENNReal.ofReal (d x)) (by fun_prop) (by simp)).1 h.i

end Sol
end
set_option maxHeartbeats 1000000
noncomputable section
namespace Sol
open MeasureTheory Set Filter Topology Numerics
open scoped RealInnerProductSpace
open Matrix
def eX : X ≃L[ℝ] (Fin 3 → V) := LinearEquiv.toContinuousLinearEquiv
  { toFun := fun x p => WithLp.toLp 2 fun k => x (p, k), invFun := fun f => WithLp.toLp 2 fun i => f i.1 i.2, map_add' := fun _ _ => rfl, map_smul' := fun _ _ => rfl, left_inv := fun _ => rfl, right_inv := fun _ => rfl }
lemma eX_ap (x p k) : eX x p k = x (p, k) := rfl
lemma eX_sp (f p k) : eX.symm f (p, k) = f p k := rfl
lemma act_e (A x) : ⟪x, act A x⟫ = ∑ p, ∑ q, A p q * ⟪eX x p, eX x q⟫ := by xs; simp only [eX_ap]; ring
lemma norm_e (x : X) : ‖x‖^2 = ∑ p, ‖eX x p‖^2 := by rw [← real_inner_self_eq_norm_sq]; xs; simp only [eX_ap]; ring
lemma Lw_e (w x) : Lw w x = ∑ p, w p • eX x p := by ext k; xs; /-> k : Fin 3  ⊢ w 0 * x.ofLp (0, k) + w 1 * x.ofLp (1, k) + w 2 * x.ofLp (2, k) = w 0 * (eX x 0).ofLp k + w 1 * (eX x 1).ofLp k + w 2 * (eX x 2).ofLp k -/ rfl
def rX (g : O3) : X →L[ℝ] X := eX.symm.toContinuousLinearMap.comp ((ContinuousLinearMap.pi fun p => (ro g).comp (.proj p)).comp eX.toContinuousLinearMap)
@[simp] lemma rX_e (g x p) : eX (rX g x) p = ro g (eX x p) := rfl
@[simp] lemma rX_n (g x) : ‖rX g x‖ = ‖x‖ := by rw [← sq_eq_sq₀ (by simp) (by simp), norm_e, norm_e]; /-> ⊢ ∑ p, ‖eX ((rX g) x) p‖ ^ 2 = ∑ p, ‖eX x p‖ ^ 2 -/ simp [ro_norm]
def sg : Fin 3 → Fin 3 := ![1, 0, 2]
def sw : X ≃ₗᵢ[ℝ] X := LinearIsometry.toLinearIsometryEquiv ⟨⟨⟨fun x => eX.symm fun p => eX x (sg p), fun _ _ => rfl⟩, fun _ _ => rfl⟩, fun x => by
  --> ⊢ ‖{ toFun := fun x => eX.symm fun p => eX x (sg p), map_add' := ⋯, map_smul' := ⋯ } x‖ = ‖x‖
  rw [← sq_eq_sq₀ (by simp) (by simp), norm_e, norm_e]; simp [Fin.sum_univ_three, sg]; ring⟩ rfl
@[simp] lemma sw_e (x p) : eX (sw x) p = eX x (sg p) := rfl
@[simp] lemma sw_sw (x) : sw (sw x) = x := eX.injective (funext fun p => by fin_cases p <;> rfl)
lemma iso_int {E : Type*} [NormedAddCommGroup E] [NormedSpace ℝ E] (e : X ≃ₗᵢ[ℝ] X) (f : X → E) : ∫ x, f (e x) = ∫ x, f x := e.measurePreserving.integral_comp e.toHomeomorph.measurableEmbedding f
def wV (a : ℕ) (p : Fin 3) : ℝ := wv a p
def pot (x : X) : ℝ := ∑ a ∈ .range 6, chg a * ‖Lw (wV a) x‖⁻¹
lemma pot_e (x) : pot x = -‖eX x 0‖⁻¹ - ‖eX x 1‖⁻¹ + ‖eX x 2‖⁻¹ + ‖eX x 0 - eX x 1‖⁻¹ - ‖eX x 0 - eX x 2‖⁻¹ - ‖eX x 1 - eX x 2‖⁻¹ := by
  simp [pot, Finset.sum_range_succ, chg, Lw_e, wV, wv, Fin.sum_univ_three, sub_eq_add_neg]
@[fun_prop] lemma pot_m : Measurable pot := by unfold pot; /-> ⊢ Measurable fun x => ∑ a ∈ Finset.range 6, chg a * ‖(Lw (wV a)) x‖⁻¹ -/ fun_prop
@[simp] lemma pot_sw (x) : pot (sw x) = pot x := by simp [pot_e, sg, norm_sub_rev (eX x 1) (eX x 0)]; /-> ⊢ -‖eX x 1‖⁻¹ - ‖eX x 0‖⁻¹ + ‖eX x 2‖⁻¹ + ‖eX x 0 - eX x 1‖⁻¹ - ‖eX x 1 - eX x 2‖⁻¹ - ‖eX x 0 - eX x 2‖⁻¹ = -‖eX x 0‖⁻¹ - ‖eX x 1‖⁻¹ + ‖eX x 2‖⁻¹ + ‖eX x 0 - eX x 1‖⁻¹ - ‖eX x 0 - eX x 2‖⁻¹ - ‖eX x 1 - eX x 2‖⁻¹ -/ ring
@[simp] lemma pot_r (g x) : pot (rX g x) = pot x := by simp only [pot_e, rX_e, ← map_sub, ro_norm]
lemma RD.pot {f : X → ℝ} (h : RD f) : L12 fun x => pot x * f x := by
  simp only [Sol.pot, Finset.sum_mul, mul_assoc, mul_comm _ (f _)]
  --> ⊢ L12 fun x => f x * ∑ a ∈ Finset.range 6, chg a * ‖(Lw (wV a)) x‖⁻¹
  simp only [Finset.mul_sum, mul_left_comm (f _)]
  --> ⊢ L12 fun x => ∑ x_1 ∈ Finset.range 6, chg x_1 * (f x * ‖(Lw (wV x_1)) x‖⁻¹)
  refine .sum _ fun a k => .cm ?_ _
  --> a : ℕ;  k : a ∈ Finset.range 6  ⊢ L12 fun x => f x * ‖(Lw (wV a)) x‖⁻¹
  have n : wV a ⬝ᵥ wV a ≠ 0 := by
    rw [Finset.mem_range] at k; /-> k : a < 6 -/ interval_cases a <;> simp [dotProduct, wV, wv, Fin.sum_univ_three]
  have e (v) : Lw (wV a) (((wV a ⬝ᵥ wV a)⁻¹ • Dw (wV a)) v) = v := by simp only [ContinuousLinearMap.smul_apply, map_smul, Lw_D, inv_smul_smul₀ n]
  have i := h.c1 (μ := volume) _ _ e
  --> i : Integrable (fun x => f x * ‖(Lw (wV a)) x‖⁻¹) volume
  exact ⟨i, (memLp_two_iff_integrable_sq i.1).2 (by simpa only [mul_pow, sq (f _)] using (h.mul h).c2 (μ := volume) _ _ e)⟩
def Lm : M3 := .of fun p q => lam p q
lemma Lm_s (p q) : Lm p q = Lm q p := by fin_cases p <;> fin_cases q <;> simp [Lm, lam]
lemma Lm_e : Lm = !![1, gam, gam; gam, 1, gam; gam, gam, 2*kpi+2*nu*gam] := by
  ext p q; /-> p q : Fin 3  ⊢ Lm p q = !![1, gam, gam; gam, 1, gam; gam, gam, 2 * kpi + 2 * nu * gam] p q -/ fin_cases p <;> fin_cases q <;> norm_num [Lm, lam, gam, mu, kpi, nu]
lemma Lm_q (a : Fin 3 → ℝ) : 0.85 * a 0^2 + 0.85 * a 1^2 + 3.008 * a 2^2 ≤ ∑ p, ∑ q, Lm p q * (a p * a q) := by
  simp [Lm_e, Fin.sum_univ_three]; norm_num [gam, kpi, nu, mu]
  --> ⊢ 17 / 20 * a 0 ^ 2 + 17 / 20 * a 1 ^ 2 + 376 / 125 * a 2 ^ 2 ≤ a 0 * a 0 + 48305000 / 323151077 * (a 0 * a 1) + 48305000 / 323151077 * (a 0 * a 2) + (48305000 / 323151077 * (a 1 * a 0) + a 1 * a 1 + 48305000 / 323151077 * (a 1 * a 2)) + (48305000 / 323151077 * (a 2 * a 0) + 48305000 / 323151077 * (a 2 * a 1) + 7742289895825 / 2451747221199 * (a 2 * a 2))
  linarith [sq_nonneg (a 0), sq_nonneg (a 1), sq_nonneg (a 2), sq_nonneg (a 0 + a 1 + a 2)]
lemma Lm_p : Lm.PosSemidef := .of_dotProduct_mulVec_nonneg (by ext p q; exact Lm_s _ _) fun a => le_trans (by positivity) ((Lm_q a).trans (le_of_eq (by rw [star_trivial]; xs; /-> ⊢ Lm 0 0 * (a 0 * a 0) + Lm 0 1 * (a 0 * a 1) + Lm 0 2 * (a 0 * a 2) + (Lm 1 0 * (a 1 * a 0) + Lm 1 1 * (a 1 * a 1) + Lm 1 2 * (a 1 * a 2)) + (Lm 2 0 * (a 2 * a 0) + Lm 2 1 * (a 2 * a 1) + Lm 2 2 * (a 2 * a 2)) = a 0 * (Lm 0 0 * a 0 + Lm 0 1 * a 1 + Lm 0 2 * a 2) + a 1 * (Lm 1 0 * a 0 + Lm 1 1 * a 1 + Lm 1 2 * a 2) + a 2 * (Lm 2 0 * a 0 + Lm 2 1 * a 1 + Lm 2 2 * a 2) -/ ring)))
def bX (p k : Fin 3) : X := EuclideanSpace.single (p, k) 1
lemma bX_i (x : X) (p k) : ⟪x, bX p k⟫ = x (p, k) := by simp [bX, EuclideanSpace.inner_single_right]
def tq (a b : X →L[ℝ] ℝ) : ℝ := ∑ k, ∑ p, ∑ q, Lm p q / 2 * (a (bX p k) * b (bX q k))
lemma tq_s (a b) : tq a b = tq b a := by simp only [tq, Fin.sum_univ_three, Lm_s 1 0, Lm_s 2 0, Lm_s 2 1]; ring
lemma tq_a (a b c) : tq (a+b) c = tq a c + tq b c := by simp [tq, add_mul, mul_add, Finset.sum_add_distrib]
lemma tq_m (t : ℝ) (a b) : tq (t • a) b = t * tq a b := by simp [tq, Fin.sum_univ_three]; ring
lemma tq_mm (t : ℝ) (a) : tq (t • a) (t • a) = t^2 * tq a a := by rw [tq_m, tq_s, tq_m]; /-> ⊢ t * (t * tq a a) = t ^ 2 * tq a a -/ ring
lemma tq_b (a : X →L[ℝ] ℝ) : 0.425 * ∑ k, a (bX 0 k)^2 + 0.425 * ∑ k, a (bX 1 k)^2 + 1.504 * ∑ k, a (bX 2 k)^2 ≤ tq a a := by
  have h (k) := Lm_q fun p => a (bX p k)
  --> h : ∀ (k : Fin 3), 0.85 * a (bX 0 k) ^ 2 + 0.85 * a (bX 1 k) ^ 2 + 3.008 * a (bX 2 k) ^ 2 ≤ ∑ p, ∑ q, Lm p q * (a (bX p k) * a (bX q k))
  simp only [tq, Fin.sum_univ_three] at h ⊢; /-> h : ∀ (k : Fin 3), … ≤ Lm 0 0 * (a (bX 0 k) * a (bX 0 k)) + Lm 0 1 * (a (bX 0 k) * a (bX 1 k)) + Lm 0 2 * (a (bX 0 k) * a (bX 2 k)) + (Lm 1 0 * (a (bX 1 k) * a (bX 0 k)) + Lm 1 1 * (a (bX 1 k) * a (bX 1 k)) + Lm 1 2 * (a (bX 1 k) * a (bX 2 k))) + (Lm 2 0 * (a (bX 2 k) * a (bX 0 k)) + Lm 2 1 * (a (bX 2 k) * a (bX 1 k)) + Lm 2 2 * (a (bX 2 k) * a (bX 2 k)))  ⊢ (long) -/ linear_combination (h 0 + h 1 + h 2)/2
lemma tq_0 (a) : 0 ≤ tq a a := le_trans (by positivity) (tq_b a)
structure DD (u : X → ℝ) : Prop where
  d : ContDiff ℝ 1 u
  r : RD u
  p : ∀ v, RD fun x => fderiv ℝ u x v
def fN (u v : X → ℝ) : ℝ := ∫ x, u x * v x
def fT (u v : X → ℝ) : ℝ := ∫ x, tq (fderiv ℝ u x) (fderiv ℝ v x)
def fU (u v : X → ℝ) : ℝ := ∫ x, pot x * (u x * v x)
lemma fN0 (u) : 0 ≤ fN u u := integral_nonneg fun _ => mul_self_nonneg _
lemma fT0 (u) : 0 ≤ fT u u := integral_nonneg fun _ => tq_0 _
section
variable {u v r : X → ℝ}
lemma DD.hd (h : DD u) (x) : HasFDerivAt u (fderiv ℝ u x) x := (h.d.differentiable one_ne_zero x).hasFDerivAt
lemma TF.dd (h : TF u) : DD u := ⟨h.d, h.rd h.lb fun _ a _ => a, fun v => h.rd (.cont (h.dc.clm_apply continuous_const)) fun _ _ a => by simp [a]⟩
lemma DD.add (h : DD u) (k : DD v) : DD (u+v) := ⟨h.d.add k.d, h.r.add k.r, fun z => ((h.p z).add (k.p z)).congr fun x => by rw [((h.hd x).add (k.hd x)).fderiv]; /-> ⊢ (fderiv ℝ u x) z + (fderiv ℝ v x) z = (fderiv ℝ u x + fderiv ℝ v x) z -/ rfl⟩
lemma DD.smul (h : DD u) (c : ℝ) : DD (c • u) := ⟨h.d.const_smul c, h.r.cm c, fun z => ((h.p z).cm c).congr fun x => by rw [((h.hd x).const_smul c).fderiv]; /-> ⊢ c * (fderiv ℝ u x) z = (c • fderiv ℝ u x) z -/ rfl⟩
lemma DD.T (h : DD u) (k : DD v) : HI volume (fun x => tq (fderiv ℝ u x) (fderiv ℝ v x)) (∑ k, ∑ p, ∑ q, Lm p q / 2 * ∫ x, fderiv ℝ u x (bX p k) * fderiv ℝ v x (bX q k)) :=
  .sum _ fun _ _ => .sum _ fun _ _ => .sum _ fun _ _ => .cm ⟨((h.p _).mul (k.p _)).i, rfl⟩ _
lemma DD.U (h : DD u) (k : DD v) : Integrable fun x => pot x * (u x * v x) := (h.r.mul k.r).pot.i
lemma DD.N (h : DD u) (k : DD v) : Integrable fun x => u x * v x := (h.r.mul k.r).i
lemma ibpX {E : Type*} [NormedAddCommGroup E] [NormedSpace ℝ E] {f g : X → E} {f' : X → X →L[ℝ] E} (d : ∀ x, HasFDerivAt f (f' x) x) (v : X) (e : ∀ x, f' x v = g x) (i : Integrable f) (j : Integrable g) : ∫ x, g x = 0 := by
  have := integral_smul_fderiv_eq_neg_fderiv_smul_of_integrable (μ := volume) (f := fun _ : X => (1:ℝ)) (g := f) (v := v)
  --> this : Integrable (fun x => (fderiv ℝ (fun x => 1) x) v • f x) volume → Integrable (fun x => 1 • (fderiv ℝ f x) v) volume → Integrable (fun x => 1 • f x) volume → (∀ x ∈ tsupport f, DifferentiableAt ℝ (fun x => 1) x) → (∀ x ∈ tsupport fun x => 1, DifferentiableAt ℝ f x) → ∫ (x : X), 1 • (fderiv ℝ f x) v = -∫ (x : X), (fderiv ℝ (fun x => 1) x) v • f x
  simpa [(d _).fderiv, e, i, j, (d _).differentiableAt] using this
lemma DD.ft (h : DD u) (v p) : FR (fun x => fderiv ℝ u x v) p = ⟪p, v⟫ • (-Complex.I * FR u p) := by
  have i : Integrable fun x => (u x : ℂ) * ei ⟪p, x⟫ := ei_i h.r.i.ofReal (by fun_prop)
  have j : Integrable fun x => (fderiv ℝ u x v : ℂ) * ei ⟪p, x⟫ := ei_i (h.p v).i.ofReal (by fun_prop)
  have := ibpX (fun x => (Complex.ofRealCLM.hasFDerivAt.comp x (h.hd x)).mul ((Complex.ofRealCLM.comp (innerSL ℝ p)).hasFDerivAt.const_mul Complex.I).cexp) v (fun x => by simp [ei]; ring) i (j.fun_add (i.const_mul (Complex.I * ⟪p, v⟫)))
  --> this : ∫ (x : X), ↑((fderiv ℝ u x) v) * ei ⟪p, x⟫ + Complex.I * ↑⟪p, v⟫ * (↑(u x) * ei ⟪p, x⟫) = 0
  rw [integral_add j (i.const_mul _), integral_const_mul] at this
  --> this : (∫ (a : X), ↑((fderiv ℝ u a) v) * ei ⟪p, a⟫) + Complex.I * ↑⟪p, v⟫ * ∫ (a : X), ↑(u a) * ei ⟪p, a⟫ = 0
  simp only [FR, FT, Complex.real_smul]; /-> ⊢ ∫ (x : X), ↑((fderiv ℝ u x) v) * ei ⟪p, x⟫ = ↑⟪p, v⟫ * (-Complex.I * ∫ (x : X), ↑(u x) * ei ⟪p, x⟫) -/ linear_combination this
lemma dual (h : DD u) (l : L12 r) {c : ℝ} (c0 : 0 < c) {n : ℕ} {t w : ℕ → ℝ} (t0 : ∀ m < n, 0 ≤ t m) (H : ∀ x ≥ 0, 1 ≤ (x+c) * ∑ m ∈ .range n, w m * Real.exp (-t m * x)) (z : ℝ) :
    0 ≤ z^2 * (∑ m ∈ .range n, w m * hF (t m • Lm) r r) + 2 * z * fN r u + (fT u u + c * fN u u) := by
  have P {f g : X → ℝ} (a : L12 f) (b : L12 g) : HI volume (fun p => ⟪FR f p, FR g p⟫) (gNorm^2 * fN f g) := (hF_i .zero a b).1.cg (by simp) (by rw [hF_0 a b]; /-> f g : X → ℝ;  a : L12 f;  b : L12 g  ⊢ gNorm ^ 2 * ∫ (x : X), f x * g x = gNorm ^ 2 * fN f g -/ rfl)
  have A : HI volume (fun p => ⟪p, act Lm p⟫/2 * ⟪FR u p, FR u p⟫) (gNorm^2 * fT u u) := by
    refine (HI.sum .univ fun k _ => HI.sum .univ fun p _ => HI.sum .univ fun q _ => (P (h.p (bX p k)).l12 (h.p (bX q k)).l12).cm (Lm p q/2)).cg (fun x => ?_) ?_
    --> x : X
    --> ⊢ ∑ i, ∑ i_1, ∑ i_2, Lm i_1 i_2 / 2 * ⟪FR (fun x => (fderiv ℝ u x) (bX i_1 i)) x, FR (fun x => (fderiv ℝ u x) (bX i_2 i)) x⟫ = ⟪x, (act Lm) x⟫ / 2 * ⟪FR u x, FR u x⟫
    · simp only [h.ft, real_inner_smul_left, real_inner_smul_right, bX_i]
      --> ⊢ ∑ x_1, ∑ x_2, ∑ x_3, Lm x_2 x_3 / 2 * (x.ofLp (x_3, x_1) * (x.ofLp (x_2, x_1) * ⟪-Complex.I * FR u x, -Complex.I * FR u x⟫)) = …
      simp only [real_inner_self_eq_norm_sq, norm_mul, norm_neg, Complex.norm_I]; xs; ring
    --> ⊢ ∑ i, ∑ i_1, ∑ i_2, Lm i_1 i_2 / 2 * (gNorm ^ 2 * fN (fun x => (fderiv ℝ u x) (bX i_1 i)) fun x => (fderiv ℝ u x) (bX i_2 i)) = gNorm ^ 2 * fT u u
    · simp only [fT, (h.T h).e, fN, Fin.sum_univ_three]; ring
  have B : HI volume (fun p => (∑ m ∈ .range n, w m * Real.exp (-t m * (⟪p, act Lm p⟫/2))) * ⟪FR r p, FR r p⟫) (gNorm^2 * ∑ m ∈ .range n, w m * hF (t m • Lm) r r) := by
    refine (HI.sum (.range n) fun m k => (hF_i (Lm_p.smul (t0 m (by simpa using k))) l l).1.cm (w m)).cg (fun x => ?_) ?_
    --> x : X
    --> ⊢ ∑ i ∈ Finset.range n, w i * (⟪FR r x, FR r x⟫ * gA (t i • Lm) x) = (∑ m ∈ Finset.range n, w m * Real.exp (-t m * (⟪x, (act Lm) x⟫ / 2))) * ⟪FR r x, FR r x⟫
    · rw [Finset.sum_mul]; refine Finset.sum_congr rfl fun m _ => ?_
      --> m : ℕ;  x✝ : m ∈ Finset.range n
      --> ⊢ w m * (⟪FR r x, FR r x⟫ * gA (t m • Lm) x) = w m * Real.exp (-t m * (⟪x, (act Lm) x⟫ / 2)) * ⟪FR r x, FR r x⟫
      rw [gA, act_smul, real_inner_smul_right]; /-> ⊢ w m * (⟪FR r x, FR r x⟫ * Real.exp (-(t m * ⟪x, (act Lm) x⟫) / 2)) = … -/ ring_nf
    --> ⊢ ∑ i ∈ Finset.range n, w i * (gNorm ^ 2 * hF (t i • Lm) r r) = gNorm ^ 2 * …
    · simp only [Finset.mul_sum, mul_left_comm]
  have C := (((B.cm (z^2)).add ((P l h.r.l12).cm (2*z))).add (A.add ((P h.r.l12 h.r.l12).cm c))).e
  --> C : ∫ (x : X), z ^ 2 * ((∑ m ∈ Finset.range n, w m * Real.exp (-t m * (⟪x, (act Lm) x⟫ / 2))) * ⟪FR r x, FR r x⟫) + 2 * z * ⟪FR r x, FR u x⟫ + (⟪x, (act Lm) x⟫ / 2 * ⟪FR u x, FR u x⟫ + c * ⟪FR u x, FR u x⟫) = z ^ 2 * (gNorm ^ 2 * ∑ m ∈ Finset.range n, w m * hF (t m • Lm) r r) + 2 * z * (gNorm ^ 2 * fN r u) + (gNorm ^ 2 * fT u u + c * (gNorm ^ 2 * fN u u))
  refine nonneg_of_mul_nonneg_right (le_of_le_of_eq (integral_nonneg fun p => ?_) (C.trans (by ring))) (pow_pos gN0 2)
  --> p : X
  --> ⊢ 0 p ≤ z ^ 2 * ((∑ m ∈ Finset.range n, w m * Real.exp (-t m * (⟪p, (act Lm) p⟫ / 2))) * ⟪FR r p, FR r p⟫) + 2 * z * ⟪FR r p, FR u p⟫ + (⟪p, (act Lm) p⟫ / 2 * ⟪FR u p, FR u p⟫ + c * ⟪FR u p, FR u p⟫)
  obtain ⟨_, -, -, q⟩ := msq Lm_p
  --> w✝ : M3;  q : ∀ (x : X), ⟪x, (act Lm) x⟫ = ‖(act w✝) x‖ ^ 2
  have x0 : 0 ≤ ⟪p, act Lm p⟫/2 := by rw [q]; /-> ⊢ 0 ≤ ‖(act w✝) p‖ ^ 2 / 2 -/ positivity
  dsimp only [Pi.zero_apply]
  --> ⊢ 0 ≤ z ^ 2 * ((∑ m ∈ Finset.range n, w m * Real.exp (-t m * (⟪p, (act Lm) p⟫ / 2))) * ⟪FR r p, FR r p⟫) + 2 * z * ⟪FR r p, FR u p⟫ + (⟪p, (act Lm) p⟫ / 2 * ⟪FR u p, FR u p⟫ + c * ⟪FR u p, FR u p⟫)
  generalize ⟪p, act Lm p⟫/2 = x at x0
  --> x : ℝ;  x0 : 0 ≤ x
  --> ⊢ 0 ≤ z ^ 2 * ((∑ m ∈ Finset.range n, w m * Real.exp (-t m * x)) * ⟪FR r p, FR r p⟫) + 2 * z * ⟪FR r p, FR u p⟫ + (x * ⟪FR u p, FR u p⟫ + c * ⟪FR u p, FR u p⟫)
  have a := real_inner_self_nonneg (x := z • FR r p + (x+c) • FR u p)
  --> a : 0 ≤ ⟪z • FR r p + (x + c) • FR u p, z • FR r p + (x + c) • FR u p⟫
  simp only [inner_add_left, inner_add_right, real_inner_smul_left, real_inner_smul_right, real_inner_comm (FR r p) (FR u p)] at a
  --> a : 0 ≤ z * (z * ⟪FR r p, FR r p⟫) + z * ((x + c) * ⟪FR r p, FR u p⟫) + ((x + c) * (z * ⟪FR r p, FR u p⟫) + (x + c) * ((x + c) * ⟪FR u p, FR u p⟫))
  have b := real_inner_self_nonneg (x := FR r p)
  --> b : 0 ≤ ⟪FR r p, FR r p⟫
  refine nonneg_of_mul_nonneg_right ?_ (show 0 < x+c by positivity)
  --> ⊢ 0 ≤ (x + c) * (… + …)
  linear_combination a + z^2 * ⟪FR r p, FR r p⟫ * H x x0
lemma gA_d {A : M3} (h : A.PosDef) (x) : HasFDerivAt (gA A) (-gA A x • innerSL ℝ (act A x)) x := by
  refine (((hasFDerivAt_id x).inner ℝ (act A).hasFDerivAt).neg.mul_const (2⁻¹:ℝ)).exp.congr_fderiv (ContinuousLinearMap.ext fun v => ?_)
  --> v : X
  --> ⊢ (Real.exp ((-fun t => ⟪id t, (act A) t⟫) x * 2⁻¹) • 2⁻¹ • -fderivInnerCLM ℝ (id x, (act A) x) ∘SL (ContinuousLinearMap.id ℝ X).prod (act A)) v = (-gA A x • (innerSL ℝ) ((act A) x)) v
  have := act_T A x v; rw [psT h.posSemidef] at this
  --> this : ⟪(act A) x, v⟫ = ⟪x, (act A) v⟫
  simp [gA, ← this, real_inner_comm v, div_eq_mul_inv]; /-> ⊢ 2⁻¹ * (⟪v, (act A) x⟫ + ⟪v, (act A) x⟫) = ⟪v, (act A) x⟫ -/ ring
@[fun_prop] lemma gA_s (A n) : ContDiff ℝ n (gA A) := ((contDiff_id.inner ℝ (act A).contDiff).neg.div_const 2).exp
lemma gA_dd {A : M3} (h : A.PosDef) : DD (gA A) := ⟨gA_s _ _, gA_rd h, fun v => ((gA_rd h).lin (-(innerSL ℝ v).comp (act A))).congr fun x => by simp [(gA_d h x).fderiv, real_inner_comm v, mul_comm]⟩
def kl (A : M3) (x : X) : ℝ := ∑ k, ∑ p, ∑ q, Lm p q / 2 * (A p q - act A x (p, k) * act A x (q, k))
lemma gA_T {A : M3} (h : A.PosDef) : RD (fun x => kl A x * gA A x) ∧ ∀ u, DD u → fT (gA A) u = fN (fun x => kl A x * gA A x) u := by
  let L (p k) : X →L[ℝ] ℝ := (EuclideanSpace.proj (p, k)).comp (act A)
  have g := gA_rd h
  --> g : RD (gA A)
  have R (k p q) : RD fun x => (A p q - act A x (p, k) * act A x (q, k)) * gA A x := ((g.cm (A p q)).add ((g.lin (L p k)).lin (-L q k))).congr fun x => by simp [L]; /-> k p q : Fin 3;  x : X  ⊢ A p q * gA A x + -(((act A) x).ofLp (q, k) * (((act A) x).ofLp (p, k) * gA A x)) = (A p q - ((act A) x).ofLp (p, k) * ((act A) x).ofLp (q, k)) * gA A x -/ ring
  refine ⟨(RD.sum .univ fun k _ => RD.sum .univ fun p _ => RD.sum .univ fun q _ => (R k p q).cm (Lm p q/2)).congr fun x => by simp only [kl, Finset.sum_mul, mul_assoc], fun u d => ?_⟩
  --> u : X → ℝ;  d : DD u
  rw [fT, ((gA_dd h).T d).e]; simp only [fN, kl, Finset.sum_mul]
  --> ⊢ ∑ k, ∑ p, ∑ q, Lm p q / 2 * ∫ (x : X), (fderiv ℝ (gA A) x) (bX p k) * (fderiv ℝ u x) (bX q k) = ∫ (x : X), ∑ x_1, ∑ x_2, ∑ i, Lm x_2 i / 2 * (A x_2 i - ((act A) x).ofLp (x_2, x_1) * ((act A) x).ofLp (i, x_1)) * gA A x * u x
  refine (HI.sum _ fun k _ => HI.sum _ fun p _ => HI.sum _ fun q _ => ?_).e.symm
  --> k : Fin 3;  x✝² : k ∈ Finset.univ;  p : Fin 3;  x✝¹ : p ∈ Finset.univ;  q : Fin 3
  --> x✝ : q ∈ Finset.univ
  --> ⊢ HI volume (fun x => Lm p q / 2 * (A p q - ((act A) x).ofLp (p, k) * ((act A) x).ofLp (q, k)) * gA A x * u x) (Lm p q / 2 * …)
  have i := ((R k p q).mul d.r).i (μ := volume)
  --> i : Integrable (fun x => (A p q - ((act A) x).ofLp (p, k) * ((act A) x).ofLp (q, k)) * gA A x * u x) volume
  have j := (((gA_dd h).p (bX p k)).mul (d.p (bX q k))).i (μ := volume)
  --> j : Integrable (fun x => (fderiv ℝ (gA A) x) (bX p k) * (fderiv ℝ u x) (bX q k)) volume
  have e : act A (bX q k) (p, k) = A p q := by simp [act_ap, bX]
  have := ibpX (fun x => ((L p k).hasFDerivAt.mul (gA_d h x)).mul (d.hd x)) (bX q k) (fun x => by simp [L, (gA_d h x).fderiv, bX_i, e]; ring) ((g.lin _).mul d.r).i (i.sub j)
  --> this : ∫ (x : X), ((fun x => (A p q - ((act A) x).ofLp (p, k) * ((act A) x).ofLp (q, k)) * gA A x * u x) - fun x => (fderiv ℝ (gA A) x) (bX p k) * (fderiv ℝ u x) (bX q k)) x = 0
  rw [integral_sub' i j, sub_eq_zero] at this
  --> this : ∫ (a : X), (A p q - ((act A) a).ofLp (p, k) * ((act A) a).ofLp (q, k)) * gA A a * u a ∂volume = ∫ (a : X), (fderiv ℝ (gA A) a) (bX p k) * (fderiv ℝ u a) (bX q k) ∂volume
  exact ((HI.mk i this).cm _).cg (fun x => by ring) rfl
end
structure Sy (u : X → ℝ) : Prop where
  s : ∀ x, u (sw x) = u x
  r : ∀ g x, u (rX g x) = u x
def Ds : Submodule ℝ (X → ℝ) where
  carrier := {u | DD u ∧ Sy u}
  zero_mem' := ⟨TF.dd ⟨contDiff_const, .zero⟩, fun _ => rfl, fun _ _ => rfl⟩
  add_mem' a b := ⟨a.1.add b.1, by simp [a.2.s, b.2.s], by simp [a.2.r, b.2.r]⟩
  smul_mem' c _ a := ⟨a.1.smul c, by simp [a.2.s], by simp [a.2.r]⟩
def Ls : Submodule ℝ (X → ℝ) where
  carrier := {u | L12 u}
  zero_mem' := RD.zero.l12
  add_mem' a b := L12.add a b
  smul_mem' c _ a := L12.cm a c
def mkS {M : Type*} [AddCommGroup M] [Module ℝ M] (f : M → M → ℝ) (s : ∀ a b, f a b = f b a) (h : ∀ a b c, f (a+b) c = f a c + f b c) (k : ∀ (t : ℝ) a b, f (t • a) b = t * f a b) : M →ₗ[ℝ] M →ₗ[ℝ] ℝ :=
  .mk₂ ℝ f h k (fun a b c => by simp only [s a, h]) fun t a b => by simp only [s a, k, smul_eq_mul]
lemma fN_s (u v) : fN u v = fN v u := by simp only [fN, mul_comm]
def fQ (e : ℝ) (u v : X → ℝ) : ℝ := fT u v + fU u v - e * fN u v
def qd (e : ℝ) (u v : X → ℝ) (x : X) : ℝ := tq (fderiv ℝ u x) (fderiv ℝ v x) + (pot x - e) * (u x * v x)
lemma DD.Q {u v} (h : DD u) (k : DD v) (e) : HI volume (qd e u v) (fQ e u v) :=
  (((HI.mk (h.T k).i rfl).add ⟨h.U k, rfl⟩).add ((HI.mk (h.N k) rfl).cm (-e))).cg (fun x => by unfold qd; ring) (by unfold fQ fT fU fN; /-> ⊢ ((∫ (x : X), tq (fderiv ℝ u x) (fderiv ℝ v x)) + ∫ (x : X), pot x * (u x * v x)) + -e * ∫ (x : X), u x * v x = ((∫ (x : X), tq (fderiv ℝ u x) (fderiv ℝ v x)) + ∫ (x : X), pot x * (u x * v x)) - e * ∫ (x : X), u x * v x -/ ring)
lemma fQ_s (e u v) : fQ e u v = fQ e v u := by simp only [fQ, fT, fU, fN, mul_comm, tq_s (fderiv ℝ u _)]
def bQ (e : ℝ) : Ds →ₗ[ℝ] Ds →ₗ[ℝ] ℝ := mkS (fun u v => fQ e u v) (fun _ _ => fQ_s _ _ _)
  (fun a b c => ((a+b).2.1.Q c.2.1 e).e.symm.trans (((a.2.1.Q c.2.1 e).add (b.2.1.Q c.2.1 e)).cg (fun x => by simp only [qd, Submodule.coe_add, ((a.2.1.hd x).add (b.2.1.hd x)).fderiv, tq_a, Pi.add_apply]; ring) rfl).e)
  fun t a c => ((t • a).2.1.Q c.2.1 e).e.symm.trans (((a.2.1.Q c.2.1 e).cm t).cg (fun x => by simp only [qd, Submodule.coe_smul, ((a.2.1.hd x).const_smul t).fderiv, tq_m, Pi.smul_apply, smul_eq_mul]; ring) rfl).e
lemma FR_a (a b : Ls) (p) : FR ↑(a+b) p = FR a p + FR b p := by
  simp only [FR, FT, Submodule.coe_add, Pi.add_apply, Complex.ofReal_add, add_mul]
  --> ⊢ ∫ (x : X), ↑(↑a x) * ei ⟪p, x⟫ + ↑(↑b x) * ei ⟪p, x⟫ = (∫ (x : X), ↑(↑a x) * ei ⟪p, x⟫) + ∫ (x : X), ↑(↑b x) * ei ⟪p, x⟫
  exact integral_add (ei_i (L12.c a.2).i (by fun_prop)) (ei_i (L12.c b.2).i (by fun_prop))
lemma FR_m (t : ℝ) (a : Ls) (p) : FR ↑(t • a) p = t • FR a p := by simp [FR, FT, mul_assoc, integral_const_mul]
lemma hF_s (C f g) : hF C f g = hF C g f := by simp only [hF, real_inner_comm]
def bH (t : ℝ) : Ls →ₗ[ℝ] Ls →ₗ[ℝ] ℝ := mkS (fun u v => hF (|t| • Lm) u v) (fun _ _ => hF_s _ _ _)
  (fun a b c => by
    --> ⊢ hF (|t| • Lm) ↑(a + b) ↑c = hF (|t| • Lm) ↑a ↑c + hF (|t| • Lm) ↑b ↑c
    have p := Lm_p.smul (abs_nonneg t)
    --> p : (|t| • Lm).PosSemidef
    simp only [hF, FR_a, inner_add_left, add_mul]; /-> ⊢ (∫ (p : X), ⟪FR (↑a) p, FR (↑c) p⟫ * gA (|t| • Lm) p + ⟪FR (↑b) p, FR (↑c) p⟫ * gA (|t| • Lm) p) / gNorm ^ 2 = (∫ (p : X), ⟪FR (↑a) p, FR (↑c) p⟫ * gA (|t| • Lm) p) / gNorm ^ 2 + (∫ (p : X), ⟪FR (↑b) p, FR (↑c) p⟫ * gA (|t| • Lm) p) / gNorm ^ 2 -/ rw [integral_add (hF_i p a.2 c.2).1.i (hF_i p b.2 c.2).1.i, add_div])
  fun t a b => by simp only [hF, FR_m, real_inner_smul_left, mul_assoc, integral_const_mul, mul_div_assoc]
lemma hF_sw (t : ℝ) (f g : X → ℝ) : hF (t • Lm) (fun x => f (sw x)) (fun x => g (sw x)) = hF (t • Lm) f g := by
  have e (f : X → ℝ) (p) : FR (fun x => f (sw x)) p = FR f (sw p) := by
    symm; rw [FR, FT, ← iso_int sw]; /-> ⊢ ∫ (x : X), ↑(f (sw x)) * ei ⟪sw p, sw x⟫ = FR (fun x => f (sw x)) p -/ simp [FR, FT]
  have k (p) : gA (t • Lm) (sw p) = gA (t • Lm) p := by simp [gA, act_e, Lm_e, Fin.sum_univ_three, sg]; ring
  symm; rw [hF, ← iso_int sw]; /-> ⊢ (∫ (x : X), ⟪FR f (sw x), FR g (sw x)⟫ * gA (t • Lm) (sw x)) / gNorm ^ 2 = hF (t • Lm) (fun x => f (sw x)) fun x => g (sw x) -/ simp only [hF, e, k]

end Sol
end
set_option maxHeartbeats 1000000
noncomputable section
namespace Sol
open MeasureTheory Set Filter Topology Numerics
open scoped RealInnerProductSpace
def Dp (p : Fin 3) : V →L[ℝ] X := eX.symm.toContinuousLinearMap.comp (ContinuousLinearMap.single ℝ (fun _ : Fin 3 => V) p)
def Lq (p : Fin 3) : X →L[ℝ] V := (ContinuousLinearMap.proj p).comp eX.toContinuousLinearMap
@[simp] lemma Lq_e (p x) : Lq p x = eX x p := rfl
@[simp] lemma Dp_e (p v q) : eX (Dp p v) q = if q = p then v else 0 := by simp [Dp, Pi.single_apply]
lemma Dp_b (p k) : Dp p (ee k) = bX p k := by
  ext ⟨q, l⟩; rw [← eX_ap, Dp_e]; /-> q l : Fin 3  ⊢ (if q = p then ee k else 0).ofLp l = (bX p k).ofLp (q, l) -/ by_cases h : q = p <;> simp [h, bX, ee]
lemma tq_v (a : X →L[ℝ] ℝ) (G : Fin 3 → V) (h : ∀ p v, ⟪G p, v⟫ = a (Dp p v)) : tq a a = ∑ p, ∑ q, Lm p q / 2 * ⟪G p, G q⟫ := by
  have e (p k) : a (bX p k) = G p k := by rw [← Dp_b, ← h]; /-> ⊢ ⟪G p, ee k⟫ = (G p).ofLp k -/ simp [ee, EuclideanSpace.inner_single_right]
  simp only [tq, e, inner3, Fin.sum_univ_three]; ring
def CI (G : ℝ → X → ℝ) : Prop := ∃ c : ℝ → ℝ, Continuous c ∧ ∀ t, HI volume (G t) (c t)
lemma CI.add {G H} (a : CI G) (b : CI H) : CI fun t x => G t x + H t x := by
  obtain ⟨c, c1, c2⟩ := a; obtain ⟨d, d1, d2⟩ := b
  --> c : ℝ → ℝ;  c1 : Continuous c;  c2 : ∀ (t : ℝ), HI volume (G t) (c t);  d : ℝ → ℝ;  d1 : Continuous d
  --> d2 : ∀ (t : ℝ), HI volume (H t) (d t)
  exact ⟨_, c1.add d1, fun t => (c2 t).add (d2 t)⟩
lemma CI.sum {G : Fin 3 → ℝ → X → ℝ} (a : ∀ i, CI (G i)) : CI fun t x => ∑ i, G i t x := by
  simp only [Fin.sum_univ_three]; /-> ⊢ CI fun t x => G 0 t x + G 1 t x + G 2 t x -/ exact ((a 0).add (a 1)).add (a 2)
lemma CI.b (n : ℕ) {b f : X → ℝ} (c : Continuous b) (r : RD b) (i : Integrable f) : CI fun t x => t^n * (b (t • x) * f x) := by
  obtain ⟨C, h⟩ := r.b 0
  --> C : ℝ;  h : ∀ (x : X), (1 + ‖x‖) ^ 0 * |b x| ≤ C
  simp only [pow_zero, one_mul] at h
  --> h : ∀ (x : X), |b x| ≤ C
  have I (t : ℝ) : Integrable fun x => b (t • x) * f x := i.bdd_mul (c := C) (Continuous.aestronglyMeasurable (by fun_prop)) (.of_forall fun x => h _)
  refine ⟨fun t => t^n * ∫ x, b (t • x) * f x, (continuous_pow n).mul ?_, fun t => (HI.mk (I t) rfl).cm _⟩
  --> ⊢ Continuous fun t => ∫ (x : X), b (t • x) * f x
  exact continuous_of_dominated (fun t => (I t).1) (fun t => .of_forall fun x => by rw [norm_mul]; exact mul_le_mul_of_nonneg_right (h _) (norm_nonneg _)) (i.norm.const_mul C) (.of_forall fun x => by fun_prop)
lemma CI.t {G H : ℝ → X → ℝ} {f : X → ℝ} (a : CI G) (e : ∀ t x, H t x = G t x) (z : ∀ x, f x = G 0 x) : Tendsto (fun t => ∫ x, H t x) (𝓝[>] 0) (𝓝 (∫ x, f x)) := by
  obtain ⟨c, c1, c2⟩ := a
  --> c : ℝ → ℝ;  c1 : Continuous c;  c2 : ∀ (t : ℝ), HI volume (G t) (c t)
  simp only [e, z, (c2 _).e]; /-> ⊢ Tendsto (fun t => c t) (𝓝[>] 0) (𝓝 (c 0)) -/ exact c1.continuousWithinAt
def bmp (x : X) : ℝ := Real.smoothTransition (1 - ‖x‖^2)
lemma bmp_s (n : ℕ∞) : ContDiff ℝ n bmp := Real.smoothTransition.contDiff.comp (contDiff_const.sub (contDiff_norm_sq ℝ))
lemma bmp_t : TF bmp := ⟨bmp_s 1, .intro (isCompact_closedBall 0 1) fun x h => Real.smoothTransition.zero_of_nonpos (by simp at h; /-> h : 1 < ‖x‖  ⊢ 1 - ‖x‖ ^ 2 ≤ 0 -/ nlinarith)⟩
lemma sc_d {u} (h : DD u) (t : ℝ) (x) : HasFDerivAt (fun x => u (t • x)) (t • fderiv ℝ u (t • x)) x :=
  ((h.hd _).comp x ((hasFDerivAt_id x).const_smul t)).congr_fderiv (by ext; /-> ⊢ (fderiv ℝ u ((t • id) x) ∘SL (t • ContinuousLinearMap.id ℝ X)) x✝ = (t • fderiv ℝ u (t • x)) x✝ -/ simp)
lemma tq_2 (s t : ℝ) (a b) : tq (s • a + t • b) (s • a + t • b) = s^2 * tq a a + 2*s*t*tq a b + t^2 * tq b b := by
  simp only [tq_a, tq_m]; rw [tq_s a, tq_s b]; simp only [tq_a, tq_m, tq_s b a]; /-> ⊢ s * (s * tq a a + t * tq a b) + t * (s * tq a b + t * tq b b) = … -/ ring
lemma cutoff {u} (h : u ∈ Ds) : ∃ w : ℝ → X → ℝ, (∀ᶠ t in 𝓝[>] 0, TF (w t) ∧ Sy (w t) ∧ (ContDiff ℝ (⊤ : ℕ∞) u → ContDiff ℝ (⊤ : ℕ∞) (w t))) ∧
    (∀ e, Tendsto (fun t => fQ e (w t) (w t)) (𝓝[>] 0) (𝓝 (fQ e u u))) ∧ ∀ f, RD f → Tendsto (fun t => fN f (w t)) (𝓝[>] 0) (𝓝 (fN f u)) := by
  obtain ⟨d, s⟩ := h
  --> d : DD u;  s : Sy u
  have b := bmp_t; have c := b.c; have dc := b.dc
  --> b : TF bmp;  c : Continuous bmp;  dc : Continuous (fderiv ℝ bmp)
  have z : bmp 0 = 1 := by simp [bmp]
  have A : ∀ᶠ t : ℝ in 𝓝[>] 0, TF fun x => bmp (t • x) * u x := eventually_nhdsWithin_of_forall fun t k => ⟨(b.d.comp (contDiff_const_smul t)).mul d.d, (b.s.comp_smul (ne_of_gt k)).mul_right⟩
  refine ⟨fun t x => bmp (t • x) * u x, A.mono fun t k => ⟨k, ⟨by simp [bmp, norm_smul, s.s], by simp [bmp, norm_smul, s.r]⟩, ((bmp_s _).comp (contDiff_const_smul t)).mul⟩, fun e => ?_, fun f r => ?_⟩
  --> e : ℝ
  --> ⊢ Tendsto (fun t => fQ e ((fun t x => bmp (t • x) * u x) t) ((fun t x => bmp (t • x) * u x) t)) (𝓝[>] 0) (𝓝 (fQ e u u))
  · refine Tendsto.congr' (A.mono fun t k => (k.dd.Q k.dd e).e) ?_
    --> ⊢ Tendsto (fun t => ∫ (x : X), qd e (fun x => bmp (t • x) * u x) (fun x => bmp (t • x) * u x) x) (𝓝[>] 0) (𝓝 (fQ e u u))
    rw [← (d.Q d e).e]
    --> ⊢ Tendsto … (𝓝[>] 0) (𝓝 (∫ (x : X), qd e u u x))
    have c2 : Continuous fun x => tq (fderiv ℝ bmp x) (fderiv ℝ bmp x) := by unfold tq; /-> ⊢ Continuous fun x => ∑ k, ∑ p, ∑ q, Lm p q / 2 * ((fderiv ℝ bmp x) (bX p k) * (fderiv ℝ bmp x) (bX q k)) -/ fun_prop
    refine (((CI.b 0 (c.mul c) (b.dd.r.mul b.dd.r) (d.Q d e).i).add (CI.b 2 c2 (b.rd (.cont c2) fun x _ k => by simp [k, tq]) (d.N d))).add
      (CI.sum fun k => CI.sum fun p => CI.sum fun q => CI.b 1 (b := fun x => bmp x * fderiv ℝ bmp x (bX q k)) (by fun_prop) (b.dd.r.mul (b.dd.p _)) ((d.r.mul (d.p (bX p k))).cm (Lm p q)).i)).t (fun t x => ?_) (by simp [z])
    --> t : ℝ;  x : X
    --> ⊢ … = t ^ 0 * ((bmp * bmp) (t • x) * qd e u u x) + t ^ 2 * (tq (fderiv ℝ bmp (t • x)) (fderiv ℝ bmp (t • x)) * (u x * u x)) + ∑ i, ∑ i_1, ∑ i_2, t ^ 1 * (bmp (t • x) * (fderiv ℝ bmp (t • x)) (bX i_2 i) * (Lm i_1 i_2 * (u x * (fderiv ℝ u x) (bX i_1 i))))
    simp only [qd, ((sc_d b.dd t x).fun_mul (d.hd x)).fderiv, smul_smul, tq_2, Pi.mul_apply]
    --> ⊢ bmp (t • x) ^ 2 * tq (fderiv ℝ u x) (fderiv ℝ u x) + 2 * bmp (t • x) * (u x * t) * tq (fderiv ℝ u x) (fderiv ℝ bmp (t • x)) + (u x * t) ^ 2 * … + (pot x - e) * (bmp (t • x) * u x * (bmp (t • x) * u x)) = t ^ 0 * (bmp (t • x) * bmp (t • x) * (tq (fderiv ℝ u x) (fderiv ℝ u x) + (pot x - e) * (u x * u x))) + t ^ 2 * (tq (fderiv ℝ bmp (t • x)) (fderiv ℝ bmp (t • x)) * (u x * u x)) + …
    rw [tq.eq_1 (fderiv ℝ u x) (fderiv ℝ bmp _)]; simp only [Fin.sum_univ_three]; ring
  --> f : X → ℝ;  r : RD f
  --> ⊢ Tendsto (fun t => fN f ((fun t x => bmp (t • x) * u x) t)) (𝓝[>] 0) (𝓝 (fN f u))
  · exact (CI.b 0 c b.dd.r (r.mul d.r).i).t (fun t x => by ring) (by simp [z])
def LBd (e : ℝ) : Prop := ∀ u ∈ Ds, 0 ≤ fQ e u u
lemma crude : LBd (-1.85) := fun u h => by
  --> ⊢ 0 ≤ fQ (-1.85) u u
  obtain ⟨w, a, b, -⟩ := cutoff h
  --> w : ℝ → X → ℝ
  --> a : ∀ᶠ (t : ℝ) in 𝓝[>] 0, TF (w t) ∧ Sy (w t) ∧ (ContDiff ℝ (↑⊤) u → ContDiff ℝ (↑⊤) (w t))
  --> b : ∀ (e : ℝ), Tendsto (fun t => fQ e (w t) (w t)) (𝓝[>] 0) (𝓝 (fQ e u u))
  refine ge_of_tendsto (b _) (a.mono fun t ⟨k, _⟩ => ?_)
  --> t : ℝ;  x✝ : TF (w t) ∧ Sy (w t) ∧ (ContDiff ℝ (↑⊤) u → ContDiff ℝ (↑⊤) (w t));  k : TF (w t)
  --> right✝ : Sy (w t) ∧ (ContDiff ℝ (↑⊤) u → ContDiff ℝ (↑⊤) (w t))  ⊢ 0 ≤ fQ (-1.85) (w t) (w t)
  have Q := k.dd.Q k.dd (-1.85)
  --> Q : HI volume (qd (-1.85) (w t) (w t)) (fQ (-1.85) (w t) (w t))
  rw [← Q.e]
  --> ⊢ 0 ≤ ∫ (x : X), qd (-1.85) (w t) (w t) x
  refine ((((hydro k (Lq 0) (Dp 0) (by simp) (a := 0.425) (by norm_num)).add (hydro k (Lq 1) (Dp 1) (by simp) (a := 0.425) (by norm_num))).add
    ((hydro k (Lq 2 - Lq 0) (Dp 2) (by simp) (a := 0.752) (by norm_num)).add (hydro k (Lq 2 - Lq 1) (Dp 2) (by simp) (a := 0.752) (by norm_num)))).mono Q.i (.of_forall fun x => ?_)).p
  --> x : X
  --> ⊢ 0.425 * ‖GD (w t) (Dp 0) x‖ ^ 2 + 1 / (4 * 0.425) * w t x ^ 2 - w t x ^ 2 * ‖(Lq 0) x‖⁻¹ + (0.425 * ‖GD (w t) (Dp 1) x‖ ^ 2 + 1 / (4 * 0.425) * w t x ^ 2 - w t x ^ 2 * ‖(Lq 1) x‖⁻¹) + (0.752 * ‖GD (w t) (Dp 2) x‖ ^ 2 + 1 / (4 * 0.752) * w t x ^ 2 - w t x ^ 2 * ‖(Lq 2 - Lq 0) x‖⁻¹ + (0.752 * ‖GD (w t) (Dp 2) x‖ ^ 2 + 1 / (4 * 0.752) * w t x ^ 2 - w t x ^ 2 * ‖(Lq 2 - Lq 1) x‖⁻¹)) ≤ qd (-1.85) (w t) (w t) x
  have e (p) : ‖GD (w t) (Dp p) x‖^2 = ∑ k, fderiv ℝ (w t) x (bX p k)^2 := by simp only [norm3, ← Dp_b]; /-> ⊢ ∑ x_1, (GD (w t) (Dp p) x).ofLp x_1 ^ 2 = ∑ x_1, (fderiv ℝ (w t) x) ((Dp p) (ee x_1)) ^ 2 -/ rfl
  simp only [e, qd, pot_e, ContinuousLinearMap.sub_apply, Lq_e, norm_sub_rev (eX x 2)]
  have := sq_nonneg (w t x)
  --> this : 0 ≤ w t x ^ 2  ⊢ (long)
  linarith [tq_b (fderiv ℝ (w t) x), mul_nonneg this (inv_nonneg.2 (norm_nonneg (eX x 2))), mul_nonneg this (inv_nonneg.2 (norm_nonneg (eX x 0 - eX x 1)))]
lemma LBd.sc {e} (H : LBd e) {u} (h : u ∈ Ds) {s : ℝ} (s0 : 0 < s) (s1 : s ≤ 1) : 0 ≤ s * fT u u + fU u u - e / s * fN u u := by
  obtain ⟨d, y⟩ := h
  --> d : DD u;  y : Sy u
  have R {f : X → ℝ} (r : RD f) : RD fun x => f (s • x) := ⟨r.m.comp (by fun_prop), fun n => by
    --> f : X → ℝ;  r : RD f;  n : ℕ  ⊢ ∃ C, ∀ (x : X), (1 + ‖x‖) ^ n * |f (s • x)| ≤ C
    obtain ⟨C, k⟩ := r.b n
    --> C : ℝ;  k : ∀ (x : X), (1 + ‖x‖) ^ n * |f x| ≤ C
    refine ⟨C / s^n, fun x => (le_div_iff₀' (by positivity)).2 (le_trans ?_ (k (s • x)))⟩
    --> x : X  ⊢ s ^ n * ((1 + ‖x‖) ^ n * |f (s • x)|) ≤ (1 + ‖s • x‖) ^ n * |f (s • x)|
    rw [← mul_assoc, ← mul_pow, norm_smul, Real.norm_of_nonneg s0.le]; gcongr; /-> ⊢ s * (1 + ‖x‖) ≤ 1 + s * ‖x‖ -/ linarith⟩
  have := H (fun x => u (s • x)) ⟨⟨d.d.comp (contDiff_const_smul s), R d.r, fun v => ((R (d.p v)).cm s).congr fun x => by rw [(sc_d d s x).fderiv]; rfl⟩, fun x => by simpa using y.s (s • x), fun g x => by simpa using y.r g (s • x)⟩
  --> this : 0 ≤ fQ e (fun x => u (s • x)) fun x => u (s • x)
  have p (x) : pot x = s * pot (s • x) := by
    simp only [pot, Finset.mul_sum, map_smul, norm_smul, Real.norm_of_nonneg s0.le, mul_inv, mul_left_comm s, inv_mul_cancel_left₀ s0.ne']
  have U : fU (fun x => u (s • x)) (fun x => u (s • x)) = s * ∫ x, pot (s • x) * (u (s • x) * u (s • x)) := by
    rw [fU, ← integral_const_mul]; congr 1; ext x; /-> x : X  ⊢ pot x * (u (s • x) * u (s • x)) = s * (pot (s • x) * (u (s • x) * u (s • x))) -/ rw [p x, mul_assoc]
  simp only [fQ, U, fT, fN, (sc_d d s _).fderiv, tq_mm, integral_const_mul] at this
  --> this : 0 ≤ ((s ^ 2 * ∫ (a : X), tq (fderiv ℝ u (s • a)) (fderiv ℝ u (s • a))) + s * ∫ (x : X), pot (s • x) * (u (s • x) * u (s • x))) - e * ∫ (x : X), u (s • x) * u (s • x)
  have I (f : X → ℝ) := Measure.integral_comp_smul_of_nonneg volume f s (hR := s0.le)
  --> I : ∀ (f : X → ℝ), ∫ (x : X), f (s • x) = (s ^ Module.finrank ℝ X)⁻¹ • ∫ (x : X), f x
  rw [I fun x => tq (fderiv ℝ u x) (fderiv ℝ u x), I fun x => pot x * (u x * u x), I fun x => u x * u x] at this
  --> this : 0 ≤ ((s ^ 2 * (s ^ Module.finrank ℝ X)⁻¹ • ∫ (x : X), tq (fderiv ℝ u x) (fderiv ℝ u x)) + s * (s ^ Module.finrank ℝ X)⁻¹ • ∫ (x : X), pot x * (u x * u x)) - e * (s ^ Module.finrank ℝ X)⁻¹ • ∫ (x : X), u x * u x
  refine nonneg_of_mul_nonneg_right (this.trans_eq ?_) (show 0 < s * (s^Module.finrank ℝ X)⁻¹ by positivity)
  --> ⊢ ((s ^ 2 * (s ^ Module.finrank ℝ X)⁻¹ • ∫ (x : X), tq (fderiv ℝ u x) (fderiv ℝ u x)) + s * (s ^ Module.finrank ℝ X)⁻¹ • ∫ (x : X), pot x * (u x * u x)) - e * (s ^ Module.finrank ℝ X)⁻¹ • ∫ (x : X), u x * u x = s * (s ^ Module.finrank ℝ X)⁻¹ * (s * fT u u + fU u u - e / s * fN u u)
  change s^2 * (_ * fT u u) + s * (_ * fU u u) - e * (_ * fN u u) = _
  --> ⊢ s ^ 2 * ((s ^ Module.finrank ℝ X)⁻¹ * fT u u) + s * ((s ^ Module.finrank ℝ X)⁻¹ * fU u u) - e * ((s ^ Module.finrank ℝ X)⁻¹ * fN u u) = …
  field_simp
@[fun_prop] lemma rX_c : Continuous rX := continuous_clm_apply.2 fun x => eX.symm.continuous.comp (continuous_pi fun p => ro_c.clm_apply (continuous_const (y := eX x p)))
def rE (g : O3) : X ≃ₗᵢ[ℝ] X := LinearIsometry.toLinearIsometryEquiv ⟨(rX g).toLinearMap, rX_n g⟩ rfl
lemma HI.iso {f : X → ℝ} {a} (h : HI volume f a) (e : X ≃ₗᵢ[ℝ] X) : HI volume (fun x => f (e x)) a :=
  ⟨e.measurePreserving.integrable_comp_of_integrable h.i, (iso_int e f).trans h.e⟩
lemma avg {f : X → ℝ} (m : Measurable f) {a} (h : HI volume f a) : HI volume (fun x => ∫ g, f (rX g x) ∂hO) a := by
  have A (g) : HI volume (fun x => f (rX g x)) a := h.iso (rE g)
  have B (g) : ∫ x, ‖f (rX g x)‖ = ∫ x, ‖f x‖ := iso_int (rE g) fun x => ‖f x‖
  have I : Integrable (fun p : O3 × X => f (rX p.1 p.2)) (hO.prod volume) :=
    (integrable_prod_iff (m.comp (Continuous.measurable (f := fun p : O3 × X => rX p.1 p.2) (by fun_prop))).aestronglyMeasurable).2 ⟨.of_forall fun g => (A g).i, by simp only [Function.comp, B]; /-> ⊢ Integrable (fun x => ∫ (x : X), ‖f x‖) hO -/ exact integrable_const _⟩
  refine ⟨I.integral_prod_right, ?_⟩
  --> ⊢ ∫ (x : X), ∫ (g : O3), f ((rX g) x) ∂hO = a
  rw [← integral_integral_swap (f := fun g x => f (rX g x)) I]; /-> ⊢ ∫ (x : O3), ∫ (y : X), f ((rX x) y) ∂hO = a -/ simp [(A _).e]
lemma tq_r (a : X →L[ℝ] ℝ) (g) : tq (a.comp (rX g)) (a.comp (rX g)) = tq a a := by
  rw [tq_v a (fun p => vec (a.comp (Dp p))) fun p v => vec_inner _ _, tq_v _ (fun p => (roE g).symm (vec (a.comp (Dp p))))]
  --> ⊢ ∑ p, ∑ q, Lm p q / 2 * ⟪(roE g).symm (vec ⇑(a ∘SL Dp p)), (roE g).symm (vec ⇑(a ∘SL Dp q))⟫ = ∑ p, ∑ q, Lm p q / 2 * ⟪vec ⇑(a ∘SL Dp p), vec ⇑(a ∘SL Dp q)⟫
  · simp only [LinearIsometryEquiv.inner_map_map]
  --> ⊢ ∀ (p : Fin 3) (v : V), ⟪(roE g).symm (vec ⇑(a ∘SL Dp p)), v⟫ = (a ∘SL rX g) ((Dp p) v)
  intro p v
  --> p : Fin 3;  v : V
  rw [← (roE g).inner_map_map, LinearIsometryEquiv.apply_symm_apply, vec_inner]
  --> ⊢ (a ∘SL Dp p) ((roE g) v) = (a ∘SL rX g) ((Dp p) v)
  refine congrArg a (eX.injective (funext fun q => ?_))
  --> q : Fin 3  ⊢ eX (↑(Dp p) ((roE g) v)) q = eX (↑(rX g) ((Dp p) v)) q
  change eX (Dp p (ro g v)) q = eX (rX g (Dp p v)) q
  by_cases h : q = p <;> simp [h]
lemma LBd.all {e} (H : LBd e) {u : X → ℝ} (h : TF u) (s : ∀ x, u (sw x) = u x) : 0 ≤ fQ e u u := by
  have c := h.c; have dc := h.dc
  --> c : Continuous u;  dc : Continuous (fderiv ℝ u)
  obtain ⟨d1, d2⟩ := param (u := fun x => u x * u x) ⟨h.d.mul h.d, h.s.mul_right⟩ (integrable_const (μ := hO) (1:ℝ)) rX rX_c (C := 1) (fun g => (rX g).opNorm_le_bound zero_le_one (by simp)) (fun x g => rX g x) (by fun_prop) fun x g => (rX g).hasFDerivAt
  --> d1 : ContDiff ℝ 1 fun x => ∫ (o : O3), 1 * (u ((rX o) x) * u ((rX o) x)) ∂hO
  --> d2 : ∀ (x v : X), (fderiv ℝ (fun x => ∫ (o : O3), 1 * (u ((rX o) x) * u ((rX o) x)) ∂hO) x) v = ∫ (o : O3), 1 * (fderiv ℝ (fun x => u x * u x) ((rX o) x)) ((rX o) v) ∂hO
  simp only [one_mul] at d1 d2
  --> d1 : ContDiff ℝ 1 fun x => ∫ (o : O3), u ((rX o) x) * u ((rX o) x) ∂hO
  --> d2 : ∀ (x v : X), (fderiv ℝ (fun x => ∫ (o : O3), u ((rX o) x) * u ((rX o) x) ∂hO) x) v = ∫ (o : O3), … ∂hO
  set r := fun x => ∫ g, u (rX g x) * u (rX g x) ∂hO
  have r0 (x) : 0 ≤ r x := integral_nonneg fun _ => mul_self_nonneg _
  have ct : Continuous fun x => tq (fderiv ℝ u x) (fderiv ℝ u x) := by unfold tq; /-> ⊢ Continuous fun x => ∑ k, ∑ p, ∑ q, Lm p q / 2 * ((fderiv ℝ u x) (bX p k) * (fderiv ℝ u x) (bX q k)) -/ fun_prop
  have T := avg ct.measurable (a := fT u u) ⟨(h.dd.T h.dd).i, rfl⟩
  --> T : HI volume (fun x => ∫ (g : O3), tq (fderiv ℝ u ((rX g) x)) (fderiv ℝ u ((rX g) x)) ∂hO) (fT u u)
  have W {v} (k : DD v) : HI volume (fun x => (pot x - e) * (v x * v x)) (fQ e v v - fT v v) := ((k.Q k e).add ((HI.mk (k.T k).i rfl).cm (-1))).cg (fun x => by unfold qd; ring) (by unfold fT; /-> v : X → ℝ;  k : DD v  ⊢ fQ e v v + -1 * ∫ (x : X), tq (fderiv ℝ v x) (fderiv ℝ v x) = fQ e v v - ∫ (x : X), tq (fderiv ℝ v x) (fderiv ℝ v x) -/ ring)
  have U := avg (by fun_prop) (W h.dd)
  --> U : HI volume (fun x => ∫ (g : O3), (pot ((rX g) x) - e) * (u ((rX g) x) * u ((rX g) x)) ∂hO) (fQ e u u - fT u u)
  simp only [pot_r, integral_const_mul] at U
  --> U : HI volume (fun x => (pot x - e) * ∫ (a : O3), u ((rX a) x) * u ((rX a) x) ∂hO) (fQ e u u - fT u u)
  let v (t : ℝ) (x) := √(r x + t^2) - |t|
  have C : Continuous fun t => ∫ x, (pot x - e) * (v t x * v t x) := by
    have := d1.continuous.measurable
    --> this : Measurable r
    refine continuous_of_dominated (fun t => Measurable.aestronglyMeasurable (by simp only [v]; clear_value r; fun_prop)) (fun t => .of_forall fun x => ?_) U.i.norm (.of_forall fun x => by simp only [v]; /-> x : X  ⊢ Continuous fun x_1 => (pot x - e) * ((√(r x + x_1 ^ 2) - |x_1|) * (√(r x + x_1 ^ 2) - |x_1|)) -/ fun_prop)
    --> t : ℝ;  x : X
    --> ⊢ ‖(pot x - e) * (v t x * v t x)‖ ≤ ‖(pot x - e) * ∫ (a : O3), u ((rX a) x) * u ((rX a) x) ∂hO‖
    rw [norm_mul, norm_mul (_ - e), Real.norm_of_nonneg (mul_self_nonneg _), Real.norm_of_nonneg (r0 x)]
    --> ⊢ ‖pot x - e‖ * (v t x * v t x) ≤ ‖pot x - e‖ * r x
    refine mul_le_mul_of_nonneg_left ?_ (norm_nonneg _)
    --> ⊢ v t x * v t x ≤ r x
    have a : |t| ≤ √(r x + t^2) := Real.abs_le_sqrt (by linarith [r0 x])
    simp only [v]; /-> ⊢ (√(r x + t ^ 2) - |t|) * (√(r x + t ^ 2) - |t|) ≤ r x -/ nlinarith [Real.sq_sqrt (add_nonneg (r0 x) (sq_nonneg t)), sq_abs t, abs_nonneg t]
  suffices -fT u u ≤ ∫ x, (pot x - e) * (v 0 x * v 0 x) by
    --> this : -fT u u ≤ ∫ (x : X), (pot x - e) * (v 0 x * v 0 x)
    have z (x) : v 0 x * v 0 x = r x := by simp [v, r0 x]
    simp only [z] at this; /-> this : -fT u u ≤ ∫ (x : X), (pot x - e) * r x -/ linarith [this.trans_eq U.e]
  refine ge_of_tendsto (C.continuousWithinAt (s := Ioi 0) (x := 0)) (eventually_nhdsWithin_of_forall fun t (t0 : 0 < t) => ?_)
  --> t : ℝ;  t0 : 0 < t  ⊢ -fT u u ≤ ∫ (x : X), (pot x - e) * (v t x * v t x)
  have p (x) : 0 < r x + t^2 := add_pos_of_nonneg_of_pos (r0 x) (pow_pos t0 2)
  obtain ⟨R, hR⟩ := h.s.isCompact.isBounded.subset_closedBall 0
  --> R : ℝ;  hR : tsupport u ⊆ Metric.closedBall 0 R
  have k : TF (v t) := ⟨((d1.add contDiff_const).sqrt fun x => (p x).ne').sub contDiff_const, .intro (isCompact_closedBall 0 R) fun x n => by
    --> x : X;  n : x ∉ Metric.closedBall 0 R  ⊢ v t x = 0
    have (g : O3) : u (rX g x) = 0 := image_eq_zero_of_notMem_tsupport fun m => n (by simpa using hR m)
    simp [v, r, this, Real.sqrt_sq_eq_abs]⟩
  have e1 (g x) : rX g (sw x) = sw (rX g x) := eX.injective (funext fun p => by simp)
  have e2 (g f x) : rX g (rX f x) = rX (g*f) x := eX.injective (funext fun p => by simp [ro_mul])
  have Q := H (v t) ⟨k.dd, fun x => by simp only [v, r, e1, s], fun g x => by simp only [v, r, e2]; /-> g : O3;  x : X  ⊢ √(∫ (g_1 : O3), u ((rX (g_1 * g)) x) * u ((rX (g_1 * g)) x) ∂hO + t ^ 2) - |t| = √(∫ (g : O3), u ((rX g) x) * u ((rX g) x) ∂hO + t ^ 2) - |t| -/ rw [integral_mul_right_eq_self (fun g => u (rX g x) * u (rX g x))]⟩
  --> Q : 0 ≤ fQ e (v t) (v t)
  suffices fT (v t) (v t) ≤ fT u u by simp only [(W k.dd).e]; /-> this : fT (v t) (v t) ≤ fT u u  ⊢ -fT u u ≤ fQ e (v t) (v t) - fT (v t) (v t) -/ linarith
  rw [← T.e]; refine integral_mono (k.dd.T k.dd).i T.i fun x => ?_
  --> x : X
  --> ⊢ tq (fderiv ℝ (v t) x) (fderiv ℝ (v t) x) ≤ ∫ (g : O3), tq (fderiv ℝ u ((rX g) x)) (fderiv ℝ u ((rX g) x)) ∂hO
  have S0 := Real.sqrt_pos.2 (p x); have S2 := Real.sq_sqrt (p x).le
  --> S0 : 0 < √(r x + t ^ 2);  S2 : √(r x + t ^ 2) ^ 2 = r x + t ^ 2
  have D : fderiv ℝ (v t) x = _ := ((((d1.differentiable one_ne_zero x).hasFDerivAt.add_const (t^2)).sqrt (p x).ne').sub_const |t|).fderiv
  --> D : fderiv ℝ (v t) x = (1 / (2 * √(r x + t ^ 2))) • fderiv ℝ r x
  dsimp only
  generalize fderiv ℝ (v t) x = a at D
  --> a : X →L[ℝ] ℝ;  D : a = (1 / (2 * √(r x + t ^ 2))) • fderiv ℝ r x
  --> ⊢ tq a a ≤ ∫ (g : O3), tq (fderiv ℝ u ((rX g) x)) (fderiv ℝ u ((rX g) x)) ∂hO
  generalize √(r x + t^2) = S at S0 S2 D
  --> S : ℝ;  S0 : 0 < S;  S2 : S ^ 2 = r x + t ^ 2;  D : a = (1 / (2 * S)) • fderiv ℝ r x
  have J (z) : HI hO (fun g => u (rX g x) * fderiv ℝ u (rX g x) (rX g z)) (S * a z) := ⟨iO (by fun_prop), by
    --> z : X  ⊢ ∫ (x_1 : O3), u ((rX x_1) x) * (fderiv ℝ u ((rX x_1) x)) ((rX x_1) z) ∂hO = S * a z
    simp only [D, ContinuousLinearMap.smul_apply, d2, ((h.hd _).fun_mul (h.hd _)).fderiv, ContinuousLinearMap.add_apply, smul_eq_mul, ← two_mul, integral_const_mul]; /-> ⊢ … = S * (1 / (2 * S) * (2 * ∫ (a : O3), u ((rX a) x) * (fderiv ℝ u ((rX a) x)) ((rX a) z) ∂hO)) -/ field_simp⟩
  have K : HI hO (fun g => u (rX g x) * tq a ((fderiv ℝ u (rX g x)).comp (rX g))) (S * tq a a) :=
    (HI.sum .univ fun k _ => HI.sum .univ fun p _ => HI.sum .univ fun q _ => (J (bX q k)).cm (Lm p q/2 * a (bX p k))).cg (fun g => by simp only [tq, Fin.sum_univ_three, ContinuousLinearMap.comp_apply]; ring) (by simp only [tq, Fin.sum_univ_three]; ring)
  have L := ((((HI.mk (a := r x) (iO (f := fun g => u (rX g x) * u (rX g x)) (by fun_prop)) rfl).cm (tq a a)).add (K.cm (-2*S))).add ((HI.mk (iO (ct.comp' (f := fun g => rX g x) (by fun_prop))) rfl).cm (S^2))).e
  --> L : ∫ (x_1 : O3), tq a a * (u ((rX x_1) x) * u ((rX x_1) x)) + -2 * S * (u ((rX x_1) x) * tq a (fderiv ℝ u ((rX x_1) x) ∘SL rX x_1)) + S ^ 2 * tq (fderiv ℝ u ((rX x_1) x)) (fderiv ℝ u ((rX x_1) x)) ∂hO = tq a a * r x + -2 * S * (S * tq a a) + S ^ 2 * ∫ (x_1 : O3), tq (fderiv ℝ u ((rX x_1) x)) (fderiv ℝ u ((rX x_1) x)) ∂hO
  have M := le_of_le_of_eq (integral_nonneg fun g => (tq_0 (u (rX g x) • a + (-S) • (fderiv ℝ u (rX g x)).comp (rX g))).trans_eq (by rw [tq_2, tq_r]; ring)) L
  --> M : 0 ≤ tq a a * r x + -2 * S * (S * tq a a) + S ^ 2 * ∫ (x_1 : O3), tq (fderiv ℝ u ((rX x_1) x)) (fderiv ℝ u ((rX x_1) x)) ∂hO
  refine le_of_mul_le_mul_left ?_ (pow_pos S0 2)
  --> ⊢ S ^ 2 * tq a a ≤ S ^ 2 * ∫ (g : O3), tq (fderiv ℝ u ((rX g) x)) (fderiv ℝ u ((rX g) x)) ∂hO
  linear_combination M + mul_nonneg (sq_nonneg t) (tq_0 a) - tq a a * S2

end Sol
end
set_option maxHeartbeats 1000000
noncomputable section
namespace Sol
open MeasureTheory Set Filter Topology Numerics
open scoped RealInnerProductSpace
open Matrix
macro "G21%" h:term:max : term => `(($h).2.2.2.2.2.2.2.2.2.2.2.2.2.2.2.2.2.2.2.2)
def tm (m : ℕ → ℕ → ℝ) : M3 := .of fun p q => m p q
def cof (m : ℕ → ℕ → ℝ) (p q : ℕ) : ℝ := m ((q+1)%3) ((p+1)%3) * m ((q+2)%3) ((p+2)%3) - m ((q+1)%3) ((p+2)%3) * m ((q+2)%3) ((p+1)%3)
lemma tm_d (m) : (tm m).det = m 0 0 * cof m 0 0 + m 0 1 * cof m 1 0 + m 0 2 * cof m 2 0 := by simp [det_fin_three, tm, cof]; /-> ⊢ m 0 0 * m 1 1 * m 2 2 - m 0 0 * m 1 2 * m 2 1 - m 0 1 * m 1 0 * m 2 2 + m 0 1 * m 1 2 * m 2 0 + m 0 2 * m 1 0 * m 2 1 - m 0 2 * m 1 1 * m 2 0 = m 0 0 * (m 1 1 * m 2 2 - m 1 2 * m 2 1) + m 0 1 * (m 1 2 * m 2 0 - m 1 0 * m 2 2) + m 0 2 * (m 1 0 * m 2 1 - m 1 1 * m 2 0) -/ ring
lemma tm_i (m) : (tm m)⁻¹ = tm fun p q => cof m p q / (tm m).det := by
  rw [inv_def, adjugate_fin_three]; generalize (tm m).det = d
  --> d : ℝ  ⊢ (long)
  ext p q; /-> p q : Fin 3  ⊢ (long) -/ fin_cases p <;> fin_cases q <;> simp [tm, cof] <;> ring
def MA (i s : ℕ) : M3 := tm (mA i s)
lemma mA_s (i s p q) : mA i s p q = mA i s q p := by simp only [mA, basA, mul_comm]
lemma MA_d (i s) : (MA i s).det = detA i s := tm_d _
lemma MA_i (i s) : (MA i s)⁻¹ = tm (invA i s) := by rw [MA, tm_i, tm_d]; /-> ⊢ (tm fun p q => cof (mA i s) p q / (mA i s 0 0 * cof (mA i s) 0 0 + mA i s 0 1 * cof (mA i s) 1 0 + mA i s 0 2 * cof (mA i s) 2 0)) = tm (invA i s) -/ rfl
lemma MA_p (F : Facts) {i s} (h : i < nB) (k : s < 2) : (MA i s).PosDef := by
  obtain ⟨a, b, c⟩ := (G21% F).1 i h s k
  --> a : 0 < mA i s 0 0;  b : 0 < cofA i s 2 2;  c : 0 < detA i s
  refine .of_dotProduct_mulVec_pos (by ext p q; exact mA_s ..) fun x n => ?_
  --> x : Fin 3 → ℝ;  n : x ≠ 0  ⊢ 0 < star x ⬝ᵥ MA i s *ᵥ x
  have e : mA i s 0 0 * cofA i s 2 2 * (star x ⬝ᵥ MA i s *ᵥ x) = cofA i s 2 2 * (mA i s 0 0 * x 0 + mA i s 0 1 * x 1 + mA i s 0 2 * x 2)^2 + (cofA i s 2 2 * x 1 - cofA i s 1 2 * x 2)^2 + mA i s 0 0 * detA i s * x 2^2 := by
    simp [dotProduct, mulVec, Fin.sum_univ_three, MA, tm, detA, cofA, mA_s i s 1 0, mA_s i s 2 0, mA_s i s 2 1]; ring
  refine pos_of_mul_pos_right (e ▸ ?_) (mul_pos a b).le
  --> ⊢ 0 < cofA i s 2 2 * (mA i s 0 0 * x 0 + mA i s 0 1 * x 1 + mA i s 0 2 * x 2) ^ 2 + (cofA i s 2 2 * x 1 - cofA i s 1 2 * x 2) ^ 2 + mA i s 0 0 * detA i s * x 2 ^ 2
  by_cases x2 : x 2 = 0
  --> x2 : x 2 = 0
  · by_cases x1 : x 1 = 0
    --> x1 : x 1 = 0
    · have : x 0 ≠ 0 := fun z => n (by ext p; /-> z : x 0 = 0;  p : Fin 3  ⊢ x p = 0 p -/ fin_cases p <;> assumption)
      simp only [x1, x2, mul_zero, add_zero]; /-> ⊢ 0 < cofA i s 2 2 * (mA i s 0 0 * x 0) ^ 2 + (0 - 0) ^ 2 + mA i s 0 0 * detA i s * 0 ^ 2 -/ positivity
    --> x1 : ¬x 1 = 0
    · simp only [x2, mul_zero, sub_zero]; /-> ⊢ 0 < cofA i s 2 2 * (mA i s 0 0 * x 0 + mA i s 0 1 * x 1 + 0) ^ 2 + (cofA i s 2 2 * x 1) ^ 2 + mA i s 0 0 * detA i s * 0 ^ 2 -/ positivity
  --> x2 : ¬x 2 = 0
  · positivity
def rs (i s y : ℕ) (e : ℝ) (x : X) : ℝ := (y * (kl (MA i s) x + pot x) + e) * gA (MA i s) x
lemma rs_l (F : Facts) {i s} (h : i < nB) (k : s < 2) (y e) : L12 (rs i s y e) := by
  have p := MA_p F h k
  --> p : PosDef (MA i s)
  convert (((gA_T p).1.l12.add (gA_rd p).pot).cm y).add ((gA_rd p).l12.cm e) using 2; unfold rs; /-> x✝ : X  ⊢ (↑y * (kl (MA i s) x✝ + pot x✝) + e) * gA (MA i s) x✝ = ↑y * (kl (MA i s) x✝ * gA (MA i s) x✝ + pot x✝ * gA (MA i s) x✝) + e * gA (MA i s) x✝ -/ ring
lemma kl_e (i s x) : kl (MA i s) x + pot x = kin0 i s + ∑ a ∈ .range 6, kq (kin2 i s a) (chg a) (Lw (wV a) x) := by
  simp only [kq, Finset.sum_add_distrib, ← add_assoc, pot]; congr 1
  --> ⊢ kl (MA i s) x = kin0 i s + ∑ x_1 ∈ Finset.range 6, kin2 i s x_1 * ‖(Lw (wV x_1)) x‖ ^ 2
  have l1 : lam 1 0 = lam 0 1 := Lm_s 1 0
  have l2 : lam 2 0 = lam 0 2 := Lm_s 2 0
  have l3 : lam 2 1 = lam 1 2 := Lm_s 2 1
  unfold kl; xs
  simp [Finset.sum_range_succ, kin0, kin2, mQ, wV, wv, MA, tm, Lm, mA_s i s 1 0, mA_s i s 2 0, mA_s i s 2 1, l1, l2, l3]; ring
lemma wA_e (i s a) : (MA i s)⁻¹ *ᵥ wV a = fun q : Fin 3 => wA i s a q := by
  have : (MA i s)ᵀ = MA i s := by ext p q; /-> p q : Fin 3  ⊢ (MA i s)ᵀ p q = MA i s p q -/ exact mA_s ..
  rw [← this, ← transpose_nonsing_inv, MA_i]; ext q; xs; simp [tm, wA, wV]; /-> q : Fin 3  ⊢ invA i s 0 ↑q * wv a 0 + invA i s 1 ↑q * wv a 1 + invA i s 2 ↑q * wv a 2 = wv a 0 * invA i s 0 ↑q + wv a 1 * invA i s 1 ↑q + wv a 2 * invA i s 2 ↑q -/ ring
def Sm (i j s : ℕ) (t : ℝ) : M3 := (MA i 0)⁻¹ + (MA j s)⁻¹ + t • Lm
def HG (i j s y : ℕ) (e : ℝ) (z : ℕ) (f : ℝ) (v1 u1 v2 u2 : ℕ → ℝ) (r : ℕ → ℕ → ℝ) : ℝ := (y * (kin0 i 0 + ∑ a ∈ .range 6, (3 * v1 a + u1 a)) + e) * (z * (kin0 j s + ∑ a ∈ .range 6, (3 * v2 a + u2 a)) + f) + y * z * ∑ a ∈ .range 6, ∑ b ∈ .range 6, crs (v1 a) (u1 a) (v2 b) (u2 b) (r a b)
lemma heat_g (F : Facts) {i j s} (hi : i < nB) (hj : j < nB) (hs : s < 2) (y e z f) {t : ℝ} (t0 : 0 ≤ t) (s1 s2 : ℕ → ℝ) (r : ℕ → ℕ → ℝ)
    (e1 : ∀ a < 6, wV a ⬝ᵥ (MA i 0)⁻¹ *ᵥ wV a - ((MA i 0)⁻¹ *ᵥ wV a) ⬝ᵥ (Sm i j s t)⁻¹ *ᵥ ((MA i 0)⁻¹ *ᵥ wV a) = s1 a)
    (e2 : ∀ a < 6, wV a ⬝ᵥ (MA j s)⁻¹ *ᵥ wV a - ((MA j s)⁻¹ *ᵥ wV a) ⬝ᵥ (Sm i j s t)⁻¹ *ᵥ ((MA j s)⁻¹ *ᵥ wV a) = s2 a)
    (e3 : ∀ a < 6, ∀ b < 6, 0 < s1 a → r a b = ((MA i 0)⁻¹ *ᵥ wV a) ⬝ᵥ (Sm i j s t)⁻¹ *ᵥ ((MA j s)⁻¹ *ᵥ wV b) / √(s1 a) / √(s2 b)) :
    hF (t • Lm) (rs i 0 y e) (rs j s z f) = gNorm * √(1 / (Sm i j s t).det / (detA i 0 * detA j s))^3 * HG i j s y e z f (fun a => kin2 i 0 a * s1 a) (fun a => chgC a * (1/√(s1 a))) (fun a => kin2 j s a * s2 a) (fun a => chgC a * (1/√(s2 a))) r := by
  have pa := MA_p F hi two_pos; have pb := MA_p F hj hs
  --> pa : PosDef (MA i 0);  pb : PosDef (MA j s)
  obtain ⟨m, cf, H⟩ := heatCF pa pb (Lm_p.smul t0) (rfl : Sm i j s t = (MA i 0)⁻¹ + (MA j s)⁻¹ + t • Lm)
  --> m : Measure (X × X)
  --> cf : ∀ (w v : Fin 3 → ℝ), CF m (fun x => (Lw w) x.2) (fun x => (Lw v) (x.2 - x.1)) (w ⬝ᵥ (MA i 0)⁻¹ *ᵥ w - (MA i 0)⁻¹ *ᵥ w ⬝ᵥ (Sm i j s t)⁻¹ *ᵥ (MA i 0)⁻¹ *ᵥ w) (v ⬝ᵥ (MA j s)⁻¹ *ᵥ v - (MA j s)⁻¹ *ᵥ v ⬝ᵥ (Sm i j s t)⁻¹ *ᵥ (MA j s)⁻¹ *ᵥ v) ((MA i 0)⁻¹ *ᵥ w ⬝ᵥ (Sm i j s t)⁻¹ *ᵥ (MA j s)⁻¹ *ᵥ v)
  --> H : ∀ (P Q : X → ℝ) (r : ℝ), (L12 fun x => P x * gA (MA i 0) x) → (L12 fun x => Q x * gA (MA j s) x) → HI m (fun x => P x.2 * Q (x.2 - x.1)) r → (hF (t • Lm) (fun x => P x * gA (MA i 0) x) fun x => Q x * gA (MA j s) x) = gNorm * √(1 / det (Sm i j s t) / (det (MA i 0) * det (MA j s))) ^ 3 * r
  let v1 a := kin2 i 0 a * s1 a; let v2 a := kin2 j s a * s2 a; let u1 a := chgC a * (1/√(s1 a)); let u2 a := chgC a * (1/√(s2 a))
  let cr a b := crs (v1 a) (u1 a) (v2 b) (u2 b) (r a b)
  have K (a) (ha : a ∈ Finset.range 6) (b) (hb : b ∈ Finset.range 6) := (congrArg₂ (fun p q => CF _ _ _ p q _) (e1 a (Finset.mem_range.1 ha)) (e2 b (Finset.mem_range.1 hb))).mp (cf (wV a) (wV b))
  --> K : ∀ a ∈ Finset.range 6, ∀ b ∈ Finset.range 6, CF m (fun x => (Lw (wV a)) x.2) (fun x => (Lw (wV b)) (x.2 - x.1)) (s1 a) (s2 b) ((MA i 0)⁻¹ *ᵥ wV a ⬝ᵥ (Sm i j s t)⁻¹ *ᵥ (MA j s)⁻¹ *ᵥ wV b)
  have A : HI m (fun x => ∑ a ∈ .range 6, kq (kin2 i 0 a) (chg a) (Lw (wV a) x.2)) (∑ a ∈ .range 6, (3 * v1 a + u1 a)) := .sum _ fun a h => (K a h a h).m1 _ _
  have B : HI m (fun x => ∑ a ∈ .range 6, kq (kin2 j s a) (chg a) (Lw (wV a) (x.2 - x.1))) (∑ a ∈ .range 6, (3 * v2 a + u2 a)) := .sum _ fun a h => (K a h a h).symm.m1 _ _
  have D (a) (ha : a ∈ Finset.range 6) (b) (hb : b ∈ Finset.range 6) : HI m (fun x => kq (kin2 i 0 a) (chg a) (Lw (wV a) x.2) * kq (kin2 j s b) (chg b) (Lw (wV b) (x.2 - x.1))) ((3 * v1 a + u1 a) * (3 * v2 b + u2 b) + cr a b) := by
    exact (K a ha b hb).m2 _ _ _ _ _ fun p q => e3 a (Finset.mem_range.1 ha) b (Finset.mem_range.1 hb) p
  have E := HI.sum (.range 6) fun a h => HI.sum (.range 6) fun b k => D a h b k
  --> E : HI m (fun x => ∑ i_1 ∈ Finset.range 6, ∑ i_2 ∈ Finset.range 6, kq (kin2 i 0 i_1) (chg i_1) ((Lw (wV i_1)) x.2) * kq (kin2 j s i_2) (chg i_2) ((Lw (wV i_2)) (x.2 - x.1))) (∑ i ∈ Finset.range 6, ∑ i_1 ∈ Finset.range 6, ((3 * v1 i + u1 i) * (3 * v2 i_1 + u2 i_1) + cr i i_1))
  simp only [Finset.sum_add_distrib (g := cr _), Finset.sum_add_distrib (g := fun a => ∑ b ∈ .range 6, cr a b), ← Finset.sum_mul_sum] at E
  --> E : HI m (fun x => (∑ i_1 ∈ Finset.range 6, …) * ∑ j_1 ∈ Finset.range 6, kq (kin2 j s j_1) (chg j_1) ((Lw (wV j_1)) (x.2 - x.1))) ((∑ i ∈ Finset.range 6, (3 * v1 i + u1 i)) * ∑ j ∈ Finset.range 6, (3 * v2 j + u2 j) + ∑ x ∈ Finset.range 6, ∑ b ∈ Finset.range 6, cr x b)
  rw [MA_d, MA_d] at H
  --> H : ∀ (P Q : X → ℝ) (r : ℝ), (L12 fun x => P x * gA (MA i 0) x) → (L12 fun x => Q x * gA (MA j s) x) → … → … = gNorm * √(1 / det (Sm i j s t) / (detA i 0 * detA j s)) ^ 3 * r
  refine H _ _ _ (rs_l F hi two_pos y e) (rs_l F hj hs z f) (((((cf 0 0).one.cm ((y * kin0 i 0 + e) * (z * kin0 j s + f))).add (A.cm (y * (z * kin0 j s + f)))).add ((B.cm (z * (y * kin0 i 0 + e))).add (E.cm (y*z)))).cg (fun x => by simp only [kl_e]; ring) ?_)
  --> ⊢ (↑y * kin0 i 0 + e) * (↑z * kin0 j s + f) * 1 + ↑y * (↑z * kin0 j s + f) * ∑ a ∈ Finset.range 6, (3 * v1 a + u1 a) + (↑z * (↑y * kin0 i 0 + e) * ∑ a ∈ Finset.range 6, (3 * v2 a + u2 a) + ↑y * ↑z * ((∑ i ∈ Finset.range 6, (3 * v1 i + u1 i)) * ∑ j ∈ Finset.range 6, (3 * v2 j + u2 j) + ∑ x ∈ Finset.range 6, ∑ b ∈ Finset.range 6, cr x b)) = …
  simp only [HG, cr, v1, v2, u1, u2]; ring
def sy3 (a b c d e f : ℝ) : M3 := !![a, b, c; b, d, e; c, e, f]
lemma sy3_i {M : M3} (a b c d e f : ℝ) (h : M = sy3 a b c d e f) (D) (k : D = 1 / (a * (d*f-e*e) + b * (c*e-b*f) + c * (b*e-c*d))) :
    1 / M.det = D ∧ M⁻¹ = sy3 ((d*f-e*e)*D) ((c*e-b*f)*D) ((b*e-c*d)*D) ((a*f-c*c)*D) ((b*c-a*e)*D) ((a*d-b*b)*D) := by
  have : 1 / M.det = D := by rw [k, h]; congr 1; simp [det_fin_three, sy3]; /-> ⊢ a * d * f - a * e * e - b * b * f + b * e * c + c * b * e - c * d * c = a * (d * f - e * e) + b * (c * e - b * f) + c * (b * e - c * d) -/ ring
  refine ⟨this, ?_⟩
  --> ⊢ M⁻¹ = sy3 ((d * f - e * e) * D) ((c * e - b * f) * D) ((b * e - c * d) * D) ((a * f - c * c) * D) ((b * c - a * e) * D) ((a * d - b * b) * D)
  rw [inv_def, adjugate_fin_three, Ring.inverse_eq_inv, ← one_div, this, h]
  ext p q; fin_cases p <;> fin_cases q <;> simp [sy3] <;> ring
lemma tm_sy (m : ℕ → ℕ → ℝ) (h : (tm m).PosDef) : tm m = sy3 (m 0 0) (m 0 1) (m 0 2) (m 1 1) (m 1 2) (m 2 2) := by
  ext p q; have := congrFun₂ (psT h.posSemidef) p q
  --> p q : Fin 3;  this : (tm m)ᵀ p q = tm m p q
  --> ⊢ tm m p q = sy3 (m 0 0) (m 0 1) (m 0 2) (m 1 1) (m 1 2) (m 2 2) p q
  fin_cases p <;> fin_cases q <;> first | exact this.symm | rfl
lemma dif_e {a} (h : a < 6) (x y z) : dif a x y z = wv a 0 * x + wv a 1 * y + wv a 2 * z := by interval_cases a <;> simp [dif, wv] <;> ring
lemma ifz (n : ℕ) (r : ℝ) : (if n = 0 then 0 else n * r) = n * r := by split_ifs with h <;> simp [h]
lemma sum6 (f : ℕ → ℝ) : ∑ a ∈ .range 6, f a = f 0 + f 1 + f 2 + f 3 + f 4 + f 5 := by simp [Finset.sum_range_succ]
lemma asn_e (e n) : asn (e*n) e n = n * asq (e*n) := by
  by_cases a : e = 0; /-> a : e = 0 -/ · simp [asn, asq, a]
  --> a : ¬e = 0
  by_cases b : n = 0; /-> b : n = 0 -/ · simp [asn, b]
  --> b : ¬n = 0
  simp [asn, asq, a, b]; /-> ⊢ Real.arcsin (e * n) / e = n * (Real.arcsin (e * n) / (e * n)) -/ field_simp
lemma heatP_e (F : Facts) {i j s} (hi : i < nB) (hj : j < nB) (hs : s < 2) (y e z f) {t : ℝ} (t0 : 0 ≤ t) : hF (t • Lm) (rs i 0 y e) (rs j s z f) = heatP i j s y e z f t := by
  have pa := (MA_p F hi two_pos).inv; have pb := (MA_p F hj hs).inv
  --> pa : (MA i 0)⁻¹.PosDef;  pb : (MA j s)⁻¹.PosDef
  have pm : (Sm i j s t).PosDef := (pa.add pb).add_posSemidef (Lm_p.smul t0)
  have eM : Sm i j s t = tm fun p q => invA i 0 p q + invA j s p q + t * lam p q := by rw [Sm, MA_i, MA_i]; /-> ⊢ tm (invA i 0) + tm (invA j s) + t • Lm = tm fun p q => invA i 0 p q + invA j s p q + t * lam p q -/ rfl
  have sy {m} (h : (tm m).PosDef) : m 1 0 = m 0 1 ∧ m 2 0 = m 0 2 ∧ m 2 1 = m 1 2 := have k := congrFun₂ (psT h.posSemidef); ⟨k 0 1, k 0 2, k 1 2⟩
  rw [MA_i] at pa pb
  --> pa : PosDef (tm (invA i 0));  pb : PosDef (tm (invA j s))
  unfold heatP; extract_lets m00 m01 m02 m11 m12 m22 c00 c01 c02 d S00 S01 S02 S11 S12 S22 L R C V1 V2 s1 s2 n1 n2 u1 u2 v1 v2 row U1 U2
  --> m00 m01 m02 m11 m12 m22 c00 c01 c02 d S00 S01 S02 S11 S12 S22 : ℝ;  L R C V1 V2 : ℕ → ℕ → ℝ
  --> s1 s2 n1 n2 u1 u2 v1 v2 : ℕ → ℝ;  row : ℕ → ℝ → ℝ → ℝ → ℝ;  U1 U2 : ℝ
  --> ⊢ … = gNorm * √(d / (detA i 0 * detA j s)) ^ 3 * ((↑y * (kin0 i 0 + 3 * (v1 0 + v1 1 + v1 2 + v1 3 + v1 4 + v1 5) + U1) + e) * (↑z * (kin0 j s + 3 * (v2 0 + v2 1 + v2 2 + v2 3 + v2 4 + v2 5) + U2) + f) + if y * z = 0 then 0 else ↑(y * z) * (∑ a ∈ Finset.range 6, row a (dif a (C 0 0) (C 1 0) (C 2 0) * n1 a) (dif a (C 0 1) (C 1 1) (C 2 1) * n1 a) (dif a (C 0 2) (C 1 2) (C 2 2) * n1 a) - U1 * U2))
  obtain ⟨ed, iM⟩ : _ ∧ _ = sy3 S00 S01 S02 S11 S12 S22 := sy3_i m00 m01 m02 m11 m12 m22 (eM.trans (tm_sy _ (eM ▸ pm))) d rfl
  --> ed : 1 / det (Sm i j s t) = d;  iM : (Sm i j s t)⁻¹ = sy3 S00 S01 S02 S11 S12 S22
  clear_value S00 S01 S02 S11 S12 S22
  let E a q := dif a (C 0 q) (C 1 q) (C 2 q) * n1 a
  let r a b := dif b (E a 0) (E a 1) (E a 2) * n2 b
  rw [heat_g F hi hj hs y e z f t0 s1 s2 r, ed]
  --> ⊢ … * HG i j s y e z f (fun a => kin2 i 0 a * s1 a) (fun a => chgC a * (1 / √(s1 a))) (fun a => kin2 j s a * s2 a) (fun a => chgC a * (1 / √(s2 a))) r = gNorm * √(d / (detA i 0 * detA j s)) ^ 3 * …
  · refine congrArg _ (show HG i j s y e z f v1 u1 v2 u2 r = _ from ?_)
    --> ⊢ HG i j s y e z f v1 u1 v2 u2 r = … + …
    have (a : ℕ) (p q w : ℝ) : row a p q w = ∑ b ∈ .range 6, crs (v1 a) (u1 a) (v2 b) (u2 b) (dif b p q w * n2 b) + u1 a * U2 := by
      simp only [row, asn_e, sum6, U2, u2, crs]
      simp [dif, chgC, chg]; ring
    simp only [ifz, this, HG, r, E]
    rw [Finset.sum_add_distrib (g := fun a => u1 a * U2)]
    generalize (∑ a ∈ Finset.range 6, ∑ b ∈ Finset.range 6, _ : ℝ) = T
    --> T : ℝ
    --> ⊢ (↑y * (kin0 i 0 + ∑ a ∈ Finset.range 6, (3 * v1 a + u1 a)) + e) * (↑z * (kin0 j s + ∑ a ∈ Finset.range 6, (3 * v2 a + u2 a)) + f) + ↑y * ↑z * T = … + ↑(y * z) * (T + ∑ x ∈ Finset.range 6, u1 x * U2 - U1 * U2)
    simp only [sum6, U1, U2]; push_cast; ring
  --> ⊢ ∀ a < 6, wV a ⬝ᵥ (MA i 0)⁻¹ *ᵥ wV a - (MA i 0)⁻¹ *ᵥ wV a ⬝ᵥ (Sm i j s t)⁻¹ *ᵥ (MA i 0)⁻¹ *ᵥ wV a = s1 a
  · intro a h; rw [iM, MA_i]; xs
    --> a : ℕ;  h : a < 6  ⊢ (long)
    interval_cases a <;> simp [tm, sy3, s1, V1, L, wV, wv, sy pa] <;> ring
  --> ⊢ ∀ a < 6, wV a ⬝ᵥ (MA j s)⁻¹ *ᵥ wV a - (MA j s)⁻¹ *ᵥ wV a ⬝ᵥ (Sm i j s t)⁻¹ *ᵥ (MA j s)⁻¹ *ᵥ wV a = s2 a
  · intro a h; rw [iM, MA_i]; xs
    --> a : ℕ;  h : a < 6  ⊢ (long)
    interval_cases a <;> simp [tm, sy3, s2, V2, R, wV, wv, sy pb] <;> ring
  --> ⊢ ∀ a < 6, ∀ b < 6, 0 < s1 a → r a b = (MA i 0)⁻¹ *ᵥ wV a ⬝ᵥ (Sm i j s t)⁻¹ *ᵥ (MA j s)⁻¹ *ᵥ wV b / √(s1 a) / √(s2 b)
  · intro a h b k _
    --> a : ℕ;  h : a < 6;  b : ℕ;  k : b < 6;  a✝ : 0 < s1 a
    have : ((MA i 0)⁻¹ *ᵥ wV a) ⬝ᵥ (Sm i j s t)⁻¹ *ᵥ ((MA j s)⁻¹ *ᵥ wV b) = ∑ q ∈ .range 3, wv b q * dif a (C 0 q) (C 1 q) (C 2 q) := by
      rw [iM, MA_i, MA_i]; xs
      simp [tm, sy3, Finset.sum_range_succ, dif_e h, C, L, wV, sy pa, sy pb]; ring
    rw [this]; simp only [r, dif_e k, E, n1, n2, Finset.sum_range_succ, Finset.sum_range_zero]; /-> ⊢ (wv b 0 * (dif a (C 0 0) (C 1 0) (C 2 0) * (1 / √(s1 a))) + wv b 1 * (dif a (C 0 1) (C 1 1) (C 2 1) * (1 / √(s1 a))) + wv b 2 * (dif a (C 0 2) (C 1 2) (C 2 2) * (1 / √(s1 a)))) * (1 / √(s2 b)) = (0 + wv b 0 * dif a (C 0 0) (C 1 0) (C 2 0) + wv b 1 * dif a (C 0 1) (C 1 1) (C 2 1) + wv b 2 * dif a (C 0 2) (C 1 2) (C 2 2)) / √(s1 a) / √(s2 b) -/ ring
lemma heatZ_e (F : Facts) {i j s} (hi : i < nB) (hj : j < nB) (hs : s < 2) (y e z f) : hF ((0:ℝ) • Lm) (rs i 0 y e) (rs j s z f) = heatZ i j s y e z f := by
  have pa := MA_p F hi two_pos; have pb := MA_p F hj hs
  --> pa : PosDef (MA i 0);  pb : PosDef (MA j s)
  have Z {A B : M3} (pa : A.PosDef) (pb : B.PosDef) : A⁻¹ + B⁻¹ = B⁻¹ * (A + B) * A⁻¹ ∧ (∀ v w, (A⁻¹ *ᵥ v) ⬝ᵥ (A⁻¹ + B⁻¹)⁻¹ *ᵥ (B⁻¹ *ᵥ w) = v ⬝ᵥ (A+B)⁻¹ *ᵥ w) ∧ ∀ v, v ⬝ᵥ A⁻¹ *ᵥ v - (A⁻¹ *ᵥ v) ⬝ᵥ (A⁻¹ + B⁻¹)⁻¹ *ᵥ (A⁻¹ *ᵥ v) = v ⬝ᵥ (A+B)⁻¹ *ᵥ v := by
    have a := pa.det_pos.ne'.isUnit; have b := pb.det_pos.ne'.isUnit
    --> a : IsUnit (det A);  b : IsUnit (det B)
    have e : A⁻¹ + B⁻¹ = B⁻¹ * (A + B) * A⁻¹ := by rw [mul_add, add_mul, mul_assoc, mul_nonsing_inv _ a, nonsing_inv_mul _ b, mul_one, one_mul, add_comm]
    have k (v w) : (A⁻¹ *ᵥ v) ⬝ᵥ (A⁻¹ + B⁻¹)⁻¹ *ᵥ (B⁻¹ *ᵥ w) = v ⬝ᵥ (A+B)⁻¹ *ᵥ w := by
      rw [← vecMul_transpose A⁻¹, psT pa.inv.posSemidef, ← dotProduct_mulVec, e]
      --> ⊢ v ⬝ᵥ A⁻¹ *ᵥ (B⁻¹ * (A + B) * A⁻¹)⁻¹ *ᵥ B⁻¹ *ᵥ w = v ⬝ᵥ (A + B)⁻¹ *ᵥ w
      simp only [Matrix.mul_inv_rev, nonsing_inv_nonsing_inv _ a, nonsing_inv_nonsing_inv _ b, mulVec_mulVec, mul_assoc, mul_nonsing_inv _ b, mul_one, nonsing_inv_mul_cancel_left _ _ a]
    refine ⟨e, k, fun v => ?_⟩
    --> v : Fin 3 → ℝ
    rw [← k, sub_eq_iff_eq_add', ← dotProduct_add, ← mulVec_add, ← add_mulVec, mulVec_mulVec, nonsing_inv_mul _ (pa.inv.add pb.inv).det_pos.ne'.isUnit, one_mulVec, dotProduct_comm]
  obtain ⟨z1, z2, z3⟩ := Z pa pb
  --> z1 : (MA i 0)⁻¹ + (MA j s)⁻¹ = (MA j s)⁻¹ * (MA i 0 + MA j s) * (MA i 0)⁻¹
  --> z2 : ∀ (v w : Fin 3 → ℝ), (MA i 0)⁻¹ *ᵥ v ⬝ᵥ ((MA i 0)⁻¹ + (MA j s)⁻¹)⁻¹ *ᵥ (MA j s)⁻¹ *ᵥ w = v ⬝ᵥ (MA i 0 + MA j s)⁻¹ *ᵥ w
  --> z3 : ∀ (v : Fin 3 → ℝ), v ⬝ᵥ (MA i 0)⁻¹ *ᵥ v - (MA i 0)⁻¹ *ᵥ v ⬝ᵥ ((MA i 0)⁻¹ + (MA j s)⁻¹)⁻¹ *ᵥ (MA i 0)⁻¹ *ᵥ v = v ⬝ᵥ (MA i 0 + MA j s)⁻¹ *ᵥ v
  have z4 := (Z pb pa).2.2
  --> z4 : ∀ (v : Fin 3 → ℝ), v ⬝ᵥ (MA j s)⁻¹ *ᵥ v - (MA j s)⁻¹ *ᵥ v ⬝ᵥ ((MA j s)⁻¹ + (MA i 0)⁻¹)⁻¹ *ᵥ (MA j s)⁻¹ *ᵥ v = v ⬝ᵥ (MA j s + MA i 0)⁻¹ *ᵥ v
  rw [add_comm, add_comm (MA j s)] at z4
  --> z4 : ∀ (v : Fin 3 → ℝ), v ⬝ᵥ (MA j s)⁻¹ *ᵥ v - (MA j s)⁻¹ *ᵥ v ⬝ᵥ ((MA i 0)⁻¹ + (MA j s)⁻¹)⁻¹ *ᵥ (MA j s)⁻¹ *ᵥ v = v ⬝ᵥ (MA i 0 + MA j s)⁻¹ *ᵥ v
  have eM : Sm i j s 0 = (MA i 0)⁻¹ + (MA j s)⁻¹ := by simp [Sm]
  rw [← eM] at z1 z2 z3 z4
  --> z1 : Sm i j s 0 = (MA j s)⁻¹ * (MA i 0 + MA j s) * (MA i 0)⁻¹
  --> z2 : ∀ (v w : Fin 3 → ℝ), (MA i 0)⁻¹ *ᵥ v ⬝ᵥ (Sm i j s 0)⁻¹ *ᵥ (MA j s)⁻¹ *ᵥ w = v ⬝ᵥ (MA i 0 + MA j s)⁻¹ *ᵥ w
  --> z3 : ∀ (v : Fin 3 → ℝ), v ⬝ᵥ (MA i 0)⁻¹ *ᵥ v - (MA i 0)⁻¹ *ᵥ v ⬝ᵥ (Sm i j s 0)⁻¹ *ᵥ (MA i 0)⁻¹ *ᵥ v = v ⬝ᵥ (MA i 0 + MA j s)⁻¹ *ᵥ v
  --> z4 : ∀ (v : Fin 3 → ℝ), v ⬝ᵥ (MA j s)⁻¹ *ᵥ v - (MA j s)⁻¹ *ᵥ v ⬝ᵥ (Sm i j s 0)⁻¹ *ᵥ (MA j s)⁻¹ *ᵥ v = v ⬝ᵥ (MA i 0 + MA j s)⁻¹ *ᵥ v
  have Y (a b c d g h) (iM : (MA i 0 + MA j s)⁻¹ = sy3 a b c d g h) (cg : i = j → s = 1 → c = g) : hF ((0:ℝ) • Lm) (rs i 0 y e) (rs j s z f) = gNorm * √(1 / (Sm i j s 0).det / (detA i 0 * detA j s))^3 * heatY i j s y e z f a b c d g h := by
    unfold heatY; extract_lets W sv n u v1 v2 x off cr U
    --> W : ℕ → ℕ → ℝ;  sv n u v1 v2 x : ℕ → ℝ;  off : ℕ → ℕ → ℝ;  cr : ℕ → ℝ;  U : ℝ
    --> ⊢ … = … * ((↑y * (kin0 i 0 + 3 * (v1 0 + v1 1 + v1 2 + v1 3 + v1 4 + v1 5) + U) + e) * (↑z * (kin0 j s + 3 * (v2 0 + v2 1 + v2 2 + v2 3 + v2 4 + v2 5) + U) + f) + if y * z = 0 then 0 else cr (y * z))
    let C p q := dif q (W p 0) (W p 1) (W p 2)
    have eC {p q} (h : p < 6) (k : q < 6) : wV p ⬝ᵥ (MA i 0 + MA j s)⁻¹ *ᵥ wV q = C p q := by
      rw [iM]; xs; simp [sy3, C, W, dif_e h, dif_e k, wV]; /-> ⊢ wv p 0 * (a * wv q 0 + b * wv q 1 + c * wv q 2) + wv p 1 * (b * wv q 0 + d * wv q 1 + g * wv q 2) + wv p 2 * (c * wv q 0 + g * wv q 1 + h✝ * wv q 2) = wv q 0 * (wv p 0 * a + wv p 1 * b + wv p 2 * c) + wv q 1 * (wv p 0 * b + wv p 1 * d + wv p 2 * g) + wv q 2 * (wv p 0 * c + wv p 1 * g + wv p 2 * h✝) -/ ring
    have sC {p q} (h : p < 6) (k : q < 6) : C p q = C q p := by simp [C, W, dif_e h, dif_e k]; /-> ⊢ wv q 0 * (wv p 0 * a + wv p 1 * b + wv p 2 * c) + wv q 1 * (wv p 0 * b + wv p 1 * d + wv p 2 * g) + wv q 2 * (wv p 0 * c + wv p 1 * g + wv p 2 * h✝) = wv p 0 * (wv q 0 * a + wv q 1 * b + wv q 2 * c) + wv p 1 * (wv q 0 * b + wv q 1 * d + wv q 2 * g) + wv p 2 * (wv q 0 * c + wv q 1 * g + wv q 2 * h✝) -/ ring
    let ρ p q := C p q * n p * n q
    let r p q := if p = q then 1 else if q < p then ρ p q else ρ q p
    rw [heat_g F hi hj hs y e z f le_rfl sv sv r (fun a h => (z3 _).trans (eC h h)) (fun a h => (z4 _).trans (eC h h))]
    --> ⊢ … * HG i j s y e z f (fun a => kin2 i 0 a * sv a) (fun a => chgC a * (1 / √(sv a))) (fun a => kin2 j s a * sv a) (fun a => chgC a * (1 / √(sv a))) r = gNorm * √(1 / det (Sm i j s 0) / (detA i 0 * detA j s)) ^ 3 * …
    · refine congrArg _ (show HG i j s y e z f v1 u v2 u r = _ from ?_)
      --> ⊢ HG i j s y e z f v1 u v2 u r = … + if y * z = 0 then 0 else cr (y * z)
      have o (p q) : off p q = crs (v1 p) (u p) (v2 q) (u q) (ρ p q) + crs (v1 q) (u q) (v2 p) (u p) (ρ p q) := by
        have : (if i = j ∧ s = 1 ∧ p = 3 ∧ q = 2 then 0 else dif q (W p 0) (W p 1) (W p 2) * n p * n q) = ρ p q := by
          split_ifs with k
          --> k : i = j ∧ s = 1 ∧ p = 3 ∧ q = 2  ⊢ 0 = ρ p q
          · obtain ⟨k, l, rfl, rfl⟩ := k; /-> k : i = j;  l : s = 1  ⊢ 0 = ρ 3 2 -/ simp [ρ, C, W, dif, cg k l]
          --> k : ¬(i = j ∧ s = 1 ∧ p = 3 ∧ q = 2)  ⊢ dif q (W p 0) (W p 1) (W p 2) * n p * n q = ρ p q
          · rfl
        simp only [off, this, crs, x]; /-> ⊢ ρ p q * ρ p q * ((6 * v1 p - u p) * v2 q - v1 p * u q + (6 * v1 q - u q) * v2 p - v1 q * u p) + 2 * u p * u q * (asq (ρ p q) - 1) = ρ p q * ρ p q * ((6 * v1 p - u p) * v2 q - v1 p * u q) + u p * u q * (asq (ρ p q) - 1) + (ρ p q * ρ p q * ((6 * v1 q - u q) * v2 p - v1 q * u p) + u q * u p * (asq (ρ p q) - 1)) -/ ring
      have dg (p) : x p * v2 p + (u p * asOne - v1 p) * u p = crs (v1 p) (u p) (v2 p) (u p) 1 := by simp only [asOne, crs, x]; /-> ⊢ (6 * v1 p - u p) * v2 p + (u p * (asq 1 - 1) - v1 p) * u p = 1 * 1 * ((6 * v1 p - u p) * v2 p - v1 p * u p) + u p * u p * (asq 1 - 1) -/ ring
      simp only [cr, ifz, o, dg, HG, U]
      simp only [Finset.sum_range_succ, Finset.sum_range_zero, r, Nat.reduceEqDiff, Nat.reduceLT, if_true, if_false, Nat.cast_mul]; ring
    --> ⊢ ∀ a < 6, ∀ b < 6, 0 < sv a → r a b = (MA i 0)⁻¹ *ᵥ wV a ⬝ᵥ (Sm i j s 0)⁻¹ *ᵥ (MA j s)⁻¹ *ᵥ wV b / √(sv a) / √(sv b)
    · intro p h q k s0
      --> iM : (MA i 0 + MA j s)⁻¹ = sy3 a b c d g h✝;  p : ℕ;  h : p < 6;  q : ℕ;  k : q < 6;  s0 : 0 < sv p
      --> ⊢ r p q = (MA i 0)⁻¹ *ᵥ wV p ⬝ᵥ (Sm i j s 0)⁻¹ *ᵥ (MA j s)⁻¹ *ᵥ wV q / √(sv p) / √(sv q)
      rw [z2, eC h k]; simp only [r]; split_ifs with w
      --> w : p = q  ⊢ 1 = C p q / √(sv p) / √(sv q)
      · subst w; rw [div_div, Real.mul_self_sqrt s0.le]; /-> k : p < 6  ⊢ 1 = C p p / sv p -/ exact (div_self s0.ne').symm
      --> iM : (MA i 0 + MA j s)⁻¹ = sy3 a b c d g h✝¹;  w : ¬p = q;  h✝ : q < p
      --> ⊢ ρ p q = C p q / √(sv p) / √(sv q)
      · simp only [ρ, n]; /-> ⊢ C p q * (1 / √(sv p)) * (1 / √(sv q)) = C p q / √(sv p) / √(sv q) -/ ring
      --> iM : (MA i 0 + MA j s)⁻¹ = sy3 a b c d g h✝¹;  w : ¬p = q;  h✝ : ¬q < p
      --> ⊢ ρ q p = C p q / √(sv p) / √(sv q)
      · simp only [ρ, n, sC h k]; /-> ⊢ C q p * (1 / √(sv q)) * (1 / √(sv p)) = C q p / √(sv p) / √(sv q) -/ ring
  unfold heatZ; extract_lets m00 m01 m02 m11 m12 m22 c00 c01 c02 d
  --> m00 m01 m02 m11 m12 m22 c00 c01 c02 d : ℝ
  --> ⊢ … = gNorm * √d ^ 3 * if y + z = 0 then e * f else heatY i j s y e z f (c00 * d) (c01 * d) (c02 * d) ((m00 * m22 - m02 * m02) * d) ((m01 * m02 - m00 * m12) * d) ((m00 * m11 - m01 * m01) * d)
  obtain ⟨ed, iM⟩ := sy3_i (M := MA i 0 + MA j s) m00 m01 m02 m11 m12 m22 (tm_sy (fun p q => mA i 0 p q + mA j s p q) (pa.add pb)) d rfl
  --> ed : 1 / det (MA i 0 + MA j s) = d
  --> iM : (MA i 0 + MA j s)⁻¹ = sy3 ((m11 * m22 - m12 * m12) * d) ((m02 * m12 - m01 * m22) * d) ((m01 * m12 - m02 * m11) * d) ((m00 * m22 - m02 * m02) * d) ((m01 * m02 - m00 * m12) * d) ((m00 * m11 - m01 * m01) * d)
  have : 1 / (Sm i j s 0).det / (detA i 0 * detA j s) = d := by
    have := pa.det_pos; have := pb.det_pos
    --> this✝ : 0 < det (MA i 0);  this : 0 < det (MA j s)
    rw [← ed, z1, det_mul, det_mul, det_nonsing_inv, det_nonsing_inv, ← MA_d, ← MA_d]; simp only [Ring.inverse_eq_inv]; /-> ⊢ 1 / ((det (MA j s))⁻¹ * det (MA i 0 + MA j s) * (det (MA i 0))⁻¹) / (det (MA i 0) * det (MA j s)) = 1 / det (MA i 0 + MA j s) -/ field_simp
  have cg (h : i = j) (k : s = 1) : (m01*m12-m02*m11)*d = (m01*m02-m00*m12)*d := by
    subst h k; simp [m01, m12, m02, m11, m00, mA, swp, -mul_eq_mul_right_iff]; ring
  rw [Y _ _ _ _ _ _ iM cg, this]; split_ifs with h
  --> h : y + z = 0
  --> ⊢ gNorm * √d ^ 3 * heatY i j s y e z f ((m11 * m22 - m12 * m12) * d) ((m02 * m12 - m01 * m22) * d) ((m01 * m12 - m02 * m11) * d) ((m00 * m22 - m02 * m02) * d) ((m01 * m02 - m00 * m12) * d) ((m00 * m11 - m01 * m01) * d) = gNorm * √d ^ 3 * (e * f)
  · obtain ⟨rfl, rfl⟩ := Nat.add_eq_zero_iff.1 h
    --> Y : ∀ (a b c d g h : ℝ), … → (i = j → s = 1 → c = g) → hF (0 • Lm) (rs i 0 0 e) (rs j s 0 f) = … * heatY i j s 0 e 0 f a b c d g h
    --> h : 0 + 0 = 0
    --> ⊢ gNorm * √d ^ 3 * heatY i j s 0 e 0 f ((m11 * m22 - m12 * m12) * d) ((m02 * m12 - m01 * m22) * d) ((m01 * m12 - m02 * m11) * d) ((m00 * m22 - m02 * m02) * d) ((m01 * m02 - m00 * m12) * d) ((m00 * m11 - m01 * m01) * d) = gNorm * √d ^ 3 * (e * f)
    refine congrArg _ ?_
    --> ⊢ heatY i j s 0 e 0 f ((m11 * m22 - m12 * m12) * d) ((m02 * m12 - m01 * m22) * d) ((m01 * m12 - m02 * m11) * d) ((m00 * m22 - m02 * m02) * d) ((m01 * m02 - m00 * m12) * d) ((m00 * m11 - m01 * m01) * d) = e * f
    simp only [heatY, Nat.cast_zero, zero_mul, zero_add, if_true, add_zero]
  --> h : ¬y + z = 0
  --> ⊢ gNorm * √d ^ 3 * heatY i j s y e z f ((m11 * m22 - m12 * m12) * d) ((m02 * m12 - m01 * m22) * d) ((m01 * m12 - m02 * m11) * d) ((m00 * m22 - m02 * m02) * d) ((m01 * m02 - m00 * m12) * d) ((m00 * m11 - m01 * m01) * d) = gNorm * √d ^ 3 * …
  · rfl
lemma heat_e (F : Facts) {i j s} (hi : i < nB) (hj : j < nB) (hs : s < 2) (y e z f) {t : ℝ} (t0 : 0 ≤ t) : hF (t • Lm) (rs i 0 y e) (rs j s z f) = heat i j s y e z f t := by
  unfold heat; split_ifs with h
  --> h : t = 0  ⊢ hF (t • Lm) (rs i 0 y e) (rs j s z f) = heatZ i j s y e z f
  · rw [h]; /-> ⊢ hF (0 • Lm) (rs i 0 y e) (rs j s z f) = heatZ i j s y e z f -/ exact heatZ_e F hi hj hs ..
  --> h : ¬t = 0  ⊢ hF (t • Lm) (rs i 0 y e) (rs j s z f) = heatP i j s y e z f t
  · exact heatP_e F hi hj hs _ _ _ _ t0
lemma MA_sw (i) (p q : Fin 3) : MA i 1 p q = MA i 0 (sg p) (sg q) := by fin_cases p <;> fin_cases q <;> simp [MA, tm, mA, swp, sg]
lemma gA_sw (i x) : gA (MA i 1) x = gA (MA i 0) (sw x) := by simp [gA, act_e, MA_sw, Fin.sum_univ_three, sg]; ring
lemma rs_sw (i y e x) : rs i 1 y e x = rs i 0 y e (sw x) := by
  have a (p k) : sw x (p, k) = x (sg p, k) := rfl
  have : kl (MA i 1) x = kl (MA i 0) (sw x) := Finset.sum_congr rfl fun k _ => by simp [act_ap, a, MA_sw, Fin.sum_univ_three, sg, Lm_e]; /-> k : Fin 3;  x✝ : k ∈ Finset.univ  ⊢ (long) -/ ring
  simp only [rs, this, gA_sw, pot_sw]
open Classical in
def toS (S : Submodule ℝ (X → ℝ)) (f : X → ℝ) : S := if h : f ∈ S then ⟨f, h⟩ else 0
lemma toS_e {S f} (h : f ∈ S) : (toS S f).1 = f := by simp [toS, h]
def el (i : ℕ) : Ds := toS Ds (gA (MA i 0) + gA (MA i 1))
def rl (i y : ℕ) (e : ℝ) : Ls := toS Ls (rs i 0 y e + rs i 1 y e)
def io : Ds →ₗ[ℝ] Ls := Submodule.inclusion fun _ h => h.1.r.l12
lemma bH_s (t a b) : bH t a b = bH t b a := hF_s ..
lemma bQ_s (t a b) : bQ t a b = bQ t b a := fQ_s ..
lemma bH_0 (a : Ls) (b : Ds) : bH 0 a (io b) = fN a b := by
  change hF (|(0:ℝ)| • Lm) a b = _
  --> ⊢ hF (|0| • Lm) ↑a ↑b = fN ↑a ↑b
  rw [abs_zero, zero_smul]; /-> ⊢ hF 0 ↑a ↑b = fN ↑a ↑b -/ exact hF_0 a.2 b.2.1.r.l12
section
variable (F : Facts) {i j : ℕ} (h : i < nB)
include F h
lemma el_e : (el i).1 = gA (MA i 0) + gA (MA i 1) := toS_e ⟨(gA_dd (MA_p F h two_pos)).add (gA_dd (MA_p F h one_lt_two)), fun x => by simp [gA_sw, add_comm], fun g x => by simp [gA, act_e]⟩
lemma rl_e (y e) : rl i y e = (⟨_, rs_l F h two_pos y e⟩ + ⟨_, rs_l F h one_lt_two y e⟩ : Ls) := Subtype.ext (toS_e (Ls.add_mem (rs_l F h two_pos y e) (rs_l F h one_lt_two y e)))
lemma io_el : io (el i) = rl i 0 1 := by
  rw [rl_e F h]; refine Subtype.ext ((el_e F h).trans ?_); ext x; /-> x : X  ⊢ (gA (MA i 0) + gA (MA i 1)) x = ↑(⟨rs i 0 0 1, ⋯⟩ + ⟨rs i 1 0 1, ⋯⟩) x -/ simp [rs]
lemma bH_rl (k : j < nB) (y e z f) {t} (t0 : 0 ≤ t) : bH t (rl i y e) (rl j z f) = heat2 i j y e z f t := by
  rw [rl_e F h, rl_e F k, heat2, ← heat_e F h k two_pos _ _ _ _ t0, ← heat_e F h k one_lt_two _ _ _ _ t0]
  --> ⊢ ((bH t) (⟨rs i 0 y e, ⋯⟩ + ⟨rs i 1 y e, ⋯⟩)) (⟨rs j 0 z f, ⋯⟩ + ⟨rs j 1 z f, ⋯⟩) = 2 * (hF (t • Lm) (rs i 0 y e) (rs j 0 z f) + hF (t • Lm) (rs i 0 y e) (rs j 1 z f))
  have a (u v : Ls) : bH t u v = hF (|t| • Lm) u v := rfl
  have b (i y e) : (fun x => rs i 1 y e (sw x)) = rs i 0 y e := by simp [rs_sw]
  simp only [map_add, LinearMap.add_apply]; simp only [a, abs_of_nonneg t0]
  --> ⊢ … + hF (t • Lm) (rs i 1 y e) (rs j 0 z f) + (… + hF (t • Lm) (rs i 1 y e) (rs j 1 z f)) = 2 * (hF (t • Lm) (rs i 0 y e) (rs j 0 z f) + hF (t • Lm) (rs i 0 y e) (rs j 1 z f))
  rw [← hF_sw t (rs i 1 y e), ← hF_sw t (rs i 1 y e)]; simp only [b, ← rs_sw]; /-> ⊢ (… + hF (t • Lm) (rs i 0 y e) fun x => rs j 1 z f x) + (… + …) = 2 * (hF (t • Lm) (rs i 0 y e) (rs j 0 z f) + …) -/ ring
lemma bQ_el (e u) : bQ e (el i) u = bH 0 (rl i 1 (-e)) (io u) := by
  have d := u.2.1
  --> d : DD ↑u
  have A {s} (k : s < 2) : HI volume (qd e (gA (MA i s)) u) (fN (rs i s 1 (-e)) u) := by
    have p := MA_p F h k; have g := gA_dd p
    --> p : PosDef (MA i s);  g : DD (gA (MA i s))
    refine (g.Q d e).cg (fun _ => rfl) (Eq.symm ?_)
    --> ⊢ fN (rs i s 1 (-e)) ↑u = fQ e (gA (MA i s)) ↑u
    rw [fQ, (gA_T p).2 _ d]
    --> ⊢ fN (rs i s 1 (-e)) ↑u = fN (fun x => kl (MA i s) x * gA (MA i s) x) ↑u + fU (gA (MA i s)) ↑u - e * fN (gA (MA i s)) ↑u
    exact ((((HI.mk ((gA_T p).1.mul d.r).i rfl).add ⟨g.U d, rfl⟩).add ((HI.mk (g.N d) rfl).cm (-e))).cg (fun x => by simp [rs]; ring) (by unfold fN fU; ring)).e
  rw [rl_e F h, map_add, LinearMap.add_apply, bH_0, bH_0]
  --> ⊢ ((bQ e) (el i)) u = fN ↑⟨rs i 0 1 (-e), ⋯⟩ ↑u + fN ↑⟨rs i 1 1 (-e), ⋯⟩ ↑u
  refine ((el i).2.1.Q d e).e.symm.trans (((A two_pos).add (A one_lt_two)).cg (fun x => ?_) rfl).e
  --> x : X  ⊢ qd e (gA (MA i 0)) (↑u) x + qd e (gA (MA i 1)) (↑u) x = qd e (↑(el i)) (↑u) x
  simp only [qd, el_e F h, (((gA_dd (MA_p F h two_pos)).hd x).add ((gA_dd (MA_p F h one_lt_two)).hd x)).fderiv, tq_a, Pi.add_apply]; /-> ⊢ tq (fderiv ℝ (gA (MA i 0)) x) (fderiv ℝ (↑u) x) + (pot x - e) * (gA (MA i 0) x * ↑u x) + (tq (fderiv ℝ (gA (MA i 1)) x) (fderiv ℝ (↑u) x) + (pot x - e) * (gA (MA i 1) x * ↑u x)) = tq (fderiv ℝ (gA (MA i 0)) x) (fderiv ℝ (↑u) x) + tq (fderiv ℝ (gA (MA i 1)) x) (fderiv ℝ (↑u) x) + (pot x - e) * ((gA (MA i 0) x + gA (MA i 1) x) * ↑u x) -/ ring
end

end Sol
end
set_option maxHeartbeats 1000000
noncomputable section
namespace Sol
open MeasureTheory Set Filter Topology Numerics
open scoped RealInnerProductSpace
section
open Finset (range)
lemma scg {n : ℕ} {f g : ℕ → ℝ} (h : ∀ i < n, f i = g i) : ∑ i ∈ .range n, f i = ∑ i ∈ .range n, g i := Finset.sum_congr rfl fun i k => h i (Finset.mem_range.1 k)
lemma ssw (n m : ℕ) (z g : ℕ → ℝ) (c : ℕ → ℕ → ℝ) : ∑ i ∈ .range n, (∑ k ∈ .range m, z k * c i k) * g i = ∑ k ∈ .range m, z k * ∑ i ∈ .range n, c i k * g i := by
  simp only [Finset.sum_mul, Finset.mul_sum, mul_assoc]; /-> ⊢ ∑ x ∈ Finset.range n, ∑ x_1 ∈ Finset.range m, z x_1 * (c x x_1 * g x) = ∑ x ∈ Finset.range m, ∑ i ∈ Finset.range n, z x * (c i x * g i) -/ exact Finset.sum_comm
def qf (K : ℕ) (z : ℕ → ℝ) (m : ℕ → ℕ → ℝ) : ℝ := ∑ k ∈ .range K, ∑ l ∈ .range K, z k * m k l * z l
lemma qf_s (K n z) (a b : ℕ → ℕ → ℝ) : qf K z (fun k l => ∑ i ∈ .range n, a i k * b i l) = ∑ i ∈ .range n, (∑ k ∈ .range K, z k * a i k) * ∑ k ∈ .range K, z k * b i k := by
  rw [ssw]; refine scg fun k _ => ?_
  --> k : ℕ;  x✝ : k < K
  --> ⊢ ∑ l ∈ Finset.range K, z k * (fun k l => ∑ i ∈ Finset.range n, a i k * b i l) k l * z l = z k * ∑ i ∈ Finset.range n, a i k * ∑ k ∈ Finset.range K, z k * b i k
  simp only [Finset.sum_mul, Finset.mul_sum]; rw [Finset.sum_comm]; /-> ⊢ ∑ y ∈ Finset.range n, ∑ x ∈ Finset.range K, z k * (a y k * b y x) * z x = ∑ x ∈ Finset.range n, ∑ i ∈ Finset.range K, z k * (a x k * (z i * b x i)) -/ exact scg fun _ _ => scg fun _ _ => by ring
def lc {M : Type*} [AddCommGroup M] [Module ℝ M] (n K : ℕ) (z : ℕ → ℝ) (c : ℕ → ℕ → ℝ) (v : ℕ → M) : M := ∑ i ∈ .range n, (∑ k ∈ .range K, z k * c i k) • v i
lemma trian {M : Type*} [AddCommGroup M] [Module ℝ M] (B : M →ₗ[ℝ] M →ₗ[ℝ] ℝ) (s : ∀ a b, B a b = B b a) (n K z c) (v : ℕ → M) (y : ℕ → ℕ → ℝ)
    (h : ∀ i < n, ∀ l < K, y i l = ∑ j ∈ .range (i+1), c j l * (((if j < i then 2 else 1 : ℕ) : ℝ) * B (v i) (v j))) : qf K z (fun k l => ∑ i ∈ .range n, c i k * y i l) = B (lc n K z c v) (lc n K z c v) := by
  rw [qf_s]; unfold lc
  --> ⊢ ∑ i ∈ Finset.range n, (∑ k ∈ Finset.range K, z k * c i k) * ∑ k ∈ Finset.range K, z k * y i k = (B (∑ i ∈ Finset.range n, (∑ k ∈ Finset.range K, z k * c i k) • v i)) (∑ i ∈ Finset.range n, (∑ k ∈ Finset.range K, z k * c i k) • v i)
  induction n with
  --> h : ∀ i < 0, ∀ l < K, y i l = ∑ j ∈ Finset.range (i + 1), c j l * (↑(if j < i then 2 else 1) * (B (v i)) (v j))
  --> ⊢ ∑ i ∈ Finset.range 0, … = (B (∑ i ∈ Finset.range 0, …)) (∑ i ∈ Finset.range 0, …)
  | zero => simp
  | succ n ih =>
    --> ih : (∀ i < n, ∀ l < K, y i l = ∑ j ∈ Finset.range (i + 1), c j l * (↑(if j < i then 2 else 1) * (B (v i)) (v j))) → ∑ i ∈ Finset.range n, (∑ k ∈ Finset.range K, z k * c i k) * ∑ k ∈ Finset.range K, z k * y i k = (B (∑ i ∈ Finset.range n, (∑ k ∈ Finset.range K, z k * c i k) • v i)) (∑ i ∈ Finset.range n, (∑ k ∈ Finset.range K, z k * c i k) • v i)
    --> h : ∀ i < n + 1, …
    --> ⊢ ∑ i ∈ Finset.range (n + 1), … = (B (∑ i ∈ Finset.range (n + 1), …)) (∑ i ∈ Finset.range (n + 1), …)
    rw [Finset.sum_range_succ, ih fun i k => h i (by omega), scg fun l k => congrArg (z l * ·) (h n (by omega) l k), ← ssw]
    --> ⊢ (B (∑ i ∈ Finset.range n, …)) (∑ i ∈ Finset.range n, …) + (∑ k ∈ Finset.range K, z k * c n k) * ∑ i ∈ Finset.range (n + 1), (∑ k ∈ Finset.range K, z k * c i k) * (↑(if i < n then 2 else 1) * (B (v n)) (v i)) = (B (∑ i ∈ Finset.range (n + 1), (∑ k ∈ Finset.range K, z k * c i k) • v i)) (∑ i ∈ Finset.range (n + 1), (∑ k ∈ Finset.range K, z k * c i k) • v i)
    obtain ⟨a, e⟩ : ∃ a : ℕ → ℝ, ∀ i, ∑ k ∈ .range K, z k * c i k = a i := ⟨_, fun _ => rfl⟩
    simp only [e, Finset.sum_range_succ]
    --> ⊢ (B (∑ x ∈ Finset.range n, a x • v x)) (∑ x ∈ Finset.range n, a x • v x) + a n * (∑ x ∈ Finset.range n, a x * (↑(if x < n then 2 else 1) * (B (v n)) (v x)) + a n * (↑(if n < n then 2 else 1) * (B (v n)) (v n))) = (B (∑ x ∈ Finset.range n, a x • v x + a n • v n)) (∑ x ∈ Finset.range n, a x • v x + a n • v n)
    have : ∑ j ∈ .range n, a j * (((if j < n then 2 else 1 : ℕ) : ℝ) * B (v n) (v j)) = 2 * B (v n) (∑ j ∈ .range n, a j • v j) := by
      rw [map_sum, Finset.mul_sum]; /-> ⊢ … = ∑ i ∈ Finset.range n, 2 * (B (v n)) (a i • v i) -/ exact scg fun j k => by simp [k]; /-> j : ℕ;  k : j < n  ⊢ a j * (2 * (B (v n)) (v j)) = 2 * (a j * (B (v n)) (v j)) -/ ring
    rw [this]; generalize ∑ j ∈ .range n, a j • v j = w
    --> w : M  ⊢ (B w) w + a n * (2 * (B (v n)) w + …) = (B (w + a n • v n)) (w + a n • v n)
    simp [s w (v n)]; /-> ⊢ (B w) w + a n * (2 * (B (v n)) w + a n * (B (v n)) (v n)) = (B w) w + a n * (B (v n)) w + a n * ((B (v n)) w + a n * (B (v n)) (v n)) -/ ring
end
def eta (s : ℕ) (z : ℕ → ℝ) : Ds := lc (stN s) (stK s) z (coef s) fun i => el (stO s + i)
def res (s : ℕ) (z : ℕ → ℝ) : Ls := lc (stF s + stN s) (stK s) z (resC s) fun i => rl (resI s i) (resZ s i) (resE s i)
def bR (s : ℕ) : Ls →ₗ[ℝ] Ls →ₗ[ℝ] ℝ := ∑ m ∈ .range (stH s), htW s m • bH (htT s m)
def bN : Ds →ₗ[ℝ] Ds →ₗ[ℝ] ℝ := (bH 0).compl₁₂ io io
def rN (s : ℕ) (z : ℕ → ℝ) : Ds →ₗ[ℝ] ℝ := (bH 0 (res s z)).comp io
def Fk (l : ℕ) : Ds →ₗ[ℝ] ℝ := ∑ i ∈ .range 162, coF i l • bN (el i)
lemma Fk_e (l u) : Fk l u = ∑ i ∈ .range 162, coF i l * bN (el i) u := by simp only [Fk, LinearMap.sum_apply, LinearMap.smul_apply, smul_eq_mul]
lemma bN_h (a b) : bN a b = bH 0 (io a) (io b) := rfl
lemma bN_e (a b) : bN a b = fN a b := bH_0 _ _
lemma bN_s (a b) : bN a b = bN b a := bH_s ..
lemma bN_0 (a) : 0 ≤ bN a a := bN_e a a ▸ fN0 _
lemma bQ_e (e a b) : bQ e a b = fQ e a b := rfl
lemma bQ_N (e f a b) : bQ e a b = bQ f a b + (f-e) * bN a b := by simp only [bQ_e, bN_e, fQ]; /-> ⊢ fT ↑a ↑b + fU ↑a ↑b - e * fN ↑a ↑b = fT ↑a ↑b + fU ↑a ↑b - f * fN ↑a ↑b + (f - e) * fN ↑a ↑b -/ ring
lemma bR_e (s a b) : bR s a b = ∑ m ∈ .range (stH s), htW s m * bH (htT s m) a b := by simp only [bR, LinearMap.sum_apply, LinearMap.smul_apply, smul_eq_mul]
lemma bN_el (F : Facts) {i j} (h : i < nB) (k : j < nB) : bN (el i) (el j) = heat2 i j 0 1 0 1 0 := by rw [bN_h, io_el F h, io_el F k, bH_rl F h k _ _ _ _ le_rfl]
section
variable (F : Facts) {s : ℕ} (h : s < 3) (z : ℕ → ℝ)
include F h
lemma ham_e : qf (stK s) z (hamM s) = bQ (stE s) (eta s z) (eta s z) := by
  have o := ((G21% F).2.1 s h).1
  --> o : stO s + stN s ≤ nB
  refine trian _ (bQ_s _) _ _ _ _ _ _ fun i a l b => ?_
  --> i : ℕ;  a : i < stN s;  l : ℕ;  b : l < stK s
  --> ⊢ hamY i s l = ∑ j ∈ Finset.range (i + 1), coef s j l * (↑(if j < i then 2 else 1) * ((bQ (stE s)) (el (stO s + i))) (el (stO s + j)))
  rw [hamY, if_pos ⟨a, b⟩]; refine scg fun j c => ?_
  --> j : ℕ;  c : j < i + 1  ⊢ hamT i s j * coef s j l = …
  rw [hamT, if_pos ⟨a, c⟩, hamRow, bQ_el F (by omega), io_el F (by omega), bH_rl F (by omega) (by omega) _ _ _ _ le_rfl, mul_comm]
lemma res_e : qf (stK s) z (resM s) = bR s (res s z) (res s z) := by
  obtain ⟨o, p, -, -, -, t, -⟩ := (G21% F).2.1 s h
  --> o : stO s + stN s ≤ nB;  p : 162 ≤ stO s;  t : ∀ m < stH s, 0 ≤ htT s m ∧ 0 ≤ htW s m
  have I (i) (k : i < stF s + stN s) : resI s i < nB := by
    have : stF s ≤ 162 := by unfold stF; /-> ⊢ (if s < 2 then 162 else 0) ≤ 162 -/ split_ifs <;> omega
    unfold resI; /-> ⊢ (if i < stF s then i else stO s + (i - stF s)) < nB -/ split_ifs <;> omega
  refine trian _ (fun a b => by simp only [bR_e, bH_s _ a]) _ _ _ _ _ _ fun i a l b => ?_
  --> i : ℕ;  a : i < stF s + stN s;  l : ℕ;  b : l < stK s
  --> ⊢ resY i s l = ∑ j ∈ Finset.range (i + 1), resC s j l * (↑(if j < i then 2 else 1) * ((bR s) (rl (resI s i) (resZ s i) (resE s i))) (rl (resI s j) (resZ s j) (resE s j)))
  rw [resY, if_pos ⟨a, b⟩]; refine scg fun j c => ?_
  --> j : ℕ;  c : j < i + 1  ⊢ resT i s j * resC s j l = …
  rw [resT, if_pos ⟨a, c⟩, mul_comm, bR_e]; congr 2
  --> ⊢ ∑ m ∈ Finset.range (stH s), htW s m * heat2 (resI s i) (resI s j) (resZ s i) (resE s i) (resZ s j) (resE s j) (htT s m) = ∑ m ∈ Finset.range (stH s), htW s m * ((bH (htT s m)) …) …
  exact scg fun m k => by rw [bH_rl F (I i a) (I j (by omega)) _ _ _ _ (t m k).1]
lemma rN_e (u) : rN s z u = (∑ i ∈ .range (stF s), (∑ l ∈ .range 23, (∑ k ∈ .range (stK s), z k * ovW s l k) * coF i l) * bN (el i) u) + bQ (stE s) (eta s z) u := by
  obtain ⟨o, p, -⟩ := (G21% F).2.1 s h
  --> o : stO s + stN s ≤ nB;  p : 162 ≤ stO s
  have : stF s ≤ 162 := by unfold stF; split_ifs <;> omega
  simp only [rN, res, eta, lc, LinearMap.comp_apply, map_sum, map_smul, LinearMap.sum_apply, LinearMap.smul_apply, smul_eq_mul]
  --> ⊢ ∑ x ∈ Finset.range (stF s + stN s), (∑ k ∈ Finset.range (stK s), z k * resC s x k) * ((bH 0) (rl (resI s x) (resZ s x) (resE s x))) (io u) = … + ∑ x ∈ Finset.range (stN s), (∑ k ∈ Finset.range (stK s), z k * coef s x k) * ((bQ (stE s)) (el (stO s + x))) u
  rw [Finset.sum_range_add]; refine congrArg₂ _ (scg fun i a => congrArg₂ _ ?_ ?_) (scg fun i a => congrArg₂ _ (scg fun k b => by simp [resC, a, b]) ?_)
  --> i : ℕ;  a : i < stF s  ⊢ ∑ k ∈ Finset.range (stK s), z k * resC s i k = ∑ l ∈ Finset.range 23, …
  · rw [ssw]; refine scg fun k b => ?_
    --> k : ℕ;  b : k < stK s  ⊢ z k * resC s i k = z k * ∑ i_1 ∈ Finset.range 23, ovW s i_1 k * coF i i_1
    rw [resC, if_pos ⟨by omega, b⟩, if_pos a]; /-> ⊢ z k * ∑ l ∈ Finset.range 23, coF i l * ovW s l k = z k * ∑ i_1 ∈ Finset.range 23, ovW s i_1 k * coF i i_1 -/ simp only [mul_comm]
  --> i : ℕ;  a : i < stF s  ⊢ ((bH 0) (rl (resI s i) (resZ s i) (resE s i))) (io u) = (bN (el i)) u
  · rw [bN_h, io_el F (by omega)]; /-> ⊢ ((bH 0) (rl (resI s i) (resZ s i) (resE s i))) (io u) = ((bH 0) (rl i 0 1)) (io u) -/ simp [resI, resZ, resE, a]
  --> i : ℕ;  a : i < stN s
  --> ⊢ ((bH 0) (rl (resI s (stF s + i)) (resZ s (stF s + i)) (resE s (stF s + i)))) (io u) = ((bQ (stE s)) (el (stO s + i))) u
  · rw [bQ_el F (by omega)]; /-> ⊢ … = ((bH 0) (rl (stO s + i) 1 (-stE s))) (io u) -/ simp [resI, resZ, resE]
lemma coer {lo g ep b : ℝ} (H : LBd lo) (l1 : lo ≤ stE s) (l0 : lo ≤ 0) (g0 : 0 < g) (e : 0 < ep ∧ ep < 1) (u : Ds) (b1 : g * bN u u ≤ b) (b2 : bQ (stE s) u u ≤ b) (y : ℝ) :
    0 ≤ y^2 * (invD s g lo ep * qf (stK s) z (resM s)) + 2 * y * rN s z u + b := by
  obtain ⟨-, -, c0, n0, t0, t, w1, w2⟩ := (G21% F).2.1 s h
  --> c0 : 0 < stC s;  n0 : 0 < stH s;  t0 : htT s 0 = 0;  t : ∀ m < stH s, 0 ≤ htT s m ∧ 0 ≤ htW s m
  --> w1 : 1 ≤ (freq 10000 + stC s) * htW s 0
  --> w2 : ∀ k < 10000, 1 ≤ (freq k + stC s) * ∑ m ∈ Finset.range (stH s), htW s m * Real.exp (-htT s m * freq (k + 1))
  obtain ⟨e0, e1⟩ := e
  --> e0 : 0 < ep;  e1 : ep < 1
  have W (x : ℝ) (x0 : x ≥ 0) : 1 ≤ (x + stC s) * ∑ m ∈ .range (stH s), htW s m * Real.exp (-htT s m * x) := by
    have P (x : ℝ) (m) (k : m ∈ Finset.range (stH s)) : 0 ≤ htW s m * Real.exp (-htT s m * x) := mul_nonneg (t m (Finset.mem_range.1 k)).2 (Real.exp_pos _).le
    by_contra N
    --> N : ¬1 ≤ (x + stC s) * ∑ m ∈ Finset.range (stH s), htW s m * Real.exp (-htT s m * x)  ⊢ False
    have A (k) : k ≤ 10000 → freq k ≤ x := by
      induction k with
      --> ⊢ 0 ≤ 10000 → freq 0 ≤ x
      | zero => simpa [freq] using x0
      | succ k ih =>
        --> ih : k ≤ 10000 → freq k ≤ x  ⊢ k + 1 ≤ 10000 → freq (k + 1) ≤ x
        refine fun a => le_of_not_gt fun c => N ((w2 k a).trans (mul_le_mul (by linarith [ih (by omega)]) (Finset.sum_le_sum fun m k => ?_) (Finset.sum_nonneg (P _)) (by linarith)))
        --> ih : k✝ ≤ 10000 → freq k✝ ≤ x;  a : k✝ + 1 ≤ 10000;  c : x < freq (k✝ + 1);  m : ℕ
        --> k : m ∈ Finset.range (stH s)
        --> ⊢ htW s m * Real.exp (-htT s m * freq (k✝ + 1)) ≤ htW s m * Real.exp (-htT s m * x)
        obtain ⟨p, q⟩ := t m (Finset.mem_range.1 k)
        --> p : 0 ≤ htT s m;  q : 0 ≤ htW s m
        exact mul_le_mul_of_nonneg_left (Real.exp_le_exp.2 (by nlinarith)) q
    exact N (w1.trans (mul_le_mul (by linarith [A _ le_rfl]) (by simpa [t0] using Finset.single_le_sum (P x) (Finset.mem_range.2 n0)) (t 0 n0).2 (by linarith)))
  have D := dual u.2.1 (res s z).2 c0 (fun m k => (t m k).1) W (y * invD s g lo ep)
  --> D : 0 ≤ (y * invD s g lo ep) ^ 2 * ∑ m ∈ Finset.range (stH s), htW s m * hF (htT s m • Lm) ↑(res s z) ↑(res s z) + 2 * (y * invD s g lo ep) * fN ↑(res s z) ↑u + (fT ↑u ↑u + stC s * fN ↑u ↑u)
  have R : qf (stK s) z (resM s) = ∑ m ∈ .range (stH s), htW s m * hF (htT s m • Lm) (res s z) (res s z) := by
    rw [res_e F h, bR_e]; refine scg fun m k => ?_
    --> m : ℕ;  k : m < stH s
    --> ⊢ htW s m * ((bH (htT s m)) (res s z)) (res s z) = htW s m * hF (htT s m • Lm) ↑(res s z) ↑(res s z)
    conv_rhs => rw [← abs_of_nonneg (t m k).1]
    --> ⊢ htW s m * ((bH (htT s m)) (res s z)) (res s z) = htW s m * hF (|htT s m| • Lm) ↑(res s z) ↑(res s z)
    rfl
  rw [← R, show fN (res s z) u = rN s z u from (bH_0 _ _).symm] at D
  --> D : 0 ≤ (y * invD s g lo ep) ^ 2 * qf (stK s) z (resM s) + 2 * (y * invD s g lo ep) * (rN s z) u + (fT ↑u ↑u + stC s * fN ↑u ↑u)
  have S := H.sc u.2 (s := 1-ep) (by linarith) (by linarith)
  --> S : 0 ≤ (1 - ep) * fT ↑u ↑u + fU ↑u ↑u - lo / (1 - ep) * fN ↑u ↑u
  have k1 : lo / (1-ep) ≤ lo := (div_le_iff₀ (by linarith)).2 (by nlinarith only [l0, e0])
  have K : 0 ≤ stC s * ep + stE s - lo / (1-ep) := by linarith [mul_pos c0 e0]
  have I0 : 0 < invD s g lo ep := div_pos (by linarith) (mul_pos g0 e0)
  have T : fT u u + stC s * fN u u ≤ invD s g lo ep * b := by
    rw [invD, div_mul_eq_mul_div, le_div_iff₀ (mul_pos g0 e0)]
    --> ⊢ (fT ↑u ↑u + stC s * fN ↑u ↑u) * (g * ep) ≤ (stC s * ep + stE s - lo / (1 - ep) + g) * b
    rw [bN_e] at b1; rw [bQ_e, fQ] at b2
    --> b1 : g * fN ↑u ↑u ≤ b;  b2 : fT ↑u ↑u + fU ↑u ↑u - stE s * fN ↑u ↑u ≤ b
    linear_combination mul_le_mul_of_nonneg_left b1 K + g * b2 + g * S
  exact nonneg_of_mul_nonneg_right (by linear_combination D + T) I0
end
def PartI : Prop := ∀ u, 0 ≤ bQ rho1 u u + ∑ k ∈ .range 23, Fk k u ^ 2
lemma removal (F : Facts) (P : PartI) {s lo} (h : s < 2) (H : LBd lo) (l1 : lo ≤ stE s) (l0 : lo ≤ 0) (g0 : stE s < rho1) (u : Ds) : qf 23 (Fk · u) (remM s lo) ≤ bQ (stE s) u u := by
  have h3 : s < 3 := by omega
  obtain ⟨o, p, -⟩ := (G21% F).2.1 s h3
  --> o : stO s + stN s ≤ nB;  p : 162 ≤ stO s
  have K : stK s = 23 := if_pos h
  have KF : stF s = 162 := if_pos h
  set z := (Fk · u)
  --> ⊢ qf 23 z (remM s lo) ≤ ((bQ (stE s)) u) u
  obtain ⟨d, e⟩ : ∃ d, u = eta s z + d := ⟨u - eta s z, by abel⟩
  have W (l) (k : l < 23) : ∑ k ∈ .range 23, z k * ovX s l k = -Fk l d := by
    have A (i) (a : i < 162) : bN (el i) (eta s z) = ∑ k ∈ .range 23, z k * ovY i s k := by
      simp only [eta, lc, map_sum, map_smul, smul_eq_mul, K]; rw [ssw]
      --> ⊢ ∑ k ∈ Finset.range 23, z k * ∑ i_1 ∈ Finset.range (stN s), coef s i_1 k * (bN (el i)) (el (stO s + i_1)) = …
      exact scg fun k _ => congrArg _ (scg fun j b => by rw [bN_el F (by omega) (by omega), ovT, if_pos b, mul_comm])
    have B : Fk l (eta s z) = ∑ k ∈ .range 23, z k * ∑ i ∈ .range 162, coF i l * ovY i s k := by
      simp only [Fk_e, mul_comm (coF _ _)]; rw [← ssw]; /-> ⊢ ∑ x ∈ Finset.range 162, (bN (el x)) (eta s z) * coF x l = ∑ i ∈ Finset.range 162, (∑ k ∈ Finset.range 23, z k * ovY i s k) * coF i l -/ exact scg fun i a => by rw [A i a]
    have C : z l = Fk l (eta s z) + Fk l d := by rw [← map_add, ← e]
    simp only [ovX, mul_sub, Finset.sum_sub_distrib, ← B]; simp [k]; /-> ⊢ (Fk l) (eta s z) - z l = -(Fk l) d -/ linarith
  have S0 : 0 ≤ ∑ k ∈ .range 23, Fk k d^2 := Finset.sum_nonneg fun _ _ => sq_nonneg _
  have C := coer F h3 z H l1 l0 (sub_pos.2 g0) ((G21% F).2.2.1.1 s (by omega)) d (b := bQ (stE s) d d + ∑ k ∈ .range 23, Fk k d^2) (by linarith [P d, bQ_N (stE s) rho1 d d]) (by linarith) 1
  --> C : 0 ≤ 1 ^ 2 * (invD s (rho1 - stE s) lo (stEps s) * qf (stK s) z (resM s)) + 2 * 1 * (rN s z) d + (((bQ (stE s)) d) d + ∑ k ∈ Finset.range 23, (Fk k) d ^ 2)
  have R : rN s z d = ∑ l ∈ .range 23, (∑ k ∈ .range 23, z k * ovW s l k) * Fk l d + bQ (stE s) (eta s z) d := by
    rw [rN_e F h3, ssw, K, KF, add_left_inj]; /-> ⊢ ∑ k ∈ Finset.range 23, (∑ k_1 ∈ Finset.range 23, z k_1 * ovW s k k_1) * ∑ i ∈ Finset.range 162, coF i k * (bN (el i)) d = … -/ exact scg fun l k => by rw [← Fk_e]
  have M : qf 23 z (remM s lo) = qf 23 z (hamM s) + qf 23 z (fun k l => ∑ m ∈ .range 23, (2 * ovW s m k - ovX s m k) * ovX s m l) - invD s (rho1 - stE s) lo (stEps s) * qf 23 z (resM s) := by
    have (a b c : ℕ → ℕ → ℝ) (t : ℝ) : qf 23 z (fun k l => a k l + b k l - t * c k l) = qf 23 z a + qf 23 z b - t * qf 23 z c := by
      simp only [qf, Finset.mul_sum, ← Finset.sum_add_distrib, ← Finset.sum_sub_distrib]; /-> ⊢ ∑ x ∈ Finset.range 23, ∑ x_1 ∈ Finset.range 23, z x * (a x x_1 + b x x_1 - t * c x x_1) * z x_1 = ∑ x ∈ Finset.range 23, ∑ x_1 ∈ Finset.range 23, (z x * a x x_1 * z x_1 + z x * b x x_1 * z x_1 - t * (z x * c x x_1 * z x_1)) -/ exact scg fun _ _ => scg fun _ _ => by ring
    exact this _ _ _ _
  have N : qf 23 z (fun k l => ∑ m ∈ .range 23, (2 * ovW s m k - ovX s m k) * ovX s m l) = -2 * ∑ l ∈ .range 23, (∑ k ∈ .range 23, z k * ovW s l k) * Fk l d - ∑ k ∈ .range 23, Fk k d^2 := by
    rw [qf_s, Finset.mul_sum, ← Finset.sum_sub_distrib]; refine scg fun l k => ?_
    --> l : ℕ;  k : l < 23
    --> ⊢ (∑ k ∈ Finset.range 23, z k * (2 * ovW s l k - ovX s l k)) * ∑ k ∈ Finset.range 23, z k * ovX s l k = -2 * (… * (Fk l) d) - (Fk l) d ^ 2
    simp only [mul_sub, Finset.sum_sub_distrib, mul_left_comm (z _) 2, ← Finset.mul_sum]; rw [W l k]; /-> ⊢ (2 * ∑ i ∈ Finset.range 23, z i * ovW s l i - -(Fk l) d) * -(Fk l) d = … -/ ring
  have E := ham_e F h3 z
  --> E : qf (stK s) z (hamM s) = ((bQ (stE s)) (eta s z)) (eta s z)
  rw [K] at E C; rw [M, N, E]
  --> C : 0 ≤ 1 ^ 2 * (invD s (rho1 - stE s) lo (stEps s) * qf 23 z (resM s)) + 2 * 1 * (rN s z) d + …
  --> E : qf 23 z (hamM s) = ((bQ (stE s)) (eta s z)) (eta s z)
  --> ⊢ ((bQ (stE s)) (eta s z)) (eta s z) + (-2 * ∑ l ∈ Finset.range 23, (∑ k ∈ Finset.range 23, z k * ovW s l k) * (Fk l) d - ∑ k ∈ Finset.range 23, (Fk k) d ^ 2) - invD s (rho1 - stE s) lo (stEps s) * qf 23 z (resM s) ≤ ((bQ (stE s)) u) u
  clear_value z; rw [e]; simp only [map_add, LinearMap.add_apply]
  --> ⊢ … ≤ ((bQ (stE s)) (eta s z)) (eta s z) + ((bQ (stE s)) d) (eta s z) + (((bQ (stE s)) (eta s z)) d + ((bQ (stE s)) d) d)
  linarith [bQ_s (stE s) d (eta s z)]
def phi : Ds := eta 2 fun _ => 1
lemma qf_1 (m) : qf (stK 2) (fun _ => 1) m = m 0 0 := by simp [qf, stK]
lemma phi_h (F : Facts) : bQ (stE 2) phi phi = hamM 2 0 0 := (ham_e F (by omega) _).symm.trans (qf_1 _)
lemma phi_n (F : Facts) : bN phi phi = norm2 := by
  have o := ((G21% F).2.1 2 (by omega)).1
  --> o : stO 2 + stN 2 ≤ nB
  have c (i k) : coef 2 i k = coM i := if_neg (by omega)
  refine (trian bN bN_s _ _ _ _ _ _ fun _ _ _ _ => rfl).symm.trans ((qf_1 _).trans (scg fun i a => ?_))
  --> i : ℕ;  a : i < stN 2
  --> ⊢ coef 2 i 0 * ∑ j ∈ Finset.range (i + 1), coef 2 j 0 * (↑(if j < i then 2 else 1) * (bN (el (stO 2 + i))) (el (stO 2 + j))) = coM i * ∑ j ∈ Finset.range (i + 1), hamRow 2 0 1 i j * coM j
  simp only [c]; /-> ⊢ coM i * ∑ x ∈ Finset.range (i + 1), coM x * (↑(if x < i then 2 else 1) * (bN (el (stO 2 + i))) (el (stO 2 + x))) = … -/ exact congrArg _ (scg fun j b => by rw [bN_el F (by omega) (by omega), hamRow, mul_comm])
lemma phi_s (F : Facts) : ContDiff ℝ (⊤ : ℕ∞) phi.1 := by
  have o := ((G21% F).2.1 2 (by omega)).1
  --> o : stO 2 + stN 2 ≤ nB
  rw [phi, eta, lc, Submodule.coe_sum, Finset.sum_fn]
  --> ⊢ ContDiff ℝ ↑⊤ fun a => ∑ c ∈ Finset.range (stN 2), ↑((∑ k ∈ Finset.range (stK 2), 1 * coef 2 c k) • el (stO 2 + c)) a
  refine .sum fun i k => ?_
  --> i : ℕ;  k : i ∈ Finset.range (stN 2)
  --> ⊢ ContDiff ℝ ↑⊤ fun x => ↑((∑ k ∈ Finset.range (stK 2), 1 * coef 2 i k) • el (stO 2 + i)) x
  rw [Submodule.coe_smul, el_e F (by rw [Finset.mem_range] at k; /-> k : i < stN 2  ⊢ stO 2 + i < nB -/ omega)]
  --> ⊢ ContDiff ℝ ↑⊤ fun x => (… • (gA (MA (stO 2 + i) 0) + gA (MA (stO 2 + i) 1))) x
  exact contDiff_const.mul ((gA_s _ _).add (gA_s _ _))
lemma mu0 : 0 < mu := by norm_num [mu]
lemma lower (F : Facts) (P : PartI) : LBd (eLow / mu) := by
  obtain ⟨⟨ep, o1, o2, o3, o4, o5, o6, o7⟩, p0, p1, ⟨n0, t1, t2, t3, t4⟩, -⟩ := (G21% F).2.2
  --> ep : ∀ s < 4, 0 < stEps s ∧ stEps s < 1;  o1 : -1.85 ≤ stE 0;  o2 : stE 0 ≤ eMid;  o3 : eMid ≤ stE 2
  --> o4 : stE 2 < stE 1;  o5 : stE 1 < rho1;  o6 : rho1 < 0;  o7 : stE 2 - eMid ≤ stE 1 - stE 2
  --> p0 : psd 23 fun k l => remM 0 (-1.85) k l
  --> p1 : psd 23 fun k l => remM 1 (stE 0) k l + rank1 k * rank1 l;  n0 : 0 < norm2
  --> t1 : invD 2 (stE 1 - stE 2) (stE 0) (stEps 2) * resM 2 0 0 * tFac ≤ hamM 2 0 0 + (stE 2 - eMid) * norm2
  --> t2 : eMid ≤ eLow / mu;  t3 : eLow / mu ≤ stE 2;  t4 : hamM 2 0 0 < (stE 1 - stE 2) * norm2
  have L0 : LBd (stE 0) := fun u h => (p0 _).trans (removal F P two_pos crude o1 (by norm_num) (by linarith) ⟨u, h⟩)
  obtain ⟨l, L1⟩ : ∃ l : Ds →ₗ[ℝ] ℝ, ∀ u, l u = 0 → 0 ≤ bQ (stE 1) u u := by
    refine ⟨∑ k ∈ .range 23, rank1 k • Fk k, fun u k => le_trans ?_ (removal F P one_lt_two L0 (by linarith) (by linarith) o5 u)⟩
    --> u : ↥Ds;  k : (∑ k ∈ Finset.range 23, rank1 k • Fk k) u = 0
    --> ⊢ 0 ≤ qf 23 (fun x => (Fk x) u) (remM 1 (stE 0))
    have := p1 (Fk · u)
    --> this : 0 ≤ ∑ i ∈ Finset.range 23, ∑ j ∈ Finset.range 23, (Fk i) u * (fun k l => remM 1 (stE 0) k l + rank1 k * rank1 l) i j * (Fk j) u
    simp only [LinearMap.sum_apply, LinearMap.smul_apply, smul_eq_mul] at k
    --> k : ∑ x ∈ Finset.range 23, rank1 x * (Fk x) u = 0
    simpa only [qf, mul_add, add_mul, Finset.sum_add_distrib, mul_assoc, ← Finset.mul_sum, k, mul_zero, Finset.sum_const_zero, add_zero] using this
  have A : bQ (stE 1) phi phi < 0 := by rw [bQ_N _ (stE 2), phi_h F, phi_n F]; /-> ⊢ hamM 2 0 0 + (stE 2 - stE 1) * norm2 < 0 -/ linarith
  have L2 (u) (k : bQ (stE 1) phi u = 0) : 0 ≤ bQ (stE 1) u u := by
    have n : l phi ≠ 0 := fun e => (L1 _ e).not_gt A
    have := L1 (u + (-l u / l phi) • phi) (by simp [n])
    --> this : 0 ≤ ((bQ (stE 1)) (u + (-l u / l phi) • phi)) (u + (-l u / l phi) • phi)
    simp only [map_add, map_smul, LinearMap.add_apply, LinearMap.smul_apply, smul_eq_mul, bQ_s _ u phi, k] at this
    --> this : 0 ≤ ((bQ (stE 1)) u) u + -l u / l phi * 0 + -l u / l phi * (0 + -l u / l phi * ((bQ (stE 1)) phi) phi)
    nlinarith only [this, A, sq_nonneg (-l u / l phi)]
  have g0 := sub_pos.2 o4
  --> g0 : 0 < stE 1 - stE 2
  have T {lo e q} (H : LBd lo) (l1 : lo ≤ stE 2) (hq : 0 < q ∧ q < 1) (e1 : eMid ≤ e) (e2 : e ≤ stE 2) (k : invD 2 (stE 1 - stE 2) lo q * resM 2 0 0 * tFac ≤ hamM 2 0 0 + (stE 2 - e) * norm2) : LBd e := by
    suffices ∀ v, 0 ≤ bQ e v v from fun v h => this ⟨v, h⟩
    intro v
    --> v : ↥Ds
    obtain ⟨t, u, rfl, o⟩ : ∃ (t : ℝ) (u : Ds), v = t • phi + u ∧ bQ (stE 1) phi u = 0 := ⟨bQ (stE 1) phi v / bQ (stE 1) phi phi, _, (add_sub_cancel _ _).symm, by simp [A.ne]⟩
    --> ⊢ 0 ≤ ((bQ e) (t • phi + u)) (t • phi + u)
    have C := coer F (s := 2) (by omega) (fun _ => 1) (b := bQ (stE 2) u u) H l1 (by linarith) g0 hq u (by linarith [L2 u o, bQ_N (stE 2) (stE 1) u u]) le_rfl (t * (1 + (stE 2 - e) / (stE 1 - stE 2)))
    --> C : 0 ≤ (t * (1 + (stE 2 - e) / (stE 1 - stE 2))) ^ 2 * (invD 2 (stE 1 - stE 2) lo q * qf (stK 2) (fun x => 1) (resM 2)) + 2 * (t * (1 + (stE 2 - e) / (stE 1 - stE 2))) * (rN 2 fun x => 1) u + ((bQ (stE 2)) u) u
    have C0 := coer F (s := 2) (by omega) (fun _ => 1) (b := 0) H l1 (by linarith) g0 hq 0 (by simp) (by simp) 1
    --> C0 : 0 ≤ 1 ^ 2 * (invD 2 (stE 1 - stE 2) lo q * qf (stK 2) (fun x => 1) (resM 2)) + 2 * 1 * (rN 2 fun x => 1) 0 + 0
    simp only [qf_1, map_zero, mul_zero, add_zero, one_pow, one_mul] at C0 C
    --> C0 : 0 ≤ invD 2 (stE 1 - stE 2) lo q * resM 2 0 0
    --> C : 0 ≤ … * (invD 2 (stE 1 - stE 2) lo q * resM 2 0 0) + … + ((bQ (stE 2)) u) u
    have R : rN 2 (fun _ => 1) u = bQ (stE 2) phi u := by rw [rN_e F (by omega)]; /-> ⊢ ∑ i ∈ Finset.range (stF 2), (∑ l ∈ Finset.range 23, (∑ k ∈ Finset.range (stK 2), 1 * ovW 2 l k) * coF i l) * (bN (el i)) u + ((bQ (stE 2)) (eta 2 fun x => 1)) u = ((bQ (stE 2)) phi) u -/ simp [stF, phi]
    --> R : (rN 2 fun x => 1) u = ((bQ (stE 2)) phi) u
    rw [R, bQ_N _ (stE 1) phi, o] at C
    --> C : 0 ≤ … + … * (0 + (stE 1 - stE 2) * (bN phi) u) + ((bQ (stE 2)) u) u
    have f : (1 + (stE 2 - e) / (stE 1 - stE 2))^2 ≤ tFac := by have := sub_nonneg.2 e2; unfold tFac; /-> this : 0 ≤ stE 2 - e  ⊢ (1 + (stE 2 - e) / (stE 1 - stE 2)) ^ 2 ≤ (1 + (stE 2 - eMid) / (stE 1 - stE 2)) ^ 2 -/ gcongr
    simp only [map_add, map_smul, LinearMap.add_apply, LinearMap.smul_apply, smul_eq_mul, bQ_s _ u phi]
    --> ⊢ 0 ≤ t * (t * ((bQ e) phi) phi + ((bQ e) phi) u) + (t * ((bQ e) phi) u + ((bQ e) u) u)
    rw [bQ_N e (stE 1) phi u, o, bQ_N e (stE 2) phi, bQ_N e (stE 2) u, phi_h F, phi_n F]
    --> ⊢ 0 ≤ t * (t * (hamM 2 0 0 + (stE 2 - e) * norm2) + (0 + (stE 1 - e) * (bN phi) u)) + (t * (0 + (stE 1 - e) * (bN phi) u) + (((bQ (stE 2)) u) u + (stE 2 - e) * (bN u) u))
    linear_combination C + t^2 * k + t^2 * mul_le_mul_of_nonneg_left f C0 + mul_nonneg (sub_nonneg.2 e2) (bN_0 u) + 2 * t * bN phi u * div_mul_cancel₀ (stE 2 - e) g0.ne'
  refine T (T L0 (by linarith) (ep 2 (by omega)) le_rfl o3 t1) o3 (ep 3 (by omega)) t2 t3 (le_of_eq ?_)
  --> ⊢ invD 2 (stE 1 - stE 2) eMid (stEps 3) * resM 2 0 0 * tFac = hamM 2 0 0 + (stE 2 - eLow / mu) * norm2
  have := mu0; unfold eLow; field_simp; /-> this : 0 < mu  ⊢ … = hamM 2 0 0 + (stE 2 * norm2 - (stE 2 * norm2 + (hamM 2 0 0 - invD 2 (stE 1 - stE 2) eMid (stEps 3) * resM 2 0 0 * tFac))) -/ ring
lemma upper (F : Facts) {e} (h : eUp < e) : ∃ u, TF u ∧ Sy u ∧ ContDiff ℝ (⊤ : ℕ∞) u ∧ fQ (e/mu) u u < 0 := by
  obtain ⟨w, a, b, -⟩ := cutoff phi.2
  --> w : ℝ → X → ℝ
  --> a : ∀ᶠ (t : ℝ) in 𝓝[>] 0, TF (w t) ∧ Sy (w t) ∧ (ContDiff ℝ ↑⊤ ↑phi → ContDiff ℝ (↑⊤) (w t))
  --> b : ∀ (e : ℝ), Tendsto (fun t => fQ e (w t) (w t)) (𝓝[>] 0) (𝓝 (fQ e ↑phi ↑phi))
  have n0 := (G21% F).2.2.2.2.2.1.1
  --> n0 : 0 < norm2
  have : fQ (e/mu) phi phi < 0 := by
    rw [← bQ_e, bQ_N _ (stE 2), phi_h F, phi_n F]
    --> ⊢ hamM 2 0 0 + (stE 2 - e / mu) * norm2 < 0
    rw [eUp, ← lt_div_iff₀' mu0, ← lt_sub_iff_add_lt', div_lt_iff₀ n0] at h; /-> h : hamM 2 0 0 < (e / mu - stE 2) * norm2 -/ linarith
  obtain ⟨t, ⟨p, q, r⟩, k⟩ := (a.and ((b _).eventually_lt_const this)).exists
  --> t : ℝ;  k : fQ (e / mu) (w t) (w t) < 0;  p : TF (w t);  q : Sy (w t)
  --> r : ContDiff ℝ ↑⊤ ↑phi → ContDiff ℝ (↑⊤) (w t)
  exact ⟨_, p, q, r (phi_s F), k⟩

end Sol
end
set_option maxHeartbeats 1000000
noncomputable section
namespace Sol
open MeasureTheory Set Filter Topology Numerics
open scoped RealInnerProductSpace
abbrev Z := Fin 4 → V
instance : (volume : Measure (V × X)).IsAddHaarMeasure := Measure.prod.instIsAddHaarMeasure _ _
def cm0 (y : V × X) : V := y.1 - (mu * 7702.25354)⁻¹ • ((966.1:ℝ) • eX y.2 0 + (966.1:ℝ) • eX y.2 1 + (273.132:ℝ) • eX y.2 2)
def eZ : (V × X) ≃L[ℝ] Z := LinearEquiv.toContinuousLinearEquiv
  { toFun := fun y => ![cm0 y + mu⁻¹ • eX y.2 2, cm0 y + mu⁻¹ • eX y.2 0, cm0 y + mu⁻¹ • eX y.2 1, cm0 y]
    invFun := fun z => ((7702.25354:ℝ)⁻¹ • ((273.132:ℝ) • z 0 + (966.1:ℝ) • z 1 + (966.1:ℝ) • z 2 + (5496.92154:ℝ) • z 3), eX.symm ![mu • (z 1 - z 3), mu • (z 2 - z 3), mu • (z 0 - z 3)])
    map_add' := fun _ _ => by funext p; /-> p : Fin (Nat.succ 3)  ⊢ ![cm0 (x✝¹ + x✝) + mu⁻¹ • eX (x✝¹ + x✝).2 2, cm0 (x✝¹ + x✝) + mu⁻¹ • eX (x✝¹ + x✝).2 0, cm0 (x✝¹ + x✝) + mu⁻¹ • eX (x✝¹ + x✝).2 1, cm0 (x✝¹ + x✝)] p = (![cm0 x✝¹ + mu⁻¹ • eX x✝¹.2 2, cm0 x✝¹ + mu⁻¹ • eX x✝¹.2 0, cm0 x✝¹ + mu⁻¹ • eX x✝¹.2 1, cm0 x✝¹] + ![cm0 x✝ + mu⁻¹ • eX x✝.2 2, cm0 x✝ + mu⁻¹ • eX x✝.2 0, cm0 x✝ + mu⁻¹ • eX x✝.2 1, cm0 x✝]) p -/ fin_cases p <;> simp [cm0] <;> module
    map_smul' := fun _ _ => by funext p; /-> p : Fin (Nat.succ 3)  ⊢ ![cm0 (x✝¹ • x✝) + mu⁻¹ • eX (x✝¹ • x✝).2 2, cm0 (x✝¹ • x✝) + mu⁻¹ • eX (x✝¹ • x✝).2 0, cm0 (x✝¹ • x✝) + mu⁻¹ • eX (x✝¹ • x✝).2 1, cm0 (x✝¹ • x✝)] p = ((RingHom.id ℝ) x✝¹ • ![cm0 x✝ + mu⁻¹ • eX x✝.2 2, cm0 x✝ + mu⁻¹ • eX x✝.2 0, cm0 x✝ + mu⁻¹ • eX x✝.2 1, cm0 x✝]) p -/ fin_cases p <;> simp [cm0] <;> module
    left_inv := fun y => Prod.ext (by simp [cm0, mu]; match_scalars <;> norm_num) (eX.injective (by funext p; /-> p : Fin 3  ⊢ eX ((fun z => (7702.25354⁻¹ • (273.132 • z 0 + 966.1 • z 1 + 966.1 • z 2 + 5496.92154 • z 3), eX.symm ![mu • (z 1 - z 3), mu • (z 2 - z 3), mu • (z 0 - z 3)])) ((fun y => ![cm0 y + mu⁻¹ • eX y.2 2, cm0 y + mu⁻¹ • eX y.2 0, cm0 y + mu⁻¹ • eX y.2 1, cm0 y]) y)).2 p = eX y.2 p -/ fin_cases p <;> simp [cm0, mu] <;> match_scalars <;> norm_num))
    right_inv := fun z => by funext p; fin_cases p <;> simp [cm0, mu] <;> match_scalars <;> norm_num }
lemma eZ_e (y) : eZ y = ![cm0 y + mu⁻¹ • eX y.2 2, cm0 y + mu⁻¹ • eX y.2 0, cm0 y + mu⁻¹ • eX y.2 1, cm0 y] := rfl
lemma eZ_s (R x) : eZ (R, sw x) = eZ (R, x) ∘ Equiv.swap 1 2 := by
  funext p; /-> p : Fin 4  ⊢ eZ (R, sw x) p = (eZ (R, x) ∘ ⇑(Equiv.swap 1 2)) p -/ fin_cases p <;> simp [eZ_e, cm0, sg, Equiv.swap_apply_def] <;> module
lemma mu_p : 0 < mu := by norm_num [mu]
lemma eZ_p (y) : particles.potential (eZ y) = mu * pot y.2 := by
  have a : Finset.Iio (0 : Fin 4) = ∅ ∧ Finset.Iio (1 : Fin 4) = {0} ∧ Finset.Iio (2 : Fin 4) = {0, 1} ∧ Finset.Iio (3 : Fin 4) = {0, 1, 2} := by decide
  simp only [particles, moving, Fin.sum_univ_four, a]
  simp [nuclearRepulsion, eZ_e, pot_e, ← smul_sub, norm_smul, abs_of_pos mu_p, norm_sub_rev (eX y.2 1) (eX y.2 0), div_eq_mul_inv]; /-> ⊢ -(‖eX y.2 0 - eX y.2 2‖⁻¹ * mu) + (‖eX y.2 0 - eX y.2 1‖⁻¹ * mu + -(‖eX y.2 1 - eX y.2 2‖⁻¹ * mu)) + (‖eX y.2 2‖⁻¹ * mu + (-(‖eX y.2 0‖⁻¹ * mu) + -(‖eX y.2 1‖⁻¹ * mu))) = mu * (-‖eX y.2 0‖⁻¹ - ‖eX y.2 1‖⁻¹ + ‖eX y.2 2‖⁻¹ + ‖eX y.2 0 - eX y.2 1‖⁻¹ - ‖eX y.2 0 - eX y.2 2‖⁻¹ - ‖eX y.2 1 - eX y.2 2‖⁻¹) -/ ring
lemma eZ_k (a : Z →L[ℝ] ℝ) (b : X →L[ℝ] ℝ) (h : ∀ x, b x = a (eZ (0, x))) : ∑ i, ∑ k, a (Pi.single i (ee k))^2 / (2 * particles.mass i) = mu * tq b b + (2*7702.25354)⁻¹ * ∑ k, a (eZ (ee k, 0))^2 := by
  rw [Finset.sum_comm, tq, Finset.mul_sum, Finset.mul_sum, ← Finset.sum_add_distrib]
  --> ⊢ ∑ y, ∑ x, a (Pi.single x (ee y)) ^ 2 / (2 * particles.mass x) = ∑ x, (mu * ∑ p, ∑ q, Lm p q / 2 * (b (bX p x) * b (bX q x)) + (2 * 7702.25354)⁻¹ * a (eZ (ee x, 0)) ^ 2)
  refine Finset.sum_congr rfl fun k _ => ?_
  --> k : Fin 3;  x✝ : k ∈ Finset.univ
  --> ⊢ ∑ x, a (Pi.single x (ee k)) ^ 2 / (2 * particles.mass x) = mu * ∑ p, ∑ q, Lm p q / 2 * (b (bX p k) * b (bX q k)) + (2 * 7702.25354)⁻¹ * a (eZ (ee k, 0)) ^ 2
  obtain ⟨c, e⟩ : ∃ c : Fin 4 → V →L[ℝ] ℝ, ∀ i v, a (Pi.single i v) = c i v := ⟨fun i => a.comp (.single ℝ (fun _ => V) i), fun _ _ => rfl⟩
  have s (y) : a (eZ y) = ∑ i, c i (eZ y i) := by simp only [← e, ← map_sum, Finset.univ_sum_single]
  simp only [e, h, s, ← Dp_b]
  --> ⊢ ∑ x, (c x) (ee k) ^ 2 / (2 * particles.mass x) = mu * ∑ x, ∑ x_1, Lm x x_1 / 2 * ((∑ i, (c i) (eZ (0, (Dp x) (ee k)) i)) * ∑ i, (c i) (eZ (0, (Dp x_1) (ee k)) i)) + (2 * 7702.25354)⁻¹ * (∑ i, (c i) (eZ (ee k, 0) i)) ^ 2
  simp [Fin.sum_univ_four, Fin.sum_univ_three, eZ_e, cm0, particles, moving, Lm_e]
  norm_num [mu, gam, nu, kpi]; ring
lemma TF.sX {u : V × X → ℝ} (h : TF u) (R) : TF (fun x => u (R, x)) ∧ ∀ x v, fderiv ℝ (fun x => u (R, x)) x v = fderiv ℝ u (R, x) (0, v) :=
  ⟨⟨h.d.comp (contDiff_const.prodMk contDiff_id), .intro (h.s.isCompact.image continuous_snd) fun x k => image_eq_zero_of_notMem_tsupport (f := u) fun c => k ⟨_, c, rfl⟩⟩,
    fun x v => congrArg (· v) ((h.hd _).comp x (hasFDerivAt_prodMk_right R x)).fderiv⟩
lemma cmE : ∃ c > (0:ℝ), ∀ (ψ : Z → ℝ) (u : V × X → ℝ) (e : ℝ), TF ψ → (∀ y, ψ (eZ y) = u y) → TF u ∧
    c * (particles.energy ψ - e * ∫ z, ψ z^2) = mu * (∫ R, fQ (e/mu) (fun x => u (R, x)) fun x => u (R, x)) + (2*7702.25354)⁻¹ * ∫ y, ∑ k, fderiv ℝ u y (ee k, 0)^2 := by
  obtain ⟨I, -, c, c0, H⟩ := haarE eZ volume volume
  --> I : ∀ (f : Z → ℝ), Integrable (fun x => f (eZ x)) volume ↔ Integrable f volume;  c : ℝ;  c0 : c > 0
  --> H : ∀ (f : Z → ℝ), ∫ (x : V × X), f (eZ x) = c * ∫ (y : Z), f y
  refine ⟨c, c0, fun ψ u e h k => ?_⟩
  --> ψ : Z → ℝ;  u : V × X → ℝ;  e : ℝ;  h : TF ψ;  k : ∀ (y : V × X), ψ (eZ y) = u y
  have ku : ψ ∘ eZ = u := funext k
  have t : TF u := ku ▸ ⟨h.d.comp eZ.contDiff, h.s.comp_homeomorph eZ.toHomeomorph⟩
  have d (y v) : fderiv ℝ u y v = fderiv ℝ ψ (eZ y) (eZ v) := ku ▸ congrArg (· v) ((h.hd _).comp y eZ.hasFDerivAt).fderiv
  have tc := t.c; have dc := t.dc
  --> tc : Continuous u;  dc : Continuous (fderiv ℝ u)
  have N : RD fun y => u y * u y := t.rd (.cont (tc.mul tc)) fun _ a _ => by simp [a]
  have K : Integrable fun y => ∑ k, fderiv ℝ u y (ee k, 0)^2 := t.int (.cont (by fun_prop)) fun _ _ a => by simp [a]
  have U : Integrable fun y : V × X => pot y.2 * (u y * u y) := by
    simp only [pot, Finset.sum_mul]; refine integrable_finset_sum _ fun a k => ?_
    --> a : ℕ;  k : a ∈ Finset.range 6
    --> ⊢ Integrable (fun y => chg a * ‖(Lw (wV a)) y.2‖⁻¹ * (u y * u y)) volume
    have n : dotProduct (wV a) (wV a) ≠ 0 := by
      rw [Finset.mem_range] at k; interval_cases a <;> simp [dotProduct, wV, wv, Fin.sum_univ_three]
    exact ((N.c1 (μ := volume) ((Lw (wV a)).comp (.snd ℝ V X)) ((ContinuousLinearMap.inr ℝ V X).comp ((dotProduct (wV a) (wV a))⁻¹ • Dw (wV a))) fun v => by simp [Lw_D, inv_smul_smul₀ n]).const_mul (chg a)).congr (.of_forall fun y => by simp; /-> y : V × X  ⊢ chg a * (u y * u y * ‖(Lw (wV a)) y.2‖⁻¹) = chg a * ‖(Lw (wV a)) y.2‖⁻¹ * (u y * u y) -/ ring)
  have Q : Integrable fun y : V × X => qd (e/mu) (fun x => u (y.1, x)) (fun x => u (y.1, x)) y.2 := by
    simp only [qd, sub_mul, tq, (t.sX _).2]
    --> ⊢ Integrable (fun y => ∑ x, ∑ x_1, ∑ x_2, Lm x_1 x_2 / 2 * ((fderiv ℝ u (y.1, y.2)) (0, bX x_1 x) * (fderiv ℝ u (y.1, y.2)) (0, bX x_2 x)) + (pot y.2 * (u (y.1, y.2) * u (y.1, y.2)) - e / mu * (u (y.1, y.2) * u (y.1, y.2)))) volume
    exact Integrable.add (t.int (.cont (by fun_prop)) fun _ _ a => by simp [a]) (U.sub (N.i.const_mul _))
  have Q' := HI.mk Q (integral_prod _ Q)
  --> Q' : HI volume (fun y => qd (e / mu) (fun x => u (y.1, x)) (fun x => u (y.1, x)) y.2) (∫ (x : V) (y : X), qd (e / mu) (fun x_1 => u ((x, y).1, x_1)) (fun x_1 => u ((x, y).1, x_1)) (x, y).2)
  simp only [fun R => ((t.sX R).1.dd.Q (t.sX R).1.dd (e/mu)).e] at Q'
  --> Q' : HI volume … (∫ (x : V), fQ (e / mu) (fun x_1 => u (x, x_1)) fun x_1 => u (x, x_1))
  let f (z) := kinetic particles.mass ψ z + particles.potential z * ψ z^2 - e * ψ z^2
  have A : HI volume (fun y => f (eZ y)) _ := ((Q'.cm mu).add ((HI.mk K rfl).cm (2*7702.25354)⁻¹)).cg (fun y => by
    --> y : V × X
    --> ⊢ mu * qd (e / mu) (fun x => u (y.1, x)) (fun x => u (y.1, x)) y.2 + (2 * 7702.25354)⁻¹ * ∑ k, (fderiv ℝ u y) (ee k, 0) ^ 2 = f (eZ y)
    have : kinetic particles.mass ψ (eZ y) = _ := eZ_k (fderiv ℝ ψ (eZ y)) (fderiv ℝ (fun x => u (y.1, x)) y.2) fun x => by rw [(t.sX _).2, d]
    --> this : kinetic particles.mass ψ (eZ y) = mu * tq (fderiv ℝ (fun x => u (y.1, x)) y.2) (fderiv ℝ (fun x => u (y.1, x)) y.2) + (2 * 7702.25354)⁻¹ * ∑ k, (fderiv ℝ ψ (eZ y)) (eZ (ee k, 0)) ^ 2
    simp only [f, this, eZ_p, k, qd, d]; linear_combination -u y^2 * div_mul_cancel₀ e mu_p.ne') rfl
  --> A : HI volume (fun y => f (eZ y)) ((mu * ∫ (x : V), fQ (e / mu) (fun x_1 => u (x, x_1)) fun x_1 => u (x, x_1)) + (2 * 7702.25354)⁻¹ * ∫ (x : V × X), ∑ k, (fderiv ℝ u x) (ee k, 0) ^ 2)
  refine ⟨t, Eq.trans ?_ A.e⟩
  --> ⊢ c * (particles.energy ψ - e * ∫ (z : Z), ψ z ^ 2) = ∫ (x : V × X), f (eZ x)
  have B : Integrable fun z => ψ z^2 := h.int (.cont (h.c.pow 2)) fun _ a _ => by simp [a]
  have C := ((HI.mk ((I f).1 A.i) rfl).add ((HI.mk B rfl).cm e)).e
  --> C : ∫ (x : Z), f x + e * ψ x ^ 2 = (∫ (x : Z), f x) + e * ∫ (x : Z), ψ x ^ 2
  rw [H f, eq_sub_of_add_eq C.symm]; simp only [f, sub_add_cancel]; /-> ⊢ … = c * ((∫ (x : Z), kinetic particles.mass ψ x + particles.potential x * ψ x ^ 2) - e * ∫ (z : Z), ψ z ^ 2) -/ rfl
lemma lowZ {e} (H : LBd (e/mu)) {ψ : Z → ℝ} (h : TF ψ) (s : particles.Allowed ψ) : e * ∫ z, ψ z^2 ≤ particles.energy ψ := by
  obtain ⟨c, c0, E⟩ := cmE
  --> c : ℝ;  c0 : c > 0
  --> E : ∀ (ψ : Z → ℝ) (u : V × X → ℝ) (e : ℝ), TF ψ → (∀ (y : V × X), ψ (eZ y) = u y) → TF u ∧ c * (particles.energy ψ - e * ∫ (z : Z), ψ z ^ 2) = (mu * ∫ (R : V), fQ (e / mu) (fun x => u (R, x)) fun x => u (R, x)) + (2 * 7702.25354)⁻¹ * ∫ (y : V × X), ∑ k, (fderiv ℝ u y) (ee k, 0) ^ 2
  obtain ⟨t, E⟩ := E ψ _ e h fun _ => rfl
  --> t : TF fun x => ψ (eZ x)
  --> E : … = (mu * ∫ (R : V), fQ (e / mu) (fun x => ψ (eZ (R, x))) fun x => ψ (eZ (R, x))) + (2 * 7702.25354)⁻¹ * ∫ (y : V × X), ∑ k, (fderiv ℝ (fun x => ψ (eZ x)) y) (ee k, 0) ^ 2
  refine sub_nonneg.1 (nonneg_of_mul_nonneg_right (le_of_le_of_eq ?_ E.symm) c0)
  --> ⊢ 0 ≤ (mu * ∫ (R : V), fQ (e / mu) (fun x => ψ (eZ (R, x))) fun x => ψ (eZ (R, x))) + (2 * 7702.25354)⁻¹ * ∫ (y : V × X), ∑ k, (fderiv ℝ (fun x => ψ (eZ x)) y) (ee k, 0) ^ 2
  refine add_nonneg (mul_nonneg mu_p.le (integral_nonneg fun R => H.all (t.sX R).1 fun x => ?_)) (mul_nonneg (by norm_num) (integral_nonneg fun _ => Finset.sum_nonneg fun _ _ => sq_nonneg _))
  --> R : V;  x : X  ⊢ ψ (eZ (R, sw x)) = ψ (eZ (R, x))
  simpa [eZ_s] using s 1 2 (by decide) rfl (eZ (R, x))
lemma upZ {e} {u : X → ℝ} (h : TF u) (s : Sy u) (d : ContDiff ℝ (⊤ : ℕ∞) u) (q : fQ (e/mu) u u < 0) : ∃ ψ, TF ψ ∧ ContDiff ℝ (⊤ : ℕ∞) ψ ∧ particles.Allowed ψ ∧ particles.energy ψ < e * ∫ z, ψ z^2 := by
  obtain ⟨b, bs, bt, b0⟩ : ∃ b : V → ℝ, ContDiff ℝ (⊤ : ℕ∞) b ∧ TF b ∧ 0 < ∫ x, b x * b x := by
    let b : ContDiffBump (0:V) := default
    exact ⟨b, b.contDiff, ⟨b.contDiff (n := 1), b.hasCompactSupport⟩, (b.continuous.mul b.continuous).integral_pos_of_hasCompactSupport_nonneg_nonzero (x := 0) b.hasCompactSupport.mul_right (fun _ => mul_self_nonneg _) (by simp [b.one_of_mem_closedBall (Metric.mem_closedBall_self b.rIn_pos.le)])⟩
  let k (R) := ∑ k, fderiv ℝ b R (ee k)^2
  let f (t : ℝ) := mu * ((∫ x, b x * b x) * fQ (e/mu) u u) + t^2 * ((2*7702.25354)⁻¹ * (∫ R, k R) * ∫ x, u x^2)
  obtain ⟨t, ft, (t0 : 0 < t)⟩ := ((((show Continuous f by fun_prop).continuousWithinAt (s := Ioi 0) (x := 0)).eventually_lt_const (show f 0 < 0 by simpa [f] using mul_neg_of_pos_of_neg mu_p (mul_neg_of_pos_of_neg b0 q))).and self_mem_nhdsWithin).exists
  --> t : ℝ;  ft : f t < 0;  t0 : 0 < t
  let w (y : V × X) := b (t • y.1) * u y.2
  have ws : ContDiff ℝ (⊤ : ℕ∞) (w ∘ eZ.symm) := ((bs.comp (contDiff_fst.const_smul t)).mul (d.comp contDiff_snd)).comp eZ.symm.contDiff
  have wc : HasCompactSupport w := .intro ((bt.s.comp_smul t0.ne').isCompact.prod h.s.isCompact) fun y n => by
    --> y : V × X;  n : y ∉ (tsupport fun x => b (t • x)) ×ˢ tsupport u  ⊢ w y = 0
    by_contra z; /-> z : ¬w y = 0  ⊢ False -/ exact n ⟨subset_tsupport _ (left_ne_zero_of_mul z), subset_tsupport _ (right_ne_zero_of_mul z)⟩
  have T : TF (w ∘ eZ.symm) := ⟨ws.of_le (by simp), wc.comp_homeomorph eZ.symm.toHomeomorph⟩
  refine ⟨_, T, ws, fun i j n l z => ?_, ?_⟩
  --> i j : Fin 4;  n : i ≠ j;  l : ![0, 1, 1, 2] i = ![0, 1, 1, 2] j;  z : Fin 4 → Space
  --> ⊢ (w ∘ ⇑eZ.symm) (z ∘ ⇑(Equiv.swap i j)) = if ![0, 1, 1, 2] i ∈ [1] then (w ∘ ⇑eZ.symm) z else -(w ∘ ⇑eZ.symm) z
  · obtain ⟨⟨R, x⟩, rfl⟩ := eZ.surjective z
    --> R : V;  x : X
    --> ⊢ (w ∘ ⇑eZ.symm) (eZ (R, x) ∘ ⇑(Equiv.swap i j)) = if ![0, 1, 1, 2] i ∈ [1] then (w ∘ ⇑eZ.symm) (eZ (R, x)) else -(w ∘ ⇑eZ.symm) (eZ (R, x))
    have : Equiv.swap i j = Equiv.swap 1 2 ∧ (![0, 1, 1, 2] : Fin 4 → ℕ) i ∈ [1] := by revert i j; /-> ⊢ ∀ (i j : Fin 4), i ≠ j → ![0, 1, 1, 2] i = ![0, 1, 1, 2] j → … -/ decide
    rw [this.1, if_pos this.2, ← eZ_s]; /-> ⊢ (w ∘ ⇑eZ.symm) (eZ (R, sw x)) = (w ∘ ⇑eZ.symm) (eZ (R, x)) -/ simp [w, s.s]
  --> ⊢ particles.energy (w ∘ ⇑eZ.symm) < e * ∫ (z : Fin 4 → Space), (w ∘ ⇑eZ.symm) z ^ 2
  obtain ⟨c, c0, E⟩ := cmE
  --> c : ℝ;  c0 : c > 0
  --> E : ∀ (ψ : Z → ℝ) (u : V × X → ℝ) (e : ℝ), TF ψ → (∀ (y : V × X), ψ (eZ y) = u y) → TF u ∧ c * (particles.energy ψ - e * ∫ (z : Z), ψ z ^ 2) = (mu * ∫ (R : V), fQ (e / mu) (fun x => u (R, x)) fun x => u (R, x)) + (2 * 7702.25354)⁻¹ * ∫ (y : V × X), ∑ k, (fderiv ℝ u y) (ee k, 0) ^ 2
  refine sub_neg.1 (neg_of_mul_neg_right ((E _ w e T (by simp)).2.trans_lt ?_) c0.le)
  --> ⊢ (mu * ∫ (R : V), fQ (e / mu) (fun x => w (R, x)) fun x => w (R, x)) + (2 * 7702.25354)⁻¹ * ∫ (y : V × X), ∑ k, (fderiv ℝ w y) (ee k, 0) ^ 2 < 0
  have A (R) : fQ (e/mu) (fun x => w (R, x)) (fun x => w (R, x)) = b (t • R) * b (t • R) * fQ (e/mu) u u := by
    let v : Ds := ⟨u, h.dd, s⟩
    change bQ _ (b (t • R) • v) (b (t • R) • v) = _ * bQ _ v v
    --> ⊢ ((bQ (e / mu)) (b (t • R) • v)) (b (t • R) • v) = b (t • R) * b (t • R) * ((bQ (e / mu)) v) v
    simp only [map_smul, LinearMap.smul_apply, smul_eq_mul, mul_assoc]
  have B (y) : ∑ k, fderiv ℝ w y (ee k, 0)^2 = t^2 * (k (t • y.1) * u y.2^2) := by
    have : fderiv ℝ w y = _ := (((bt.hd _).comp y (hasFDerivAt_fst.const_smul t)).mul ((h.hd _).comp y hasFDerivAt_snd)).fderiv
    --> this : fderiv ℝ w y = (b ∘ (t • Prod.fst)) y • fderiv ℝ u y.2 ∘SL ContinuousLinearMap.snd ℝ V X + (u ∘ Prod.snd) y • fderiv ℝ b ((t • Prod.fst) y) ∘SL (t • ContinuousLinearMap.fst ℝ V X)
    simp [this, k, Fin.sum_univ_three]; /-> ⊢ (u y.2 * (t * (fderiv ℝ b (t • y.1)) (ee 0))) ^ 2 + (u y.2 * (t * (fderiv ℝ b (t • y.1)) (ee 1))) ^ 2 + (u y.2 * (t * (fderiv ℝ b (t • y.1)) (ee 2))) ^ 2 = t ^ 2 * (((fderiv ℝ b (t • y.1)) (ee 0) ^ 2 + (fderiv ℝ b (t • y.1)) (ee 1) ^ 2 + (fderiv ℝ b (t • y.1)) (ee 2) ^ 2) * u y.2 ^ 2) -/ ring
  simp only [A, B]
  --> ⊢ (mu * ∫ (R : V), b (t • R) * b (t • R) * fQ (e / mu) u u) + (2 * 7702.25354)⁻¹ * ∫ (y : V × X), t ^ 2 * (k (t • y.1) * u y.2 ^ 2) < 0
  have I (f : V → ℝ) := Measure.integral_comp_smul_of_nonneg volume f t (hR := t0.le)
  --> I : ∀ (f : V → ℝ), ∫ (x : V), f (t • x) = (t ^ Module.finrank ℝ V)⁻¹ • ∫ (x : V), f x
  rw [integral_mul_const, integral_const_mul, Measure.volume_eq_prod, integral_prod_mul (fun R => k (t • R)) fun x => u x^2, I k, I fun x => b x * b x]
  --> ⊢ mu * (((t ^ Module.finrank ℝ V)⁻¹ • ∫ (x : V), b x * b x) * fQ (e / mu) u u) + (2 * 7702.25354)⁻¹ * (t ^ 2 * (((t ^ Module.finrank ℝ V)⁻¹ • ∫ (x : V), k x) * ∫ (y : X), u y ^ 2 ∂volume)) < 0
  refine lt_of_eq_of_lt ?_ (mul_neg_of_pos_of_neg (show 0 < (t^Module.finrank ℝ V)⁻¹ by positivity) ft)
  --> ⊢ … = (t ^ Module.finrank ℝ V)⁻¹ * f t
  simp only [f, smul_eq_mul]; /-> ⊢ mu * (((t ^ Module.finrank ℝ V)⁻¹ * ∫ (x : V), b x * b x) * fQ (e / mu) u u) + (2 * 7702.25354)⁻¹ * (t ^ 2 * (((t ^ Module.finrank ℝ V)⁻¹ * ∫ (x : V), k x) * ∫ (y : X), u y ^ 2 ∂volume)) = (t ^ Module.finrank ℝ V)⁻¹ * (mu * ((∫ (x : V), b x * b x) * fQ (e / mu) u u) + t ^ 2 * (((2 * 7702.25354)⁻¹ * ∫ (x : V), k x) * ∫ (x : X), u x ^ 2)) -/ ring
lemma final {a b} (H : LBd (a/mu)) (U : ∃ u, TF u ∧ Sy u ∧ ContDiff ℝ (⊤ : ℕ∞) u ∧ fQ (b/mu) u u < 0) : a ≤ quantity ∧ quantity < b := by
  obtain ⟨u, h, s, d, q⟩ := U
  --> u : X → ℝ;  h : TF u;  s : Sy u;  d : ContDiff ℝ (↑⊤) u;  q : fQ (b / mu) u u < 0
  obtain ⟨ψ, t, d, s, q⟩ := upZ h s d q
  --> ψ : (Fin 4 → Space) → ℝ;  t : TF ψ;  d : ContDiff ℝ (↑⊤) ψ;  s : particles.Allowed ψ
  --> q : particles.energy ψ < b * ∫ (z : Fin 4 → Space), ψ z ^ 2
  have L : ∀ e ∈ particles.energy '' {ψ | particles.IsState ψ}, a ≤ e := by
    rintro _ ⟨ψ, ⟨d, c, s, n⟩, rfl⟩
    --> t : TF ψ✝;  d✝ : ContDiff ℝ (↑⊤) ψ✝;  s✝ : particles.Allowed ψ✝
    --> q : particles.energy ψ✝ < b * ∫ (z : Fin 4 → Space), ψ✝ z ^ 2;  c : HasCompactSupport ψ
    --> n : ∫ (x : Fin 4 → Space), ψ x ^ 2 = 1  ⊢ a ≤ particles.energy ψ
    simpa [n] using lowZ H ⟨d.of_le (by simp), c⟩ s
  have n : 0 < ∫ z, ψ z^2 := (integral_nonneg fun _ => sq_nonneg _).lt_of_ne fun e => by simpa [← e] using (lowZ H t s).trans_lt q
  obtain ⟨c, e⟩ : ∃ c : ℝ, c^2 = (∫ z, ψ z^2)⁻¹ := ⟨_, Real.sq_sqrt (inv_pos.2 n).le⟩
  have S : particles.IsState fun z => c * ψ z := ⟨contDiff_const.mul d, t.s.mul_left, fun i j a b x => by dsimp only; rw [s i j a b x]; split_ifs <;> ring, by simp only [mul_pow, integral_const_mul, e, inv_mul_cancel₀ n.ne']⟩
  refine ⟨le_csInf ⟨_, _, S, rfl⟩ L, (csInf_le ⟨a, L⟩ ⟨_, S, rfl⟩).trans_lt ?_⟩
  --> ⊢ (particles.energy fun z => c * ψ z) < b
  have : particles.energy (fun z => c * ψ z) = c^2 * particles.energy ψ := by
    simp only [Particles.energy, ← integral_const_mul]; congr 1; ext z
    --> z : Fin 4 → Space
    --> ⊢ kinetic particles.mass (fun z => c * ψ z) z + particles.potential z * (c * ψ z) ^ 2 = c ^ 2 * (kinetic particles.mass ψ z + particles.potential z * ψ z ^ 2)
    simp [kinetic, ((t.hd z).const_mul c).fderiv, Fin.sum_univ_four, Fin.sum_univ_three]; ring
  rw [this, e, inv_mul_lt_iff₀' n]; /-> ⊢ particles.energy ψ < b * ∫ (z : Fin 4 → Space), ψ z ^ 2 -/ exact q

end Sol
end
set_option maxHeartbeats 1000000
noncomputable section
namespace Sol
open MeasureTheory Set Filter Topology Numerics
open scoped RealInnerProductSpace
lemma ics {a b c : ℝ → ℝ} {l h : ℝ} (k : l ≤ h) (ia : ContinuousOn a (Icc l h)) (ib : Continuous b) (ic : Continuous c)
    (H : ∀ t : ℝ, ∀ x ∈ Icc l h, 0 ≤ t^2 * a x + 2 * t * b x + c x) : (∫ x in l..h, b x)^2 ≤ (∫ x in l..h, a x) * ∫ x in l..h, c x := by
  simp only [intervalIntegral.integral_of_le k, ← integral_Icc_eq_integral_Ioc]
  --> ⊢ (∫ (x : ℝ) in Icc l h, b x ∂volume) ^ 2 ≤ (∫ (x : ℝ) in Icc l h, a x ∂volume) * ∫ (x : ℝ) in Icc l h, c x ∂volume
  exact cs_int ia.integrableOn_Icc ib.integrableOn_Icc ic.integrableOn_Icc fun t => ae_restrict_of_forall_mem measurableSet_Icc (H t)
lemma imono {a b : ℝ → ℝ} {l h : ℝ} (k : l ≤ h) (H : ∀ x ∈ Ioo l h, a x ≤ b x) (ia : Continuous a := by fun_prop) (ib : Continuous b := by fun_prop) : ∫ x in l..h, a x ≤ ∫ x in l..h, b x :=
  intervalIntegral.integral_mono_on_of_le_Ioo k (ia.intervalIntegrable _ _) (ib.intervalIntegrable _ _) H
lemma iadd {a b : ℝ → ℝ} {l h : ℝ} (ia : Continuous a) (ib : Continuous b) : (∫ x in l..h, a x) + ∫ x in l..h, b x = ∫ x in l..h, a x + b x :=
  (intervalIntegral.integral_add (ia.intervalIntegrable _ _) (ib.intervalIntegrable _ _)).symm
def cq (l h t B v th ep a b : ℝ) : ℝ := cellK l h t B th * (b - Real.exp (-B * (h-l)) * a)^2 + cellD l h t B v th ep * b^2
lemma cell1 {f d : ℝ → ℝ} (hf : ∀ x, HasDerivAt f (d x) x) (cd : Continuous d) {l h t B v th ep : ℝ} (l0 : 0 ≤ l) (k : l < h) (t0 : 0 ≤ t) (a0 : 0 ≤ th) (a1 : th ≤ 1) (P : 0 < cellP l h t B v th ep) :
    4 * Real.pi * cq l h t B v th ep (f l) (f h) ≤ ∫ x in l..h, wt x * (t * (d x + B * f x)^2 + v * f x^2 - ep * (f x - f h)^2) := by
  have cf : Continuous f := continuous_iff_continuousAt.2 fun x => (hf x).continuousAt
  have k' : 0 < h - l := by linarith
  set ID := ∫ x in l..h, x^2 * (d x + B * f x)^2 with eD
  set IU := ∫ x in l..h, x^2 * f x^2 with eU
  set IE := ∫ x in l..h, x^2 * (f x - f h)^2 with eE
  set I := ∫ x in l..h, x^2 * d x^2 with eI
  have h1 : I ≤ 2 * ID + 2 * B^2 * IU := by
    simp (disch := fun_prop) only [eD, eU, eI, ← intervalIntegral.integral_const_mul, iadd]
    --> ⊢ ∫ (x : ℝ) in l..h, x ^ 2 * d x ^ 2 ≤ ∫ (x : ℝ) in l..h, 2 * (x ^ 2 * (d x + B * f x) ^ 2) + 2 * B ^ 2 * (x ^ 2 * f x ^ 2)
    exact imono k.le fun x _ => by nlinarith [sq_nonneg (x * (d x + 2 * B * f x))]
  have h2 : IE ≤ (h-l)^2/2 * I := by
    have : ∫ x in l..h, (h - x) * I = (h-l)^2/2 * I := by
      rw [intervalIntegral.integral_mul_const, intervalIntegral.integral_comp_sub_left (fun x => x)]; /-> ⊢ (∫ (x : ℝ) in h - h..h - l, x) * I = (h - l) ^ 2 / 2 * I -/ simp
    rw [← this]
    --> ⊢ IE ≤ ∫ (x : ℝ) in l..h, (h - x) * I
    refine imono k.le fun x hx => ?_
    --> x : ℝ;  hx : x ∈ Ioo l h  ⊢ x ^ 2 * (f x - f h) ^ 2 ≤ (h - x) * I
    have := ics (a := fun _ => 1) (b := fun y => x * d y) (c := fun y => y^2 * d y^2) hx.2.le (by fun_prop) (by fun_prop) (by fun_prop) fun t y hy => by
      --> t0 : 0 ≤ t✝;  P : 0 < cellP l h t✝ B v th ep;  y : ℝ;  hy : y ∈ Icc x h
      --> ⊢ 0 ≤ t ^ 2 * 1 + 2 * t * (x * d y) + y ^ 2 * d y ^ 2
      have : x^2 * d y^2 ≤ y^2 * d y^2 := by gcongr; /-> ⊢ 0 ≤ x -/ exacts [by linarith [hx.1], hy.1]
      nlinarith [sq_nonneg (t + x * d y)]
    --> this : (∫ (x_1 : ℝ) in x..h, x * d x_1) ^ 2 ≤ (∫ (x : ℝ) in x..h, 1) * ∫ (x : ℝ) in x..h, x ^ 2 * d x ^ 2
    rw [intervalIntegral.integral_const_mul, intervalIntegral.integral_eq_sub_of_hasDerivAt (fun x _ => hf x) (cd.intervalIntegrable _ _)] at this
    --> this : (x * (f h - f x)) ^ 2 ≤ (∫ (x : ℝ) in x..h, 1) * ∫ (x : ℝ) in x..h, x ^ 2 * d x ^ 2
    have b : ∫ y in x..h, y^2 * d y^2 ≤ I := intervalIntegral.integral_mono_interval hx.1.le hx.2.le le_rfl (.of_forall fun y => by positivity) (Continuous.intervalIntegrable (by fun_prop) _ _)
    simp at this
    --> this : (x * (f h - f x)) ^ 2 ≤ (h - x) * ∫ (x : ℝ) in x..h, x ^ 2 * d x ^ 2
    nlinarith [mul_le_mul_of_nonneg_left b (sub_nonneg.2 hx.2.le)]
  have D0 : 0 ≤ ID := intervalIntegral.integral_nonneg k.le fun x _ => by positivity
  set X := Real.exp (-B * (h-l)) with eX
  have h3 : l * h / (h-l) / max 1 (X^2) * (f h - X * f l)^2 ≤ ID := by
    rcases l0.eq_or_lt with e | lp
    --> e : 0 = l
    · simpa [← e] using D0
    --> lp : 0 < l
    have hp := lp.trans k
    --> hp : 0 < h
    have c1 : ContinuousOn (fun x : ℝ => max 1 (X^2) / x^2) (Icc l h) := continuousOn_const.div (by fun_prop) fun x hx => by have := lp.trans_le hx.1; /-> x : ℝ;  hx : x ∈ Icc l h;  this : 0 < x  ⊢ x ^ 2 ≠ 0 -/ positivity
    have := ics (b := fun x => Real.exp (-B * (h-x)) * (d x + B * f x)) (c := fun x => x^2 * (d x + B * f x)^2) k.le c1 (by fun_prop) (by fun_prop) fun t x hx => by
      --> t0 : 0 ≤ t✝;  P : 0 < cellP l h t✝ B v th ep;  x : ℝ;  hx : x ∈ Icc l h
      --> ⊢ 0 ≤ t ^ 2 * (max 1 (X ^ 2) / x ^ 2) + 2 * t * (Real.exp (-B * (h - x)) * (d x + B * f x)) + x ^ 2 * (d x + B * f x) ^ 2
      have xp := lp.trans_le hx.1
      --> xp : 0 < x
      have : Real.exp (-B * (h-x))^2 ≤ max 1 (X^2) := by
        rcases le_total 0 B with b | b
        --> b : 0 ≤ B
        · exact le_max_of_le_left (pow_le_one₀ (by positivity) (Real.exp_le_one_iff.2 (by nlinarith [hx.2])))
        --> b : B ≤ 0
        · exact le_max_of_le_right (pow_le_pow_left₀ (by positivity) (Real.exp_le_exp.2 (by nlinarith [hx.1])) _)
      grw [← this]
      --> ⊢ 0 ≤ t ^ 2 * (Real.exp (-B * (h - x)) ^ 2 / x ^ 2) + … + x ^ 2 * (d x + B * f x) ^ 2
      convert sq_nonneg (t * Real.exp (-B * (h-x)) / x + x * (d x + B * f x)) using 1
      --> ⊢ … = (t * Real.exp (-B * (h - x)) / x + x * (d x + B * f x)) ^ 2
      field_simp; /-> ⊢ t * Real.exp (-(B * (h - x))) * (t * Real.exp (-(B * (h - x))) + x ^ 2 * 2 * (d x + B * f x)) + x ^ 4 * (d x + B * f x) ^ 2 = (t * Real.exp (-(B * (h - x))) + x ^ 2 * (d x + B * f x)) ^ 2 -/ ring
    --> this : (∫ (x : ℝ) in l..h, Real.exp (-B * (h - x)) * (d x + B * f x)) ^ 2 ≤ (∫ (x : ℝ) in l..h, max 1 (X ^ 2) / x ^ 2) * ∫ (x : ℝ) in l..h, x ^ 2 * (d x + B * f x) ^ 2
    rw [intervalIntegral.integral_eq_sub_of_hasDerivAt (f := fun x => Real.exp (-B * (h-x)) * f x) (fun x _ => (((((hasDerivAt_id' x).const_sub h).const_mul (-B)).exp).mul (hf x)).congr_deriv (by ring)) (Continuous.intervalIntegrable (by fun_prop) _ _),
      intervalIntegral.integral_eq_sub_of_hasDerivAt (f := fun x => -max 1 (X^2) * x⁻¹) (fun x hx => ((hasDerivAt_inv (lp.trans_le (uIcc_of_le k.le ▸ hx).1).ne').const_mul _).congr_deriv (by ring)) (c1.intervalIntegrable_of_Icc k.le)] at this
    --> this : (Real.exp (-B * (h - h)) * f h - Real.exp (-B * (h - l)) * f l) ^ 2 ≤ (-max 1 (X ^ 2) * h⁻¹ - -max 1 (X ^ 2) * l⁻¹) * …
    simp only [sub_self, mul_zero, Real.exp_zero, one_mul, ← eX, ← eD] at this
    --> this : (f h - X * f l) ^ 2 ≤ (-max 1 (X ^ 2) * h⁻¹ - -max 1 (X ^ 2) * l⁻¹) * ID
    grw [this]; apply le_of_eq; field_simp; /-> ⊢ (-l - -h) * ID = (h - l) * ID -/ ring
  have h4 : cellD l h t B v th ep * f h^2 ≤ (v - th * t * B^2) * IU + (th * t / (h-l)^2 - ep) * IE := by
    unfold cellD; unfold cellP at P ⊢
    --> P : 0 < v - th * t * B ^ 2 + (th * t / (h - l) ^ 2 - ep)
    --> ⊢ (v - th * t * B ^ 2) * (th * t / (h - l) ^ 2 - ep) / (v - th * t * B ^ 2 + (th * t / (h - l) ^ 2 - ep)) * ((h ^ 3 - l ^ 3) / 3) * f h ^ 2 ≤ …
    generalize v - th * t * B^2 = a at *
    --> a : ℝ;  P : 0 < a + (th * t / (h - l) ^ 2 - ep)
    --> ⊢ a * (th * t / (h - l) ^ 2 - ep) / (a + (th * t / (h - l) ^ 2 - ep)) * ((h ^ 3 - l ^ 3) / 3) * f h ^ 2 ≤ a * IU + (th * t / (h - l) ^ 2 - ep) * IE
    generalize th * t / (h-l)^2 - ep = b at *
    --> b : ℝ;  P : 0 < a + b  ⊢ a * b / (a + b) * ((h ^ 3 - l ^ 3) / 3) * f h ^ 2 ≤ a * IU + b * IE
    have : (h^3 - l^3)/3 = ∫ x in l..h, x^2 := by norm_num
    simp (disch := fun_prop) only [this, eE, eU, ← intervalIntegral.integral_const_mul, ← intervalIntegral.integral_mul_const, iadd]
    --> ⊢ ∫ (x : ℝ) in l..h, a * b / (a + b) * x ^ 2 * f h ^ 2 ≤ ∫ (x : ℝ) in l..h, a * (x ^ 2 * f x ^ 2) + b * (x ^ 2 * (f x - f h) ^ 2)
    refine imono k.le fun x _ => ?_
    --> x : ℝ;  x✝ : x ∈ Ioo l h
    --> ⊢ a * b / (a + b) * x ^ 2 * f h ^ 2 ≤ a * (x ^ 2 * f x ^ 2) + b * (x ^ 2 * (f x - f h) ^ 2)
    rw [div_mul_eq_mul_div, div_mul_eq_mul_div, div_le_iff₀ P]
    --> ⊢ a * b * x ^ 2 * f h ^ 2 ≤ (a * (x ^ 2 * f x ^ 2) + b * (x ^ 2 * (f x - f h) ^ 2)) * (a + b)
    linear_combination sq_nonneg (x * (a * f x + b * (f x - f h)))
  have h5 : IE / (h-l)^2 ≤ ID + B^2 * IU := by rw [div_le_iff₀ (by positivity)]; /-> ⊢ IE ≤ (ID + B ^ 2 * IU) * (h - l) ^ 2 -/ linear_combination h2 + (h-l)^2/2 * h1
  have : cq l h t B v th ep (f l) (f h) ≤ t * ID + v * IU + (-ep) * IE := by
    unfold cq cellK
    --> ⊢ (1 - th) * t * (l * h / (h - l) / max 1 (Real.exp (-B * (h - l)) ^ 2)) * (f h - Real.exp (-B * (h - l)) * f l) ^ 2 + cellD l h t B v th ep * f h ^ 2 ≤ t * ID + v * IU + -ep * IE
    rw [← eX]
    --> ⊢ (1 - th) * t * (l * h / (h - l) / max 1 (X ^ 2)) * (f h - X * f l) ^ 2 + cellD l h t B v th ep * f h ^ 2 ≤ t * ID + v * IU + -ep * IE
    have := sub_nonneg.2 a1
    --> this : 0 ≤ 1 - th
    linear_combination h4 + th * t * h5 + (1-th) * t * h3
  grw [this]
  --> ⊢ 4 * Real.pi * (t * ID + v * IU + -ep * IE) ≤ …
  simp (disch := fun_prop) only [eD, eE, eU, ← intervalIntegral.integral_const_mul, iadd]
  --> ⊢ ∫ (x : ℝ) in l..h, 4 * Real.pi * (t * (x ^ 2 * (d x + B * f x) ^ 2) + v * (x ^ 2 * f x ^ 2) + -ep * (x ^ 2 * (f x - f h) ^ 2)) ≤ …
  exact imono k.le fun x _ => by unfold wt; /-> x : ℝ;  x✝ : x ∈ Ioo l h  ⊢ … ≤ 4 * Real.pi * x ^ 2 * … -/ linarith
def sh (a b : ℝ) : Set V := {x | a ≤ ‖x‖ ∧ ‖x‖ < b}
def tl (a : ℝ) : Set V := {x | a ≤ ‖x‖}
lemma sh_m (a b) : MeasurableSet (sh a b) := measurable_norm measurableSet_Ico
lemma tl_m (a) : MeasurableSet (tl a) := measurable_norm measurableSet_Ici
lemma LB.sh {H : V → ℝ} (h : LB H) {a b} : IntegrableOn H (sh a b) := (h.intOn (isCompact_closedBall 0 b)).mono_set fun x hx => by simpa using hx.2.le
lemma sh_tl {H : V → ℝ} (h : Integrable H) {a b} (k : a ≤ b) : ∫ x in sh a b, H x = (∫ x in tl a, H x) - ∫ x in tl b, H x := by
  rw [← integral_diff (tl_m b) h.integrableOn (show tl b ⊆ tl a from fun x hx => k.trans hx)]
  --> ⊢ ∫ (x : V) in sh a b, H x = ∫ (x : V) in tl a \ tl b, H x ∂volume
  congr 2; ext; /-> x✝ : V  ⊢ x✝ ∈ sh a b ↔ x✝ ∈ tl a \ tl b -/ simp [sh, tl]
@[simp] lemma tl0 : tl 0 = univ := by simp [tl]
lemma shell {H : V → ℝ} (h : LB H) {a b : ℝ} (a0 : 0 ≤ a) (k : a ≤ b) (F : ℝ → O3 → ℝ) (e : ∀ r > 0, ∀ g, H (r • om g) = F r g) : ∫ x in sh a b, H x = ∫ r in a..b, wt r * ∫ g, F r g ∂hO := by
  rw [← integral_indicator (sh_m a b), (polar (h.m.indicator (sh_m a b)) (h.sh.integrable_indicator (sh_m a b))).2,
    setIntegral_congr_fun (g := (Ico a b).indicator fun r => wt r * ∫ g, F r g ∂hO) measurableSet_Ioi, ← integral_Ici_eq_integral_Ioi, setIntegral_indicator measurableSet_Ico,
    inter_eq_right.2 (show Ico a b ⊆ Ici 0 from fun x hx => a0.trans hx.1), intervalIntegral.integral_of_le k, integral_Ico_eq_integral_Ioc]
  --> ⊢ EqOn (fun r => wt r * ∫ (g : O3), (sh a b).indicator H (r • om g) ∂hO) ((Ico a b).indicator fun r => wt r * ∫ (g : O3), F r g ∂hO) (Ioi 0)
  intro r (hr : 0 < r)
  --> r : ℝ;  hr : 0 < r  ⊢ … r = (Ico a b).indicator (fun r => wt r * ∫ (g : O3), F r g ∂hO) r
  by_cases c : a ≤ r ∧ r < b <;> simp [indicator, sh, norm_smul, abs_of_pos hr, e r hr, c]
def av (u : V → ℝ) (r : ℝ) : ℝ := ∫ g, u (r • om g) ∂hO
lemma cell3 {u : V → ℝ} (hu : TF u) {Φ : ℝ → ℝ} (cΦ : Continuous Φ) {l h t B v th ep : ℝ} (l0 : 0 ≤ l) (k : l < h) (t0 : 0 ≤ t) (a0 : 0 ≤ th) (a1 : th ≤ 1) (e0 : 0 < ep) (P : 0 < cellP l h t B v th ep) :
    4 * Real.pi * cq l h t B v th ep (av u l) (av u h) + ∫ g, 4 * Real.pi * cq l h t B (v + 2*t/h^2) th 0 (u (l • om g) - av u l) (u (h • om g) - av u h) ∂hO ≤
    ∫ x in sh l h, t * ‖gr u x + (B * u x) • un x‖^2 + v * u x^2 + 2 * Φ ‖x‖ * (u x - av u h) + Φ ‖x‖^2 / ep := by
  have c := hu.c; have cg := hu.gc
  --> c : Continuous u;  cg : Continuous (gr u)
  have := hu.lb; have := LB.cont cg; have := LB.cont cΦ
  --> this✝¹ : LB u;  this✝ : LB (gr u);  this : LB Φ
  obtain ⟨m, em⟩ : ∃ m : ℝ → ℝ, m = fun r => ∫ g, ⟪gr u (r • om g), om g⟫ ∂hO := ⟨_, rfl⟩
  have cm : Continuous m := em ▸ contO (by fun_prop)
  have ca : Continuous (av u) := contO (by fun_prop)
  have dm (r : ℝ) : HasDerivAt (av u) (m r) r := by
    obtain ⟨a, b⟩ := param (μ := hO) hu (integrable_const 1) (fun g => ContinuousLinearMap.smulRightL ℝ ℝ V 1 (om g)) (by fun_prop) (C := 1) (by simp) (fun r g => r • om g) (by fun_prop) (fun r g => (ContinuousLinearMap.smulRightL ℝ ℝ V 1 (om g)).hasFDerivAt)
    --> a : ContDiff ℝ 1 fun x => ∫ (o : O3), 1 * u (x • om o) ∂hO
    --> b : ∀ (x v : ℝ), (fderiv ℝ (fun x => ∫ (o : O3), 1 * u (x • om o) ∂hO) x) v = ∫ (o : O3), 1 * (fderiv ℝ u (x • om o)) ((((ContinuousLinearMap.smulRightL ℝ ℝ V) 1) (om o)) v) ∂hO
    simp only [one_mul] at a b
    --> a : ContDiff ℝ 1 fun x => ∫ (o : O3), u (x • om o) ∂hO
    --> b : ∀ (x v : ℝ), (fderiv ℝ (fun x => ∫ (o : O3), u (x • om o) ∂hO) x) v = ∫ (o : O3), … ∂hO
    refine (a.differentiable one_ne_zero r).hasDerivAt.congr_deriv ((b r 1).trans ?_)
    --> ⊢ ∫ (o : O3), (fderiv ℝ u (r • om o)) ((((ContinuousLinearMap.smulRightL ℝ ℝ V) 1) (om o)) 1) ∂hO = m r
    simp [em, gr_inner]
  rw [shell (by fun_prop) l0 k.le (fun r g => t * ‖gr u (r • om g) + (B * u (r • om g)) • om g‖^2 + v * u (r • om g)^2 + 2 * Φ r * (u (r • om g) - av u h) + Φ r^2 / ep)
    (fun r hr g => by simp [un, norm_smul, abs_of_pos hr, hr.ne'])]
  --> ⊢ … ≤ ∫ (r : ℝ) in l..h, wt r * ∫ (g : O3), t * ‖gr u (r • om g) + (B * u (r • om g)) • om g‖ ^ 2 + v * u (r • om g) ^ 2 + 2 * Φ r * (u (r • om g) - av u h) + Φ r ^ 2 / ep ∂hO
  have N (g : O3) := cell1 (f := fun r => u (r • om g) - av u r) (d := fun r => ⟪gr u (r • om g), om g⟫ - m r) (v := v + 2*t/h^2) (ep := 0) (B := B)
    (fun r => (((hu.hd _).comp_hasDerivAt r ((hasDerivAt_id' r).smul_const (om g))).sub (dm r)).congr_deriv (by simp [gr_inner])) (by fun_prop) l0 k t0 a0 a1
    (by have : 0 ≤ 2*t/h^2 := by positivity
        --> g : O3  ⊢ 0 < cellP l h t B (v + 2 * t / h ^ 2) th 0
        unfold cellP at *; /-> P : 0 < v - th * t * B ^ 2 + (th * t / (h - l) ^ 2 - ep)  ⊢ 0 < v + 2 * t / h ^ 2 - th * t * B ^ 2 + (th * t / (h - l) ^ 2 - 0) -/ linarith)
  --> N : ∀ (g : O3), 4 * Real.pi * cq l h t B (v + 2 * t / h ^ 2) th 0 (u (l • om g) - av u l) (u (h • om g) - av u h) ≤ ∫ (x : ℝ) in l..h, wt x * (t * (⟪gr u (x • om g), om g⟫ - m x + B * (u (x • om g) - av u x)) ^ 2 + (v + 2 * t / h ^ 2) * (u (x • om g) - av u x) ^ 2 - 0 * (u (x • om g) - av u x - (u (h • om g) - av u h)) ^ 2)
  refine (add_le_add (cell1 dm cm l0 k t0 a0 a1 P) (integral_mono (iO (by unfold cq; fun_prop)) (iO (by fun_prop)) N)).trans ?_
  --> ⊢ (∫ (x : ℝ) in l..h, wt x * (t * (m x + B * av u x) ^ 2 + v * av u x ^ 2 - ep * (av u x - av u h) ^ 2)) + ∫ (x : O3), ∫ (x_1 : ℝ) in l..h, wt x_1 * (t * (⟪gr u (x_1 • om x), om x⟫ - m x_1 + B * (u (x_1 • om x) - av u x_1)) ^ 2 + (v + 2 * t / h ^ 2) * (u (x_1 • om x) - av u x_1) ^ 2 - 0 * (u (x_1 • om x) - av u x_1 - (u (h • om x) - av u h)) ^ 2) ∂hO ≤ …
  beta_reduce
  rw [← swapO (by fun_prop) k.le, iadd (by fun_prop) (contO (by fun_prop))]
  --> ⊢ ∫ (x : ℝ) in l..h, … + ∫ (g : O3), wt x * (t * (⟪gr u (x • om g), om g⟫ - m x + B * (u (x • om g) - av u x)) ^ 2 + (v + 2 * t / h ^ 2) * (u (x • om g) - av u x) ^ 2 - 0 * (u (x • om g) - av u x - (u (h • om g) - av u h)) ^ 2) ∂hO ≤ …
  refine imono k.le (fun r hr => ?_) (.add (by fun_prop) (contO (by fun_prop))) (wt_c.mul (contO (by fun_prop)))
  --> r : ℝ;  hr : r ∈ Ioo l h
  --> ⊢ wt r * (t * (m r + B * av u r) ^ 2 + v * av u r ^ 2 - ep * (av u r - av u h) ^ 2) + ∫ (g : O3), wt r * (t * (⟪gr u (r • om g), om g⟫ - m r + B * (u (r • om g) - av u r)) ^ 2 + (v + 2 * t / h ^ 2) * (u (r • om g) - av u r) ^ 2 - 0 * (u (r • om g) - av u r - (u (h • om g) - av u h)) ^ 2) ∂hO ≤ …
  rw [integral_const_mul, ← mul_add]
  --> ⊢ wt r * (… - ep * (av u r - av u h) ^ 2 + ∫ (a : O3), t * (⟪gr u (r • om a), om a⟫ - m r + B * (u (r • om a) - av u r)) ^ 2 + (v + 2 * t / h ^ 2) * (u (r • om a) - av u r) ^ 2 - 0 * (u (r • om a) - av u r - (u (h • om a) - av u h)) ^ 2 ∂hO) ≤ …
  refine mul_le_mul_of_nonneg_left ?_ (wt_nn r)
  --> ⊢ t * (m r + B * av u r) ^ 2 + v * av u r ^ 2 - ep * (av u r - av u h) ^ 2 + ∫ (a : O3), t * (⟪gr u (r • om a), om a⟫ - m r + B * (u (r • om a) - av u r)) ^ 2 + (v + 2 * t / h ^ 2) * (u (r • om a) - av u r) ^ 2 - 0 * (u (r • om a) - av u r - (u (h • om a) - av u h)) ^ 2 ∂hO ≤ ∫ (g : O3), t * ‖gr u (r • om g) + (B * u (r • om g)) • om g‖ ^ 2 + v * u (r • om g) ^ 2 + 2 * Φ r * (u (r • om g) - av u h) + Φ r ^ 2 / ep ∂hO
  have rp := l0.trans_lt hr.1
  --> rp : 0 < r
  have hp := rp.trans hr.2
  --> hp : 0 < h
  have p := poinc (u := fun x => u (r • x)) (G := fun x => r • gr u (r • x)) (by fun_prop) (by fun_prop) fun x =>
    ((hu.hd _).comp x ((hasFDerivAt_id x).const_smul r)).congr_fderiv (by ext y; /-> x y : V  ⊢ (fderiv ℝ u ((r • id) x) ∘SL (r • ContinuousLinearMap.id ℝ V)) y = ((innerSL ℝ) (r • gr u (r • x))) y -/ simp [gr_inner])
  --> p : 2 * ∫ (g : O3), (u (r • om g) - ∫ (g : O3), u (r • om g) ∂hO) ^ 2 ∂hO ≤ ∫ (g : O3), ‖r • gr u (r • om g)‖ ^ 2 - ⟪r • gr u (r • om g), om g⟫ ^ 2 ∂hO
  have z1 : ∫ g, u (r • om g) - av u r ∂hO = 0 := by rw [integral_sub (iO (by fun_prop)) (integrable_const _)]; /-> ⊢ ∫ (a : O3), u (r • om a) ∂hO - ∫ (a : O3), av u r ∂hO = 0 -/ simp [av]
  have z2 : ∫ g, ⟪gr u (r • om g), om g⟫ - m r ∂hO = 0 := by rw [integral_sub (iO (by fun_prop)) (integrable_const _)]; /-> ⊢ ∫ (a : O3), ⟪gr u (r • om a), om a⟫ ∂hO - ∫ (a : O3), m r ∂hO = 0 -/ simp [em]
  have key (a b x y : O3 → ℝ) (c1 c2 c3 c4 : ℝ) (e f : O3 → ℝ) (z1 : ∫ g, x g ∂hO = 0) (z2 : ∫ g, y g ∂hO = 0) (p : 2 * ∫ g, e g ∂hO ≤ ∫ g, f g ∂hO) (_ : 0 ≤ c4)
      (H : ∀ g, c1 + a g + c2 * x g + c3 * y g + c4 * f g ≤ b g + 2 * c4 * e g) (_ : Continuous a) (_ : Continuous b) (_ : Continuous x) (_ : Continuous y) (_ : Continuous e) (_ : Continuous f) : c1 + ∫ g, a g ∂hO ≤ ∫ g, b g ∂hO := by
    have := integral_mono (iO (by fun_prop)) (iO (by fun_prop)) H
    --> this : ∫ (x_1 : O3), c1 + a x_1 + c2 * x x_1 + c3 * y x_1 + c4 * f x_1 ∂hO ≤ ∫ (x : O3), b x + 2 * c4 * e x ∂hO
    simp (disch := exact iO (by fun_prop)) only [integral_add, integral_const_mul, z1, z2] at this
    --> this : ∫ (a : O3), c1 ∂hO + ∫ (a_1 : O3), a a_1 ∂hO + c2 * 0 + c3 * 0 + c4 * ∫ (a : O3), f a ∂hO ≤ ∫ (a : O3), b a ∂hO + 2 * c4 * ∫ (a : O3), e a ∂hO
    simp at this; /-> this : c1 + ∫ (a_1 : O3), a a_1 ∂hO + c4 * ∫ (a : O3), f a ∂hO ≤ ∫ (a : O3), b a ∂hO + 2 * c4 * ∫ (a : O3), e a ∂hO -/ linear_combination this + c4 * p
  refine key _ _ _ _ _ (2*t*B*(m r + B * av u r) + 2 * v * av u r + 2 * Φ r) (2*t*(m r + B * av u r)) (t/h^2) _ _ z1 z2 p (by positivity) (fun g => ?_) ?_ ?_ ?_ ?_ ?_ ?_
  any_goals fun_prop
  --> g : O3  ⊢ (long)
  rw [← av]
  simp only [norm_add_sq_real, norm_smul, real_inner_smul_left, real_inner_smul_right, om_norm, mul_one, Real.norm_eq_abs, mul_pow, sq_abs]
  have q1 : 0 ≤ ‖gr u (r • om g)‖^2 - ⟪gr u (r • om g), om g⟫^2 := by
    have := real_inner_mul_inner_self_le (gr u (r • om g)) (om g); simp at this; /-> this : ⟪gr u (r • om g), om g⟫ * ⟪gr u (r • om g), om g⟫ ≤ ‖gr u (r • om g)‖ ^ 2 -/ linarith
  have q2 : r^2 / h^2 ≤ 1 := by rw [div_le_one (by positivity)]; gcongr; /-> ⊢ r ≤ h -/ exact hr.2.le
  have q3 : 0 ≤ ep * (av u r - av u h)^2 + 2 * Φ r * (av u r - av u h) + Φ r^2 / ep := by
    have : 0 ≤ (ep * (av u r - av u h) + Φ r)^2 / ep := by positivity
    convert this using 1; field_simp; /-> ⊢ ep * (av u r - av u h) * (ep * (av u r - av u h) + 2 * Φ r) + Φ r ^ 2 = (ep * (av u r - av u h) + Φ r) ^ 2 -/ ring
  linear_combination q3 + mul_le_mul_of_nonneg_left q2 (mul_nonneg t0 q1)
def tri (n : ℕ) (D K X : ℕ → ℝ) (i l : ℕ) : ℝ := (if i = l then D i + K i + (if i+1 < n then K (i+1) * X (i+1)^2 else 0) else 0) - (if l+1 = i then 2 * K i * X i else 0)
lemma tri_sum (n : ℕ) (D K X y : ℕ → ℝ) (h : K 0 = 0) : ∑ i ∈ .range n, ∑ l ∈ .range n, y (i+1) * tri n D K X i l * y (l+1) = ∑ i ∈ .range n, (K i * (y (i+1) - X i * y i)^2 + D i * y (i+1)^2) := by
  rw [Finset.sum_comm]
  --> ⊢ ∑ y_1 ∈ Finset.range n, ∑ x ∈ Finset.range n, y (x + 1) * tri n D K X x y_1 * y (y_1 + 1) = …
  have (l) (hl : l ∈ Finset.range n) : ∑ i ∈ .range n, y (i+1) * tri n D K X i l * y (l+1) = (D l + K l) * y (l+1)^2 + if l+1 < n then K (l+1) * X (l+1) * y (l+1) * (X (l+1) * y (l+1) - 2 * y (l+1+1)) else 0 := by
    simp only [tri, mul_sub, sub_mul, Finset.sum_sub_distrib, mul_ite, ite_mul, mul_zero, zero_mul, Finset.sum_ite_eq, Finset.sum_ite_eq', hl, if_true, Finset.mem_range]
    --> ⊢ (y (l + 1) * (D l + K l + if l + 1 < n then K (l + 1) * X (l + 1) ^ 2 else 0) * y (l + 1) - if l + 1 < n then y (l + 1 + 1) * (2 * K (l + 1) * X (l + 1)) * y (l + 1) else 0) = (D l + K l) * y (l + 1) ^ 2 + if l + 1 < n then K (l + 1) * X (l + 1) * y (l + 1) * (X (l + 1) * y (l + 1)) - K (l + 1) * X (l + 1) * y (l + 1) * (2 * y (l + 1 + 1)) else 0
    split_ifs <;> ring
  rw [Finset.sum_congr rfl this, Finset.sum_add_distrib]
  --> ⊢ (∑ x ∈ Finset.range n, (D x + K x) * y (x + 1) ^ 2 + ∑ x ∈ Finset.range n, if x + 1 < n then K (x + 1) * X (x + 1) * y (x + 1) * (X (x + 1) * y (x + 1) - 2 * y (x + 1 + 1)) else 0) = …
  have s (f : ℕ → ℝ) (z : f 0 = 0) : ∑ l ∈ .range n, (if l+1 < n then f (l+1) else 0) = ∑ l ∈ .range n, f l := by
    cases n with
    --> this : ∀ l ∈ Finset.range 0, ∑ i ∈ Finset.range 0, y (i + 1) * tri 0 D K X i l * y (l + 1) = (D l + K l) * y (l + 1) ^ 2 + if l + 1 < 0 then … else 0
    --> ⊢ (∑ l ∈ Finset.range 0, if l + 1 < 0 then f (l + 1) else 0) = ∑ l ∈ Finset.range 0, f l
    | zero => simp
    --> this : ∀ l ∈ Finset.range (n + 1), ∑ i ∈ Finset.range (n + 1), y (i + 1) * tri (n + 1) D K X i l * y (l + 1) = (D l + K l) * y (l + 1) ^ 2 + if l + 1 < n + 1 then … else 0
    --> ⊢ (∑ l ∈ Finset.range (n + 1), if l + 1 < n + 1 then f (l + 1) else 0) = ∑ l ∈ Finset.range (n + 1), f l
    | succ n => rw [Finset.sum_range_succ, Finset.sum_range_succ']; simp [z]; /-> ⊢ (∑ x ∈ Finset.range n, if x < n then f (x + 1) else 0) = ∑ k ∈ Finset.range n, f (k + 1) -/ exact Finset.sum_congr rfl fun i hi => if_pos (by simpa using hi)
  rw [s (fun l => K l * X l * y l * (X l * y l - 2 * y (l+1))) (by simp [h]), ← Finset.sum_add_distrib]
  --> ⊢ ∑ x ∈ Finset.range n, ((D x + K x) * y (x + 1) ^ 2 + K x * X x * y x * (X x * y x - 2 * y (x + 1))) = …
  exact Finset.sum_congr rfl fun i _ => by ring
lemma g_int {a : ℝ} (h : 0 < a) : ∫ x : V, Real.exp (-a * ‖x‖^2) = gint a := by
  rw [GaussianFourier.integral_rexp_neg_mul_sq_norm h, gint, Real.sqrt_eq_rpow, ← Real.rpow_natCast, ← Real.rpow_mul (by positivity)]; /-> ⊢ (Real.pi / a) ^ (↑(Module.finrank ℝ V) / 2) = (Real.pi / a) ^ (1 / 2 * ↑3) -/ norm_num
lemma g_i {a : ℝ} (h : 0 < a) : Integrable fun x : V => Real.exp (-a * ‖x‖^2) := .of_integral_ne_zero (by rw [g_int h, gint]; positivity)
lemma g_tl {a r : ℝ} (h : 0 < a) (r0 : 0 ≤ r) : ∫ x in tl r, Real.exp (-a * ‖x‖^2) = gtail a r := by
  have := sh_tl (g_i h) r0
  --> this : ∫ (x : V) in sh 0 r, Real.exp (-a * ‖x‖ ^ 2) = (∫ (x : V) in tl 0, Real.exp (-a * ‖x‖ ^ 2)) - ∫ (x : V) in tl r, Real.exp (-a * ‖x‖ ^ 2)
  rw [shell (LB.cont (by fun_prop)) le_rfl r0 (fun r _ => Real.exp (-a * r^2)) (by simp [norm_smul]),
    intervalIntegral.integral_eq_sub_of_hasDerivAt (f := fun r => -gtail a r), tl0, Measure.restrict_univ, g_int h, show gtail a 0 = gint a by simp [gtail, erf]] at this
  --> this : -gtail a r - -gint a = gint a - ∫ (x : V) in tl r, Real.exp (-a * ‖x‖ ^ 2)
  · linarith
  --> this : ∫ (r : ℝ) in 0..r, wt r * ∫ (g : O3), Real.exp (-a * r ^ 2) ∂hO = …
  --> ⊢ ∀ x ∈ uIcc 0 r, HasDerivAt (fun r => -gtail a r) (wt x * ∫ (g : O3), Real.exp (-a * x ^ 2) ∂hO) x
  · intro x _
    --> x : ℝ;  a✝ : x ∈ uIcc 0 r
    have e := (((Continuous.integral_hasStrictDerivAt (f := fun t => Real.exp (-t^2)) (by fun_prop) 0 _).hasDerivAt.comp x ((hasDerivAt_id' x).const_mul √a)).const_mul (2 / √Real.pi))
    --> e : HasDerivAt (fun y => 2 / √Real.pi * ((fun u => ∫ (x : ℝ) in 0..u, Real.exp (-x ^ 2)) ∘ fun y => √a * y) y) (2 / √Real.pi * (Real.exp (-(√a * x) ^ 2) * (√a * 1))) x
    refine (((e.const_sub 1).const_mul (gint a)).add ((((hasDerivAt_id' x).const_mul (2*Real.pi)).mul ((hasDerivAt_pow 2 x).const_mul (-a)).exp).div_const a)).neg.congr_deriv ?_
    --> ⊢ -(gint a * -(2 / √Real.pi * (Real.exp (-(√a * x) ^ 2) * (√a * 1))) + (2 * Real.pi * 1 * Real.exp (-a * x ^ 2) + 2 * Real.pi * x * (Real.exp (-a * x ^ 2) * (-a * (↑2 * x ^ (2 - 1))))) / a) = wt x * …
    rw [gint, pow_succ, Real.sq_sqrt (by positivity), Real.sqrt_div Real.pi_pos.le]
    --> ⊢ -(Real.pi / a * (√Real.pi / √a) * … + …) = …
    simp [mul_pow, h.le, wt]; field_simp; /-> ⊢ 2 * (-(1 + -(2 * a * x ^ 2)) + 1) = a * x ^ 2 * 4 -/ ring
  --> this : ∫ (r : ℝ) in 0..r, wt r * ∫ (g : O3), Real.exp (-a * r ^ 2) ∂hO = …
  --> ⊢ IntervalIntegrable (fun r => wt r * ∫ (g : O3), Real.exp (-a * r ^ 2) ∂hO) volume 0 r
  · exact (wt_c.mul (contO (by fun_prop))).intervalIntegrable _ _
def gs (n : ℕ) (A C : ℕ → ℝ) (r : ℝ) : ℝ := ∑ a ∈ .range n, C a * Real.exp (-A a * r^2)
@[fun_prop] lemma gs_c (n A C) : Continuous (gs n A C) := by unfold gs; fun_prop
def HT (f : V → ℝ) (T : ℝ → ℝ) : Prop := Integrable f ∧ ∀ r, 0 ≤ r → ∫ x in tl r, f x = T r
lemma HT.mul {f T} (h : HT f T) (c : ℝ) : HT (fun x => c * f x) fun r => c * T r := ⟨h.1.const_mul c, fun r k => by rw [integral_const_mul, h.2 r k]⟩
lemma HT.sum {n : ℕ} {f : ℕ → V → ℝ} {T : ℕ → ℝ → ℝ} (h : ∀ i < n, HT (f i) (T i)) : HT (fun x => ∑ i ∈ .range n, f i x) fun r => ∑ i ∈ .range n, T i r := by
  simp only [← Finset.mem_range] at h
  --> h : ∀ i ∈ Finset.range n, HT (f i) (T i)
  exact ⟨integrable_finset_sum _ fun i k => (h i k).1, fun r r0 => (integral_finset_sum _ fun i k => (h i k).1.integrableOn).trans (Finset.sum_congr rfl fun i k => (h i k).2 r r0)⟩
lemma HT.sh {f T} (h : HT f T) {a b : ℝ} (a0 : 0 ≤ a) (k : a ≤ b) : ∫ x in sh a b, f x = T a - T b := by rw [sh_tl h.1 k, h.2 a a0, h.2 b (a0.trans k)]
lemma gs_t {n A} (h : ∀ a < n, 0 < A a) (C) : HT (fun x => gs n A C ‖x‖) fun r => ∑ a ∈ .range n, C a * gtail (A a) r :=
  HT.sum fun a k => HT.mul ⟨g_i (h a k), fun _ => g_tl (h a k)⟩ _
lemma gs_sq (n A C r) : gs n A C r ^ 2 = ∑ a ∈ .range n, ∑ b ∈ .range n, C a * C b * Real.exp (-(A a + A b) * r^2) := by
  rw [sq, gs, Finset.sum_mul_sum]; congr! 2; rw [neg_add, add_mul, Real.exp_add]; /-> a✝¹ : x✝¹ ∈ Finset.range n;  a✝ : x✝ ∈ Finset.range n  ⊢ C x✝¹ * Real.exp (-A x✝¹ * r ^ 2) * (C x✝ * Real.exp (-A x✝ * r ^ 2)) = C x✝¹ * C x✝ * (Real.exp (-A x✝¹ * r ^ 2) * Real.exp (-A x✝ * r ^ 2)) -/ ring
lemma gs_t2 {n A} (h : ∀ a < n, 0 < A a) (C) : HT (fun x => gs n A C ‖x‖^2) fun r => ∑ a ∈ .range n, ∑ b ∈ .range n, C a * C b * gtail (A a + A b) r := by
  simp only [gs_sq]
  --> ⊢ HT (fun x => ∑ a ∈ Finset.range n, ∑ b ∈ Finset.range n, C a * C b * Real.exp (-(A a + A b) * ‖x‖ ^ 2)) …
  exact HT.sum fun a k => gs_t (fun b l => add_pos (h a k) (h b l)) _
def triM (r : ℕ → ℝ) (n : ℕ) (t B v th ep : ℕ → ℝ) := tri n (fun i => cellD (r i) (r (i+1)) (t i) (B i) (v i) (th i) (ep i)) (fun i => cellK (r i) (r (i+1)) (t i) (B i) (th i)) (fun i => Real.exp (-B i * (r (i+1) - r i)))
lemma R1 {r n} (G : Grid r n) (t B v th ep : ℕ → ℝ) (c e0 : ℝ) {m A} (hA : ∀ a < m, 0 < A a) (K : ℕ) (C : ℕ → ℕ → ℝ) (Tm : ℕ → ℝ) (g : ℕ → ℕ → ℝ) (cc : ℝ)
    (eT : ∀ i, Tm i = ∑ a ∈ .range m, ∑ b ∈ .range m, (∑ k ∈ .range K, C a k * C b k) * gtail (A a + A b) (r i))
    (eg : ∀ i k, g i k = ∑ a ∈ .range m, C a k * (gtail (A a) (r i) - gtail (A a) (r (i+1))))
    (ec : cc = c / (1 + c * (∑ i ∈ .range n, (Tm i - Tm (i+1)) / ep i + Tm n / e0)))
    (F : 0 < c ∧ 0 < e0 ∧ (∀ i < n, 0 ≤ t i ∧ 0 ≤ th i ∧ th i ≤ 1 ∧ 0 < ep i ∧ 0 < cellP (r i) (r (i+1)) (t i) (B i) (v i) (th i) (ep i)) ∧
      psd n fun i l => 4 * Real.pi * triM r n t B v th ep i l + cc * ∑ k ∈ .range K, g i k * g l k)
    {u : V → ℝ} (hu : TF u) (N : psd n (triM r n t B (fun i => v i + 2 * t i / r (i+1)^2) th fun _ => 0) ∨ ∀ g x, u (ro g x) = u x)
    {H : V → ℝ} (iH : Integrable H) (H1 : ∀ i < n, ∀ x ≠ 0, r i ≤ ‖x‖ → ‖x‖ < r (i+1) → t i * ‖gr u x + (B i * u x) • un x‖^2 + v i * u x^2 ≤ H x)
    (H2 : ∀ x, r n ≤ ‖x‖ → e0 * u x^2 ≤ H x) : 0 ≤ (∫ x, H x) + c * ∑ k ∈ .range K, (∫ x, gs m A (C · k) ‖x‖ * u x)^2 := by
  obtain ⟨c0, ep0, F, PS⟩ := F
  --> c0 : 0 < c;  ep0 : 0 < e0
  --> F : ∀ i < n, 0 ≤ t i ∧ 0 ≤ th i ∧ th i ≤ 1 ∧ 0 < ep i ∧ 0 < cellP (r i) (r (i + 1)) (t i) (B i) (v i) (th i) (ep i)
  --> PS : psd n fun i l => 4 * Real.pi * triM r n t B v th ep i l + cc * ∑ k ∈ Finset.range K, g i k * g l k
  have cu := hu.c; have := hu.lb; have := LB.cont hu.gc
  --> cu : Continuous u;  this✝ : LB u;  this : LB (gr u)
  obtain ⟨z, ez⟩ : ∃ z : ℕ → ℝ, ∀ k, z k = ∑ i ∈ .range n, av u (r (i+1)) * g i k := ⟨_, fun _ => rfl⟩
  set Z := ∑ k ∈ .range K, z k^2 with eZ
  let Φ (s : ℝ) := ∑ k ∈ .range K, cc * z k * gs m A (C · k) s
  let Q (x : V) := ∑ k ∈ .range K, gs m A (C · k) ‖x‖^2
  have cΦ : Continuous Φ := by fun_prop
  have := LB.cont cΦ
  --> this : LB Φ
  have tΦ : HT (fun x => Φ ‖x‖) _ := HT.sum fun k _ => (gs_t hA _).mul _
  --> tΦ : HT (fun x => Φ ‖x‖) fun r => ∑ i ∈ Finset.range K, cc * z i * ∑ a ∈ Finset.range m, C a i * gtail (A a) r
  have tQ : HT Q _ := HT.sum fun k _ => gs_t2 hA _
  --> tQ : HT Q fun r => ∑ i ∈ Finset.range K, ∑ a ∈ Finset.range m, ∑ b ∈ Finset.range m, C a i * C b i * gtail (A a + A b) r
  have eQ (i) (hi : i ≤ n) : ∫ x in tl (r i), Q x = Tm i := by
    rw [tQ.2 _ (G.nn hi), eT]; simp only [Finset.sum_mul]; rw [Finset.sum_comm]; /-> ⊢ ∑ y ∈ Finset.range m, ∑ x ∈ Finset.range K, ∑ b ∈ Finset.range m, C y x * C b x * gtail (A y + A b) (r i) = ∑ x ∈ Finset.range m, ∑ x_1 ∈ Finset.range m, ∑ i_1 ∈ Finset.range K, C x i_1 * C x_1 i_1 * gtail (A x + A x_1) (r i) -/ exact Finset.sum_congr rfl fun _ _ => Finset.sum_comm
  have sQ (i) (hi : i < n) : ∫ x in sh (r i) (r (i+1)), Q x = Tm i - Tm (i+1) := by rw [sh_tl tQ.1 (G.s i hi).le, eQ i hi.le, eQ _ hi]
  have cs (x : V) : Φ ‖x‖^2 ≤ cc^2 * Z * Q x := (Finset.sum_mul_sq_le_sq_mul_sq _ _ _).trans (by simp only [mul_pow, ← Finset.mul_sum]; /-> x : V  ⊢ (cc ^ 2 * ∑ i ∈ Finset.range K, z i ^ 2) * ∑ i ∈ Finset.range K, gs m A (fun x => C x i) ‖x‖ ^ 2 ≤ cc ^ 2 * Z * Q x -/ rfl)
  have iu {f : ℝ → ℝ} (h : Continuous f) : Integrable fun x => f ‖x‖ * u x := hu.int (LB.cont (by fun_prop)) (by simp +contextual)
  let W (x : V) := H x + 2 * (Φ ‖x‖ * u x)
  have iW : Integrable W := iH.add ((iu cΦ).const_mul 2)
  have TS (v ep y : ℕ → ℝ) : ∑ i ∈ .range n, ∑ l ∈ .range n, y (i+1) * triM r n t B v th ep i l * y (l+1) = ∑ i ∈ .range n, cq (r i) (r (i+1)) (t i) (B i) (v i) (th i) (ep i) (y i) (y (i+1)) := tri_sum _ _ _ _ _ (by simp [cellK, G.z])
  let q1 (i) := cq (r i) (r (i+1)) (t i) (B i) (v i) (th i) (ep i) (av u (r i)) (av u (r (i+1)))
  let q2 (i) (o) := cq (r i) (r (i+1)) (t i) (B i) (v i + 2 * t i / r (i+1)^2) (th i) 0 (u (r i • om o) - av u (r i)) (u (r (i+1) • om o) - av u (r (i+1)))
  have h1 (i) (hi : i ∈ Finset.range n) : 4 * Real.pi * q1 i + (∫ o, 4 * Real.pi * q2 i o ∂hO) + 2 * cc * (∑ k ∈ .range K, z k * (av u (r (i+1)) * g i k)) ≤
      ((∫ x in tl (r i), W x) - ∫ x in tl (r (i+1)), W x) + cc^2 * Z * ((Tm i - Tm (i+1)) / ep i) := by
    rw [Finset.mem_range] at hi
    --> hi : i < n
    obtain ⟨f1, f2, f3, f4, f5⟩ := F i hi
    --> f1 : 0 ≤ t i;  f2 : 0 ≤ th i;  f3 : th i ≤ 1;  f4 : 0 < ep i
    --> f5 : 0 < cellP (r i) (r (i + 1)) (t i) (B i) (v i) (th i) (ep i)
    have i1 := (tΦ.1.const_mul (2 * av u (r (i+1))))
    --> i1 : Integrable (fun x => 2 * av u (r (i + 1)) * Φ ‖x‖) volume
    have i2 := tQ.1.const_mul (cc^2 * Z / ep i)
    --> i2 : Integrable (fun x => cc ^ 2 * Z / ep i * Q x) volume
    have := (cell3 hu cΦ (G.nn hi.le) (G.s i hi) f1 f2 f3 f4 f5).trans (setIntegral_mono_on_ae (LB.sh (by clear_value Φ; fun_prop)) ((iW.sub i1).add i2).integrableOn (sh_m _ _) (by
      --> ⊢ ∀ᵐ (x : V), x ∈ sh (r i) (r (i + 1)) → t i * ‖gr u x + (B i * u x) • un x‖ ^ 2 + v i * u x ^ 2 + 2 * Φ ‖x‖ * (u x - av u (r (i + 1))) + Φ ‖x‖ ^ 2 / ep i ≤ ((W - fun x => 2 * av u (r (i + 1)) * Φ ‖x‖) + fun x => cc ^ 2 * Z / ep i * Q x) x
      filter_upwards [ae_ne 0] with x x0 hx
      --> x : V;  x0 : x ≠ 0;  hx : x ∈ sh (r i) (r (i + 1))
      simp only [Pi.add_apply, Pi.sub_apply, W]
      --> ⊢ … ≤ H x + 2 * (Φ ‖x‖ * u x) - 2 * av u (r (i + 1)) * Φ ‖x‖ + cc ^ 2 * Z / ep i * Q x
      linear_combination H1 i hi x x0 hx.1 hx.2 + (ep i)⁻¹ * cs x))
    --> this : 4 * Real.pi * cq (r i) (r (i + 1)) (t i) (B i) (v i) (th i) (ep i) (av u (r i)) (av u (r (i + 1))) + ∫ (g : O3), 4 * Real.pi * cq (r i) (r (i + 1)) (t i) (B i) (v i + 2 * t i / r (i + 1) ^ 2) (th i) 0 (u (r i • om g) - av u (r i)) (u (r (i + 1) • om g) - av u (r (i + 1))) ∂hO ≤ ∫ (x : V) in sh (r i) (r (i + 1)), ((W - fun x => 2 * av u (r (i + 1)) * Φ ‖x‖) + fun x => cc ^ 2 * Z / ep i * Q x) x
    rw [integral_add' (iW.sub i1).integrableOn i2.integrableOn, integral_sub' iW.integrableOn i1.integrableOn, integral_const_mul (2 * _), integral_const_mul (_ / _), sQ i hi, sh_tl iW (G.s i hi).le] at this
    --> this : … ≤ (((∫ (x : V) in tl (r i), W x) - ∫ (x : V) in tl (r (i + 1)), W x) - 2 * av u (r (i + 1)) * ∫ (a : V) in sh (r i) (r (i + 1)), Φ ‖a‖) + cc ^ 2 * Z / ep i * (Tm i - Tm (i + 1))
    have e : 2 * av u (r (i+1)) * ∫ x in sh (r i) (r (i+1)), Φ ‖x‖ = 2 * cc * (∑ k ∈ .range K, z k * (av u (r (i+1)) * g i k)) := by
      rw [tΦ.sh (G.nn hi.le) (G.s i hi).le]
      --> ⊢ 2 * av u (r (i + 1)) * (∑ i_1 ∈ Finset.range K, cc * z i_1 * ∑ a ∈ Finset.range m, C a i_1 * gtail (A a) (r i) - ∑ i_1 ∈ Finset.range K, cc * z i_1 * ∑ a ∈ Finset.range m, C a i_1 * gtail (A a) (r (i + 1))) = …
      simp only [eg, Finset.mul_sum, ← Finset.sum_sub_distrib]; congr! 2; /-> a✝¹ : x✝¹ ∈ Finset.range K;  a✝ : x✝ ∈ Finset.range m  ⊢ 2 * av u (r (i + 1)) * (cc * z x✝¹ * (C x✝ x✝¹ * gtail (A x✝) (r i)) - cc * z x✝¹ * (C x✝ x✝¹ * gtail (A x✝) (r (i + 1)))) = 2 * cc * (z x✝¹ * (av u (r (i + 1)) * (C x✝ x✝¹ * (gtail (A x✝) (r i) - gtail (A x✝) (r (i + 1)))))) -/ ring
    linear_combination this - e
  have h2 := Finset.sum_le_sum h1
  --> h2 : ∑ i ∈ Finset.range n, (4 * Real.pi * q1 i + ∫ (o : O3), 4 * Real.pi * q2 i o ∂hO + 2 * cc * ∑ k ∈ Finset.range K, z k * (av u (r (i + 1)) * g i k)) ≤ ∑ i ∈ Finset.range n, (((∫ (x : V) in tl (r i), W x) - ∫ (x : V) in tl (r (i + 1)), W x) + cc ^ 2 * Z * ((Tm i - Tm (i + 1)) / ep i))
  simp only [Finset.sum_add_distrib, ← Finset.mul_sum] at h2
  --> h2 : 4 * Real.pi * ∑ i ∈ Finset.range n, q1 i + ∑ x ∈ Finset.range n, ∫ (o : O3), 4 * Real.pi * q2 x o ∂hO + 2 * cc * ∑ i ∈ Finset.range n, … ≤ ∑ x ∈ Finset.range n, ((∫ (x : V) in tl (r x), W x) - ∫ (x : V) in tl (r (x + 1)), W x) + cc ^ 2 * Z * ∑ i ∈ Finset.range n, (Tm i - Tm (i + 1)) / ep i
  rw [Finset.sum_range_sub' (fun i => ∫ x in tl (r i), W x), Finset.sum_comm, G.z, tl0, Measure.restrict_univ] at h2
  --> h2 : … + 2 * cc * ∑ y ∈ Finset.range K, ∑ x ∈ Finset.range n, z y * (av u (r (x + 1)) * g x y) ≤ ((∫ (x : V), W x) - ∫ (x : V) in tl (r n), W x) + …
  simp only [← Finset.mul_sum, ← ez, ← sq, ← eZ] at h2
  --> h2 : … + 2 * cc * Z ≤ …
  have h3 : 0 ≤ ∑ i ∈ .range n, ∫ o, 4 * Real.pi * q2 i o ∂hO := by
    rw [← integral_finset_sum _ fun i _ => iO (by simp only [q2, cq]; /-> i : ℕ;  x✝ : i ∈ Finset.range n  ⊢ Continuous fun o => 4 * Real.pi * (cellK (r i) (r (i + 1)) (t i) (B i) (th i) * (u (r (i + 1) • om o) - av u (r (i + 1)) - Real.exp (-B i * (r (i + 1) - r i)) * (u (r i • om o) - av u (r i))) ^ 2 + cellD (r i) (r (i + 1)) (t i) (B i) (v i + 2 * t i / r (i + 1) ^ 2) (th i) 0 * (u (r (i + 1) • om o) - av u (r (i + 1))) ^ 2) -/ fun_prop)]
    --> ⊢ 0 ≤ ∫ (a : O3), ∑ i ∈ Finset.range n, 4 * Real.pi * q2 i a ∂hO
    refine integral_nonneg fun o => ?_
    --> o : O3  ⊢ 0 o ≤ ∑ i ∈ Finset.range n, 4 * Real.pi * q2 i o
    simp only [← Finset.mul_sum]
    --> ⊢ 0 o ≤ 4 * Real.pi * ∑ i ∈ Finset.range n, q2 i o
    refine mul_nonneg (by positivity) ?_
    --> ⊢ 0 ≤ ∑ i ∈ Finset.range n, q2 i o
    rcases N with N | N
    --> N : psd n (triM r n t B (fun i => v i + 2 * t i / r (i + 1) ^ 2) th fun x => 0)
    · exact (N _).trans (TS _ _ fun i => u (r i • om o) - av u (r i)).le
    --> N : ∀ (g : O3) (x : V), u ((ro g) x) = u x
    · simp only [q2, av, om, ← map_smul, N]; /-> ⊢ 0 ≤ ∑ x ∈ Finset.range n, cq (r x) (r (x + 1)) (t x) (B x) (v x + 2 * t x / r (x + 1) ^ 2) (th x) 0 (u (r x • ee 0) - ∫ (g : O3), u (r x • ee 0) ∂hO) (u (r (x + 1) • ee 0) - ∫ (g : O3), u (r (x + 1) • ee 0) ∂hO) -/ simp [cq]
  have h4 : 0 ≤ 4 * Real.pi * ∑ i ∈ .range n, q1 i + cc * Z := by
    refine (PS fun i => av u (r (i+1))).trans (le_of_eq ?_)
    --> ⊢ ∑ i ∈ Finset.range n, ∑ j ∈ Finset.range n, av u (r (i + 1)) * (fun i l => 4 * Real.pi * triM r n t B v th ep i l + cc * ∑ k ∈ Finset.range K, g i k * g l k) i j * av u (r (j + 1)) = …
    have : Z = ∑ i ∈ .range n, ∑ l ∈ .range n, ∑ k ∈ .range K, av u (r (i+1)) * g i k * (av u (r (l+1)) * g l k) := by
      simp only [eZ, ez, sq, Finset.sum_mul_sum]; rw [Finset.sum_comm]; /-> ⊢ ∑ y ∈ Finset.range n, ∑ x ∈ Finset.range K, ∑ j ∈ Finset.range n, av u (r (y + 1)) * g y x * (av u (r (j + 1)) * g j x) = … -/ exact Finset.sum_congr rfl fun _ _ => Finset.sum_comm
    rw [← TS v ep fun i => av u (r i), this]
    --> ⊢ … = 4 * Real.pi * ∑ i ∈ Finset.range n, ∑ l ∈ Finset.range n, av u (r (i + 1)) * triM r n t B v th ep i l * av u (r (l + 1)) + cc * ∑ i ∈ Finset.range n, ∑ l ∈ Finset.range n, ∑ k ∈ Finset.range K, av u (r (i + 1)) * g i k * (av u (r (l + 1)) * g l k)
    simp only [mul_add, add_mul, Finset.sum_add_distrib, Finset.mul_sum, Finset.sum_mul]
    congr 1
    --> ⊢ ∑ x ∈ Finset.range n, ∑ x_1 ∈ Finset.range n, av u (r (x + 1)) * (4 * Real.pi * triM r n t B v th ep x x_1) * av u (r (x_1 + 1)) = ∑ x ∈ Finset.range n, ∑ i ∈ Finset.range n, 4 * Real.pi * (av u (r (x + 1)) * triM r n t B v th ep x i * av u (r (i + 1)))
    · congr! 2; /-> a✝¹ : x✝¹ ∈ Finset.range n;  a✝ : x✝ ∈ Finset.range n  ⊢ av u (r (x✝¹ + 1)) * (4 * Real.pi * triM r n t B v th ep x✝¹ x✝) * av u (r (x✝ + 1)) = 4 * Real.pi * (av u (r (x✝¹ + 1)) * triM r n t B v th ep x✝¹ x✝ * av u (r (x✝ + 1))) -/ ring
    --> ⊢ ∑ x ∈ Finset.range n, ∑ x_1 ∈ Finset.range n, ∑ i ∈ Finset.range K, av u (r (x + 1)) * (cc * (g x i * g x_1 i)) * av u (r (x_1 + 1)) = ∑ x ∈ Finset.range n, ∑ x_1 ∈ Finset.range n, ∑ i ∈ Finset.range K, cc * (av u (r (x + 1)) * g x i * (av u (r (x_1 + 1)) * g x_1 i))
    · congr! 3; /-> a✝² : x✝² ∈ Finset.range n;  a✝¹ : x✝¹ ∈ Finset.range n;  a✝ : x✝ ∈ Finset.range K  ⊢ av u (r (x✝² + 1)) * (cc * (g x✝² x✝ * g x✝¹ x✝)) * av u (r (x✝¹ + 1)) = cc * (av u (r (x✝² + 1)) * g x✝² x✝ * (av u (r (x✝¹ + 1)) * g x✝¹ x✝)) -/ ring
  have h5 : -(cc^2 * Z / e0) * Tm n ≤ ∫ x in tl (r n), W x := by
    rw [← eQ n le_rfl, ← integral_const_mul]
    --> ⊢ ∫ (a : V) in tl (r n), -(cc ^ 2 * Z / e0) * Q a ≤ ∫ (x : V) in tl (r n), W x
    refine setIntegral_mono_on (tQ.1.const_mul _).integrableOn iW.integrableOn (tl_m _) fun x hx => ?_
    --> x : V;  hx : x ∈ tl (r n)  ⊢ -(cc ^ 2 * Z / e0) * Q x ≤ W x
    have : 0 ≤ e0 * u x^2 + 2 * Φ ‖x‖ * u x + Φ ‖x‖^2 / e0 := by
      have : 0 ≤ (e0 * u x + Φ ‖x‖)^2 / e0 := by positivity
      convert this using 1; field_simp; /-> ⊢ e0 * u x * (e0 * u x + 2 * Φ ‖x‖) + Φ ‖x‖ ^ 2 = (e0 * u x + Φ ‖x‖) ^ 2 -/ ring
    simp only [W]
    --> ⊢ -(cc ^ 2 * Z / e0) * Q x ≤ H x + 2 * (Φ ‖x‖ * u x)
    linear_combination this + H2 x hx + e0⁻¹ * cs x
  have h6 : ∫ x, W x ≤ (∫ x, H x) + (c * ∑ k ∈ .range K, (∫ x, gs m A (C · k) ‖x‖ * u x)^2 + cc^2 / c * Z) := by
    rw [integral_add iH ((iu cΦ).const_mul 2), integral_const_mul]
    --> ⊢ (∫ (a : V), H a) + 2 * ∫ (a : V), Φ ‖a‖ * u a ≤ …
    simp only [Φ, Finset.sum_mul, mul_assoc (cc * _)]
    --> ⊢ (∫ (a : V), H a) + 2 * ∫ (a : V), ∑ x ∈ Finset.range K, cc * z x * (gs m A (fun x_1 => C x_1 x) ‖a‖ * u a) ≤ (∫ (a : V), H a) + …
    rw [integral_finset_sum _ fun k _ => (iu (gs_c _ _ _)).const_mul _]
    --> ⊢ (∫ (a : V), H a) + 2 * ∑ i ∈ Finset.range K, ∫ (a : V), cc * z i * (gs m A (fun x => C x i) ‖a‖ * u a) ≤ …
    simp only [eZ, Finset.mul_sum, ← Finset.sum_add_distrib, integral_const_mul]
    --> ⊢ (∫ (a : V), H a) + ∑ i ∈ Finset.range K, 2 * (cc * z i * ∫ (a : V), gs m A (fun x => C x i) ‖a‖ * u a) ≤ (∫ (a : V), H a) + ∑ x ∈ Finset.range K, (c * (∫ (x_1 : V), gs m A (fun x_2 => C x_2 x) ‖x_1‖ * u x_1) ^ 2 + cc ^ 2 / c * z x ^ 2)
    gcongr with k
    --> k : ℕ;  a✝ : k ∈ Finset.range K
    --> ⊢ 2 * (cc * z k * ∫ (a : V), gs m A (fun x => C x k) ‖a‖ * u a) ≤ c * (∫ (x : V), gs m A (fun x => C x k) ‖x‖ * u x) ^ 2 + cc ^ 2 / c * z k ^ 2
    generalize ∫ x, gs m A (C · k) ‖x‖ * u x = y
    --> y : ℝ  ⊢ 2 * (cc * z k * y) ≤ c * y ^ 2 + cc ^ 2 / c * z k ^ 2
    field_simp; /-> ⊢ 2 * cc * z k * y * c ≤ y ^ 2 * c ^ 2 + cc ^ 2 * z k ^ 2 -/ linear_combination sq_nonneg (c * y - cc * z k)
  have M0 : 0 ≤ ∑ i ∈ .range n, (Tm i - Tm (i+1)) / ep i + Tm n / e0 := by
    refine add_nonneg (Finset.sum_nonneg fun i hi => ?_) ?_
    --> i : ℕ;  hi : i ∈ Finset.range n  ⊢ 0 ≤ (Tm i - Tm (i + 1)) / ep i
    · rw [Finset.mem_range] at hi; have := (F i hi).2.2.2.1; rw [← sQ i hi]; /-> hi : i < n;  this : 0 < ep i  ⊢ 0 ≤ (∫ (x : V) in sh (r i) (r (i + 1)), Q x) / ep i -/ positivity
    --> ⊢ 0 ≤ Tm n / e0
    · rw [← eQ n le_rfl]; /-> ⊢ 0 ≤ (∫ (x : V) in tl (r n), Q x) / e0 -/ positivity
  have h7 : cc * (1 / c + (∑ i ∈ .range n, (Tm i - Tm (i+1)) / ep i + Tm n / e0)) = 1 := by
    rw [ec]; generalize ∑ i ∈ .range n, (Tm i - Tm (i+1)) / ep i + Tm n / e0 = M at M0; /-> M : ℝ;  M0 : 0 ≤ M  ⊢ c / (1 + c * M) * (1 / c + M) = 1 -/ field_simp
  linear_combination h2 + h3 + h4 + h5 + h6 + cc * Z * h7

end Sol
end
set_option maxHeartbeats 1000000
noncomputable section
namespace Sol
open MeasureTheory Set Filter Topology Numerics
open scoped RealInnerProductSpace
section
variable {n : ℕ} {D K X d : ℕ → ℝ}
def yv (n : ℕ) (b d x : ℕ → ℝ) (i : ℕ) : ℝ := x i - if i+1 < n then b (i+1) / d i * x (i+1) else 0
lemma yv_sum (m : ℕ) (b d x : ℕ → ℝ) (f : ℕ → ℝ → ℝ) : ∑ i ∈ .range (m+1), f i (yv (m+1) b d x i) = ∑ i ∈ .range m, f i (x i - b (i+1) / d i * x (i+1)) + f m (x m) := by
  rw [Finset.sum_range_succ]; congr 1
  --> ⊢ ∑ x_1 ∈ Finset.range m, f x_1 (yv (m + 1) b d x x_1) = …
  · exact Finset.sum_congr rfl fun i h => by simp [yv, Finset.mem_range.1 h]
  --> ⊢ f m (yv (m + 1) b d x m) = f m (x m)
  · simp [yv]
lemma ldl_q (hd : ∀ i, d i = D i + K i + (if i+1 < n then K (i+1) * X (i+1)^2 else 0) - if i = 0 then 0 else (K i * X i)^2 / d (i-1)) (nz : ∀ i < n, d i ≠ 0) (x : ℕ → ℝ) :
    ∑ i ∈ .range n, ∑ l ∈ .range n, x i * tri n D K X i l * x l = ∑ i ∈ .range n, d i * yv n (fun i => K i * X i) d x i^2 := by
  have T (m) (h : m < n) : ∑ i ∈ .range (m+1), ∑ l ∈ .range (m+1), x i * tri n D K X i l * x l = ∑ i ∈ .range m, d i * (x i - K (i+1) * X (i+1) / d i * x (i+1))^2 + d m * x m^2 := by
    induction m with
    --> h : 0 < n
    --> ⊢ ∑ i ∈ Finset.range (0 + 1), ∑ l ∈ Finset.range (0 + 1), x i * tri n D K X i l * x l = ∑ i ∈ Finset.range 0, … + d 0 * x 0 ^ 2
    | zero => simp [hd 0, tri]; /-> ⊢ x 0 * (D 0 + K 0 + if 1 < n then K 1 * X 1 ^ 2 else 0) * x 0 = (D 0 + K 0 + if 1 < n then K 1 * X 1 ^ 2 else 0) * x 0 ^ 2 -/ ring
    | succ m ih =>
      --> ih : m < n → ∑ i ∈ Finset.range (m + 1), ∑ l ∈ Finset.range (m + 1), x i * tri n D K X i l * x l = ∑ i ∈ Finset.range m, d i * (x i - K (i + 1) * X (i + 1) / d i * x (i + 1)) ^ 2 + d m * x m ^ 2
      --> h : m + 1 < n
      --> ⊢ ∑ i ∈ Finset.range (m + 1 + 1), ∑ l ∈ Finset.range (m + 1 + 1), x i * tri n D K X i l * x l = ∑ i ∈ Finset.range (m + 1), … + d (m + 1) * x (m + 1) ^ 2
      have a : ∑ i ∈ .range (m+1), x i * tri n D K X i (m+1) * x (m+1) = 0 := Finset.sum_eq_zero fun i k => by
        --> i : ℕ;  k : i ∈ Finset.range (m + 1)  ⊢ x i * tri n D K X i (m + 1) * x (m + 1) = 0
        rw [Finset.mem_range] at k; rw [tri, if_neg (by omega), if_neg (by omega)]; /-> k : i < m + 1  ⊢ x i * (0 - 0) * x (m + 1) = 0 -/ simp
      have b : ∑ i ∈ .range m, x (m+1) * tri n D K X (m+1) i * x i = 0 := Finset.sum_eq_zero fun i k => by
        --> i : ℕ;  k : i ∈ Finset.range m  ⊢ x (m + 1) * tri n D K X (m + 1) i * x i = 0
        rw [Finset.mem_range] at k; rw [tri, if_neg (by omega), if_neg (by omega)]; /-> k : i < m  ⊢ x (m + 1) * (0 - 0) * x i = 0 -/ simp
      simp only [Finset.sum_range_succ _ (m+1), Finset.sum_add_distrib]
      --> ⊢ ∑ x_1 ∈ Finset.range (m + 1), ∑ l ∈ Finset.range (m + 1), x x_1 * tri n D K X x_1 l * x l + ∑ x_1 ∈ Finset.range (m + 1), x x_1 * tri n D K X x_1 (m + 1) * x (m + 1) + (∑ l ∈ Finset.range (m + 1), x (m + 1) * tri n D K X (m + 1) l * x l + x (m + 1) * tri n D K X (m + 1) (m + 1) * x (m + 1)) = …
      rw [ih (by omega), a]
      --> ⊢ ∑ i ∈ Finset.range m, … + d m * x m ^ 2 + 0 + (∑ l ∈ Finset.range (m + 1), x (m + 1) * tri n D K X (m + 1) l * x l + x (m + 1) * tri n D K X (m + 1) (m + 1) * x (m + 1)) = ∑ i ∈ Finset.range (m + 1), d i * (x i - K (i + 1) * X (i + 1) / d i * x (i + 1)) ^ 2 + d (m + 1) * x (m + 1) ^ 2
      simp only [Finset.sum_range_succ _ m, b]
      --> ⊢ … + (0 + x (m + 1) * tri n D K X (m + 1) m * x m + …) = ∑ i ∈ Finset.range m, … + d m * (x m - K (m + 1) * X (m + 1) / d m * x (m + 1)) ^ 2 + d (m + 1) * x (m + 1) ^ 2
      have := nz m (by omega)
      --> this : d m ≠ 0
      rw [hd (m+1)]; simp [tri]; generalize ∑ i ∈ Finset.range m, d i * _ = S; field_simp; /-> S : ℝ  ⊢ d m * (S + d m * x m ^ 2 + x (m + 1) * (-(x m * 2 * K (m + 1) * X (m + 1)) + x (m + 1) * (D (m + 1) + K (m + 1) + if m + 1 + 1 < n then K (m + 1 + 1) * X (m + 1 + 1) ^ 2 else 0))) = S * d m + (d m * x m - x (m + 1) * K (m + 1) * X (m + 1)) ^ 2 + x (m + 1) ^ 2 * (d m * (D (m + 1) + K (m + 1) + if m + 1 + 1 < n then K (m + 1 + 1) * X (m + 1 + 1) ^ 2 else 0) - K (m + 1) ^ 2 * X (m + 1) ^ 2) -/ ring
  rcases n with _ | m
  --> hd : ∀ (i : ℕ), d i = (D i + K i + if i + 1 < 0 then K (i + 1) * X (i + 1) ^ 2 else 0) - …
  --> nz : ∀ i < 0, d i ≠ 0
  --> T : ∀ m < 0, ∑ i ∈ Finset.range (m + 1), ∑ l ∈ Finset.range (m + 1), x i * tri 0 D K X i l * x l = …
  --> ⊢ ∑ i ∈ Finset.range 0, ∑ l ∈ Finset.range 0, x i * tri 0 D K X i l * x l = ∑ i ∈ Finset.range 0, d i * yv 0 (fun i => K i * X i) d x i ^ 2
  · simp
  --> m : ℕ;  hd : ∀ (i : ℕ), d i = (D i + K i + if i + 1 < m + 1 then K (i + 1) * X (i + 1) ^ 2 else 0) - …
  --> nz : ∀ i < m + 1, d i ≠ 0
  --> T : ∀ m_1 < m + 1, ∑ i ∈ Finset.range (m_1 + 1), ∑ l ∈ Finset.range (m_1 + 1), x i * tri (m + 1) D K X i l * x l = ∑ i ∈ Finset.range m_1, … + d m_1 * x m_1 ^ 2
  --> ⊢ ∑ i ∈ Finset.range (m + 1), ∑ l ∈ Finset.range (m + 1), x i * tri (m + 1) D K X i l * x l = ∑ i ∈ Finset.range (m + 1), d i * yv (m + 1) (fun i => K i * X i) d x i ^ 2
  rw [T m (by omega), yv_sum m _ d x fun i y => d i * y^2]
lemma ldl_pos (hd : ∀ i, d i = D i + K i + (if i+1 < n then K (i+1) * X (i+1)^2 else 0) - if i = 0 then 0 else (K i * X i)^2 / d (i-1)) (p : ∀ i < n, 0 < d i) : psd n (tri n D K X) := fun x => by
  rw [ldl_q hd fun i h => (p i h).ne']
  --> ⊢ 0 ≤ ∑ i ∈ Finset.range n, d i * yv n (fun i => K i * X i) d x i ^ 2
  exact Finset.sum_nonneg fun i h => mul_nonneg (p i (Finset.mem_range.1 h)).le (sq_nonneg _)
lemma ldl_l {b g h : ℕ → ℝ} (hh : ∀ i, h i = g i + if i = 0 then 0 else b i / d (i-1) * h (i-1)) (x : ℕ → ℝ) : ∑ i ∈ .range n, g i * x i = ∑ i ∈ .range n, h i * yv n b d x i := by
  rcases n with _ | m
  --> ⊢ ∑ i ∈ Finset.range 0, g i * x i = ∑ i ∈ Finset.range 0, h i * yv 0 b d x i
  · simp
  --> m : ℕ  ⊢ ∑ i ∈ Finset.range (m + 1), g i * x i = ∑ i ∈ Finset.range (m + 1), h i * yv (m + 1) b d x i
  rw [yv_sum m _ d x fun i y => h i * y]
  --> ⊢ … = ∑ i ∈ Finset.range m, h i * (x i - b (i + 1) / d i * x (i + 1)) + h m * x m
  induction m with
  --> ⊢ ∑ i ∈ Finset.range (0 + 1), g i * x i = ∑ i ∈ Finset.range 0, … + h 0 * x 0
  | zero => simp [hh 0]
  --> ih : ∑ i ∈ Finset.range (m + 1), g i * x i = ∑ i ∈ Finset.range m, h i * (x i - b (i + 1) / d i * x (i + 1)) + h m * x m
  --> ⊢ ∑ i ∈ Finset.range (m + 1 + 1), g i * x i = ∑ i ∈ Finset.range (m + 1), … + h (m + 1) * x (m + 1)
  | succ m ih => rw [Finset.sum_range_succ, ih, Finset.sum_range_succ, hh (m+1)]; simp; /-> ⊢ ∑ i ∈ Finset.range m, … + h m * x m + g (m + 1) * x (m + 1) = ∑ i ∈ Finset.range m, h i * (x i - b (i + 1) / d i * x (i + 1)) + h m * (x m - b (m + 1) / d m * x (m + 1)) + (g (m + 1) + b (m + 1) / d m * h m) * x (m + 1) -/ ring
lemma inertia {m : ℕ} {h : ℕ → ℕ → ℝ} {c : ℝ} (c0 : 0 < c) (hm : m = ∑ i ∈ .range n, if d i < 0 then 1 else 0) (nz : ∀ i < n, d i ≠ 0)
    (P : psd m fun k l => -(∑ i ∈ .range n, h k i * h l i / d i) - if k = l then 1.000000001 * c else 0) (y : ℕ → ℝ) :
    0 ≤ ∑ i ∈ .range n, d i * y i^2 + (∑ k ∈ .range m, (∑ i ∈ .range n, h k i * y i)^2) / c := by
  let S := (Finset.range n).filter (d · < 0)
  let A : Matrix S (Option (Fin m)) ℝ := fun i o => o.elim (y i) fun k => h k i / d i
  obtain ⟨v, v1, v0⟩ := Submodule.exists_mem_ne_zero_of_ne_bot (LinearMap.ker_ne_bot_of_finrank_lt (f := A.mulVecLin) (by
    --> ⊢ Module.finrank ℝ (↥S → ℝ) < Module.finrank ℝ (Option (Fin m) → ℝ)
    simp only [Module.finrank_fintype_fun_eq_card, Fintype.card_coe, Fintype.card_option, Fintype.card_fin, S, Finset.card_filter, ← hm]; /-> ⊢ m < m + 1 -/ omega))
  --> v : Option (Fin m) → ℝ;  v1 : v ∈ A.mulVecLin.ker;  v0 : v ≠ 0
  let μ (k : ℕ) : ℝ := if h : k < m then v (some ⟨k, h⟩) else 0
  have eμ (k : Fin m) : v (some k) = μ k := by simp [μ]
  clear_value μ
  set t := v none with et
  let w (i) := ∑ k ∈ .range m, μ k * h k i
  have a : 0 ≤ ∑ i ∈ .range n, (t^2 * (d i * y i^2) + 2 * t * (w i * y i) + w i * w i / d i) := Finset.sum_nonneg fun i k => by
    --> i : ℕ;  k : i ∈ Finset.range n  ⊢ 0 ≤ t ^ 2 * (d i * y i ^ 2) + 2 * t * (w i * y i) + w i * w i / d i
    have := nz i (Finset.mem_range.1 k)
    --> this : d i ≠ 0
    rw [show t^2 * (d i * y i^2) + 2 * t * (w i * y i) + w i * w i / d i = d i * (y i * t + w i / d i)^2 by field_simp; /-> ⊢ t * d i * y i * (t * d i * y i + 2 * w i) + w i ^ 2 = (t * d i * y i + w i) ^ 2 -/ ring]
    --> ⊢ 0 ≤ d i * (y i * t + w i / d i) ^ 2
    rcases lt_or_ge (d i) 0 with l | l
    swap; /-> l : 0 ≤ d i -/ · positivity
    --> l : d i < 0
    have z : ∑ o, A ⟨i, Finset.mem_filter.2 ⟨k, l⟩⟩ o * v o = 0 := congrFun (LinearMap.mem_ker.1 v1) _
    have : y i * t + w i / d i = 0 := by
      rw [← z, Fintype.sum_option]; congr 1
      --> ⊢ w i / d i = ∑ i_1, A ⟨i, ⋯⟩ (some i_1) * v (some i_1)
      simp only [w, Finset.sum_range, Finset.sum_div, eμ, A, Option.elim]; /-> ⊢ ∑ i_1, μ ↑i_1 * h (↑i_1) i / d i = ∑ i_1, h (↑i_1) i / d i * μ ↑i_1 -/ exact Finset.sum_congr rfl fun _ _ => by ring
    simp [this]
  have b : 0 ≤ ∑ k ∈ .range m, (t^2 / c * (∑ i ∈ .range n, h k i * y i)^2 - 2 * t * (μ k * ∑ i ∈ .range n, h k i * y i) + c * μ k^2) := Finset.sum_nonneg fun k _ => by
    --> k : ℕ;  x✝ : k ∈ Finset.range m
    --> ⊢ 0 ≤ t ^ 2 / c * … - 2 * t * (μ k * ∑ i ∈ Finset.range n, h k i * y i) + c * μ k ^ 2
    generalize ∑ i ∈ .range n, h k i * y i = s
    --> s : ℝ  ⊢ 0 ≤ t ^ 2 / c * s ^ 2 - 2 * t * (μ k * s) + c * μ k ^ 2
    exact (show 0 ≤ (t*s - c*μ k)^2/c by positivity).trans_eq (by field_simp; /-> ⊢ (t * s - c * μ k) ^ 2 = t * s * (t * s - c * μ k * 2) + c ^ 2 * μ k ^ 2 -/ ring)
  have e : ∑ i ∈ .range n, w i * y i = ∑ k ∈ .range m, μ k * ∑ i ∈ .range n, h k i * y i := by
    simp only [w, Finset.sum_mul, Finset.mul_sum, mul_assoc]; /-> ⊢ ∑ x ∈ Finset.range n, ∑ x_1 ∈ Finset.range m, μ x_1 * (h x_1 x * y x) = ∑ x ∈ Finset.range m, ∑ i ∈ Finset.range n, μ x * (h x i * y i) -/ exact Finset.sum_comm
  have f : ∑ i ∈ .range n, w i * w i / d i = ∑ k ∈ .range m, ∑ l ∈ .range m, μ k * (∑ i ∈ .range n, h k i * h l i / d i) * μ l := by
    simp only [w, Finset.sum_mul_sum]
    --> ⊢ ∑ x ∈ Finset.range n, (∑ i ∈ Finset.range m, ∑ j ∈ Finset.range m, μ i * h i x * (μ j * h j x)) / d x = …
    simp only [Finset.sum_mul, Finset.mul_sum, Finset.sum_div]
    --> ⊢ ∑ x ∈ Finset.range n, ∑ x_1 ∈ Finset.range m, ∑ i ∈ Finset.range m, μ x_1 * h x_1 x * (μ i * h i x) / d x = ∑ x ∈ Finset.range m, ∑ x_1 ∈ Finset.range m, ∑ i ∈ Finset.range n, μ x * (h x i * h x_1 i / d i) * μ x_1
    rw [Finset.sum_comm]; refine Finset.sum_congr rfl fun _ _ => ?_
    --> x✝ : x✝¹ ∈ Finset.range m
    --> ⊢ ∑ x ∈ Finset.range n, ∑ i ∈ Finset.range m, μ x✝¹ * h x✝¹ x * (μ i * h i x) / d x = ∑ x ∈ Finset.range m, ∑ i ∈ Finset.range n, μ x✝¹ * (h x✝¹ i * h x i / d i) * μ x
    rw [Finset.sum_comm]; /-> ⊢ ∑ y ∈ Finset.range m, ∑ x ∈ Finset.range n, μ x✝¹ * h x✝¹ x * (μ y * h y x) / d x = … -/ exact Finset.sum_congr rfl fun _ _ => Finset.sum_congr rfl fun _ _ => by ring
  have g : ∑ k ∈ .range m, ∑ l ∈ .range m, μ k * (if k = l then 1.000000001 * c else 0) * μ l = 1.000000001 * c * ∑ k ∈ .range m, μ k^2 := by
    rw [Finset.mul_sum]; refine Finset.sum_congr rfl fun k h => ?_
    --> P : psd m fun k l => -∑ i ∈ Finset.range n, h✝ k i * h✝ l i / d i - if k = l then 1.000000001 * c else 0
    --> b : 0 ≤ ∑ k ∈ Finset.range m, (t ^ 2 / c * (∑ i ∈ Finset.range n, h✝ k i * y i) ^ 2 - 2 * t * (μ k * ∑ i ∈ Finset.range n, h✝ k i * y i) + c * μ k ^ 2)
    --> e : ∑ i ∈ Finset.range n, w i * y i = ∑ k ∈ Finset.range m, μ k * ∑ i ∈ Finset.range n, h✝ k i * y i
    --> f : … = ∑ k ∈ Finset.range m, ∑ l ∈ Finset.range m, (μ k * ∑ i ∈ Finset.range n, h✝ k i * h✝ l i / d i) * μ l
    --> k : ℕ;  h : k ∈ Finset.range m
    --> ⊢ ∑ l ∈ Finset.range m, (μ k * if k = l then 1.000000001 * c else 0) * μ l = 1.000000001 * c * μ k ^ 2
    simp only [mul_ite, ite_mul, mul_zero, zero_mul, Finset.sum_ite_eq, if_pos h]; /-> ⊢ μ k * (1.000000001 * c) * μ k = 1.000000001 * c * μ k ^ 2 -/ ring
  have p := P μ
  simp only [mul_sub, sub_mul, mul_neg, neg_mul, Finset.sum_sub_distrib, Finset.sum_neg_distrib, g, ← f] at p
  --> p : 0 ≤ -∑ i ∈ Finset.range n, w i * w i / d i - 1.000000001 * c * ∑ k ∈ Finset.range m, μ k ^ 2
  simp only [Finset.sum_add_distrib, Finset.sum_sub_distrib, ← Finset.mul_sum, e] at a b
  --> a : 0 ≤ t ^ 2 * ∑ i ∈ Finset.range n, d i * y i ^ 2 + 2 * t * ∑ k ∈ Finset.range m, μ k * ∑ i ∈ Finset.range n, h k i * y i + ∑ x ∈ Finset.range n, w x * w x / d x
  --> b : 0 ≤ t ^ 2 / c * ∑ i ∈ Finset.range m, (∑ i_1 ∈ Finset.range n, h i i_1 * y i_1) ^ 2 - 2 * t * ∑ i ∈ Finset.range m, μ i * ∑ i_1 ∈ Finset.range n, h i i_1 * y i_1 + c * ∑ i ∈ Finset.range m, μ i ^ 2
  generalize hQ : ∑ i ∈ .range n, d i * y i^2 + (∑ k ∈ .range m, (∑ i ∈ .range n, h k i * y i)^2) / c = Q
  --> Q : ℝ
  --> hQ : ∑ i ∈ Finset.range n, d i * y i ^ 2 + (∑ k ∈ Finset.range m, (∑ i ∈ Finset.range n, h k i * y i) ^ 2) / c = Q
  --> ⊢ 0 ≤ Q
  have q : 0.000000001 * c * ∑ k ∈ .range m, μ k^2 ≤ t^2 * Q := by rw [← hQ]; /-> ⊢ … ≤ t ^ 2 * (∑ i ∈ Finset.range n, d i * y i ^ 2 + (∑ k ∈ Finset.range m, (∑ i ∈ Finset.range n, h k i * y i) ^ 2) / c) -/ linear_combination a + b + p
  by_contra! N
  --> N : Q < 0  ⊢ False
  have s0 : 0 ≤ ∑ k ∈ .range m, μ k^2 := by positivity
  have t0 : t = 0 := by
    by_contra k
    --> k : ¬t = 0  ⊢ False
    have := mul_neg_of_pos_of_neg (show 0 < t^2 by positivity) N
    --> this : t ^ 2 * Q < 0
    nlinarith [mul_nonneg c0.le s0]
  rw [t0] at q
  --> q : 1e-9 * c * ∑ k ∈ Finset.range m, μ k ^ 2 ≤ 0 ^ 2 * Q
  have z := (Finset.sum_eq_zero_iff_of_nonneg fun k _ => sq_nonneg (μ k)).1 (le_antisymm (by nlinarith) s0)
  --> z : ∀ i ∈ Finset.range m, μ i ^ 2 = 0
  refine v0 (funext fun o => ?_)
  --> o : Option (Fin m)  ⊢ v o = 0 o
  rcases o with _ | k
  --> ⊢ v none = 0 none
  · exact t0
  --> k : Fin m  ⊢ v (some k) = 0 (some k)
  · simpa [eμ] using z k (by simp)
lemma ldl_rk {m R : ℕ} {g h : ℕ → ℕ → ℝ} {c : ℝ} (hd : ∀ i, d i = D i + K i + (if i+1 < n then K (i+1) * X (i+1)^2 else 0) - if i = 0 then 0 else (K i * X i)^2 / d (i-1))
    (hh : ∀ k i, h k i = g i k + if i = 0 then 0 else K i * X i / d (i-1) * h k (i-1)) (hm : m = ∑ i ∈ .range n, if d i < 0 then 1 else 0)
    (H : 0 < c ∧ m ≤ R ∧ (∀ i < n, 0 < |d i|) ∧ psd m fun k l => -(∑ i ∈ .range n, h k i * h l i / d i) - if k = l then 1.000000001 * (4 * Real.pi / c) else 0) :
    psd n fun i l => 4 * Real.pi * tri n D K X i l + c * ∑ k ∈ .range R, g i k * g l k := fun x => by
  obtain ⟨c0, mR, nz, P⟩ := H
  --> c0 : 0 < c;  mR : m ≤ R;  nz : ∀ i < n, 0 < |d i|
  --> P : psd m fun k l => -∑ i ∈ Finset.range n, h k i * h l i / d i - if k = l then 1.000000001 * (4 * Real.pi / c) else 0
  simp only [abs_pos] at nz
  --> nz : ∀ i < n, d i ≠ 0
  have I := inertia (by positivity) hm nz P (yv n (fun i => K i * X i) d x)
  --> I : 0 ≤ ∑ i ∈ Finset.range n, d i * yv n (fun i => K i * X i) d x i ^ 2 + (∑ k ∈ Finset.range m, (∑ i ∈ Finset.range n, h k i * yv n (fun i => K i * X i) d x i) ^ 2) / (4 * Real.pi / c)
  simp only [← ldl_q hd nz, ← fun k => ldl_l (n := n) (b := fun i => K i * X i) (g := (g · k)) (hh k) x] at I
  have a : ∑ k ∈ .range m, (∑ i ∈ .range n, g i k * x i)^2 ≤ ∑ k ∈ .range R, (∑ i ∈ .range n, g i k * x i)^2 := Finset.sum_le_sum_of_subset_of_nonneg (Finset.range_mono mR) fun _ _ _ => sq_nonneg _
  have b : ∑ k ∈ .range R, (∑ i ∈ .range n, g i k * x i)^2 = ∑ i ∈ .range n, ∑ l ∈ .range n, x i * x l * ∑ k ∈ .range R, g i k * g l k := by
    simp only [sq, Finset.sum_mul_sum]; simp only [Finset.mul_sum]
    --> ⊢ ∑ x_1 ∈ Finset.range R, ∑ i ∈ Finset.range n, ∑ j ∈ Finset.range n, g i x_1 * x i * (g j x_1 * x j) = ∑ x_1 ∈ Finset.range n, ∑ x_2 ∈ Finset.range n, ∑ i ∈ Finset.range R, x x_1 * x x_2 * (g x_1 i * g x_2 i)
    rw [Finset.sum_comm]; refine Finset.sum_congr rfl fun _ _ => ?_
    --> x✝ : x✝¹ ∈ Finset.range n
    --> ⊢ ∑ x_1 ∈ Finset.range R, ∑ j ∈ Finset.range n, g x✝¹ x_1 * x x✝¹ * (g j x_1 * x j) = ∑ x_1 ∈ Finset.range n, ∑ i ∈ Finset.range R, x x✝¹ * x x_1 * (g x✝¹ i * g x_1 i)
    rw [Finset.sum_comm]; /-> ⊢ ∑ y ∈ Finset.range n, ∑ x_1 ∈ Finset.range R, g x✝¹ x_1 * x x✝¹ * (g y x_1 * x y) = … -/ exact Finset.sum_congr rfl fun _ _ => Finset.sum_congr rfl fun _ _ => by ring
  refine (mul_nonneg (show 0 ≤ 4 * Real.pi by positivity) (I.trans (add_le_add le_rfl (div_le_div_of_nonneg_right (a.trans_eq b) (by positivity))))).trans_eq ?_
  --> ⊢ 4 * Real.pi * (∑ i ∈ Finset.range n, ∑ l ∈ Finset.range n, x i * tri n D K X i l * x l + (∑ i ∈ Finset.range n, ∑ l ∈ Finset.range n, x i * x l * ∑ k ∈ Finset.range R, g i k * g l k) / (4 * Real.pi / c)) = …
  simp only [Finset.sum_div, ← Finset.sum_add_distrib, Finset.mul_sum _ _ (4 * Real.pi)]
  --> ⊢ ∑ x_1 ∈ Finset.range n, ∑ i ∈ Finset.range n, 4 * Real.pi * (x x_1 * tri n D K X x_1 i * x i + (x x_1 * x i * ∑ k ∈ Finset.range R, g x_1 k * g i k) / (4 * Real.pi / c)) = ∑ x_1 ∈ Finset.range n, ∑ x_2 ∈ Finset.range n, x x_1 * (4 * Real.pi * tri n D K X x_1 x_2 + c * ∑ k ∈ Finset.range R, g x_1 k * g x_2 k) * x x_2
  exact Finset.sum_congr rfl fun _ _ => Finset.sum_congr rfl fun _ _ => by field_simp
lemma imp4 {a b c p q : Prop} (h : a ∧ b ∧ c ∧ p) (k : p → q) : a ∧ b ∧ c ∧ q := ⟨h.1, h.2.1, h.2.2.1, k h.2.2.2⟩
end

end Sol
end
set_option maxHeartbeats 1000000
noncomputable section
namespace Sol
open MeasureTheory Set Filter Topology Numerics
open scoped RealInnerProductSpace
macro "F1%" h:term:max : term => `(($h).1)
macro "F2%" h:term:max : term => `((fun (j : ℕ) (hj : j < 1) => imp4 (($h).2.1 j hj) (ldl_rk (D := piD j) (K := piK j) (X := piX j) (d := piDp j) (g := pig) (h := pih j) (m := pineg j) (fun i => by rw [piDp]) (fun k i => by rw [pih]) rfl)))
macro "F3%" h:term:max : term => `((fun (j : ℕ) (hj : j < 1) => ldl_pos (D := piE j) (K := piK j) (X := piX j) (d := piEp j) (fun i => by rw [piEp]) (($h).2.2.1 j hj)))
macro "F4%" h:term:max : term => `(($h).2.2.2.1)
macro "F5%" h:term:max : term => `((fun (j : ℕ) (hj : j < nJ) => imp4 (($h).2.2.2.2.1 j hj) (ldl_rk (D := ziD j) (K := ziK j) (X := ziX j) (d := ziDp j) (g := zig) (h := zih j) (m := zineg j) (fun i => by rw [ziDp]) (fun k i => by rw [zih]) rfl)))
macro "F6%" h:term:max : term => `((fun (j : ℕ) (hj : j < nJ) => ldl_pos (D := ziE j) (K := ziK j) (X := ziX j) (d := ziEp j) (fun i => by rw [ziEp]) (($h).2.2.2.2.2.1 j hj)))
macro "F7%" h:term:max : term => `(($h).2.2.2.2.2.2.1)
macro "F8%" h:term:max : term => `((fun (j : ℕ) (hj : j < 1) => imp4 (($h).2.2.2.2.2.2.2.1 j hj) (ldl_rk (D := soD j) (K := soK j) (X := soX j) (d := soDp j) (g := sog) (h := soh j) (m := soneg j) (fun i => by rw [soDp]) (fun k i => by rw [soh]) rfl)))
macro "F9%" h:term:max : term => `(($h).2.2.2.2.2.2.2.2.1)
macro "F10%" h:term:max : term => `(($h).2.2.2.2.2.2.2.2.2.1)
macro "F11%" h:term:max : term => `(($h).2.2.2.2.2.2.2.2.2.2.1)
macro "F12%" h:term:max : term => `(($h).2.2.2.2.2.2.2.2.2.2.2.1)
macro "F13%" h:term:max : term => `(($h).2.2.2.2.2.2.2.2.2.2.2.2.1)
macro "F14%" h:term:max : term => `(($h).2.2.2.2.2.2.2.2.2.2.2.2.2.1)
macro "F15%" h:term:max : term => `(($h).2.2.2.2.2.2.2.2.2.2.2.2.2.2.1)
macro "F16%" h:term:max : term => `(($h).2.2.2.2.2.2.2.2.2.2.2.2.2.2.2.1)
macro "F17%" h:term:max : term => `(($h).2.2.2.2.2.2.2.2.2.2.2.2.2.2.2.2.1)
macro "F18%" h:term:max : term => `(($h).2.2.2.2.2.2.2.2.2.2.2.2.2.2.2.2.2.1)
macro "F19%" h:term:max : term => `(($h).2.2.2.2.2.2.2.2.2.2.2.2.2.2.2.2.2.2.1)
macro "F20%" h:term:max : term => `(($h).2.2.2.2.2.2.2.2.2.2.2.2.2.2.2.2.2.2.2.1)
macro "F21%" h:term:max : term => `(($h).2.2.2.2.2.2.2.2.2.2.2.2.2.2.2.2.2.2.2.2.1)
macro "F22%" h:term:max : term => `(($h).2.2.2.2.2.2.2.2.2.2.2.2.2.2.2.2.2.2.2.2.2.1)
macro "F23%" h:term:max : term => `(($h).2.2.2.2.2.2.2.2.2.2.2.2.2.2.2.2.2.2.2.2.2.2.1)
macro "F24%" h:term:max : term => `(($h).2.2.2.2.2.2.2.2.2.2.2.2.2.2.2.2.2.2.2.2.2.2.2.1)
macro "F25%" h:term:max : term => `(($h).2.2.2.2.2.2.2.2.2.2.2.2.2.2.2.2.2.2.2.2.2.2.2.2.1)
macro "F26%" h:term:max : term => `(($h).2.2.2.2.2.2.2.2.2.2.2.2.2.2.2.2.2.2.2.2.2.2.2.2.2.1)
macro "F27%" h:term:max : term => `(($h).2.2.2.2.2.2.2.2.2.2.2.2.2.2.2.2.2.2.2.2.2.2.2.2.2.2.1)
lemma kpi_b : 1.559 ≤ kpi := by norm_num [kpi, mu]
lemma kpi0 : 0 < kpi := by linarith [kpi_b]
lemma un_inner (x y : V) : ⟪un x, un y⟫ = ⟪x, y⟫ / (‖x‖ * ‖y‖) := by simp only [un, real_inner_smul_left, real_inner_smul_right]; /-> ⊢ ‖y‖⁻¹ * (‖x‖⁻¹ * ⟪x, y⟫) = ⟪x, y⟫ / (‖x‖ * ‖y‖) -/ ring
lemma prol_b (p q x : V) : ‖p-q‖ ≤ ‖x-p‖ + ‖x-q‖ ∧ |‖x-p‖ - ‖x-q‖| ≤ ‖p-q‖ := by
  constructor
  --> ⊢ ‖p - q‖ ≤ ‖x - p‖ + ‖x - q‖
  · simpa [add_comm] using norm_sub_le (x-q) (x-p)
  --> ⊢ |‖x - p‖ - ‖x - q‖| ≤ ‖p - q‖
  · simpa [abs_sub_comm] using abs_norm_sub_norm_le (x-q) (x-p)
lemma prolate {u} (hu : TF u) {k α β c a : ℝ} {p q : V} (ea : ‖p-q‖ = a) (hk : 0 < k) (P Q P' Q' : ℝ → ℝ) (mP : Measurable P) (mQ : Measurable Q) (l : ℝ)
    (hP : ∀ s, a ≤ s → ContDiffAt ℝ 1 P s ∧ HasDerivAt P (P' s) s ∧ l ≤ (s^2-a^2) * (P' s - P s^2/k) + 2*s*P s + (α+β)/2*s + c*s^2/4)
    (hQ : ∀ s, |s| ≤ a → ContDiffAt ℝ 1 Q s ∧ HasDerivAt Q (Q' s) s ∧ (s^2-a^2) * (Q' s - Q s^2/k) + 2*s*Q s + (α-β)/2*s + c*s^2/4 ≤ l) : Pos (two k α β c p q u) := by
  have b := prol_b p q; rw [ea] at b
  --> b : ∀ (x : V), a ≤ ‖x - p‖ + ‖x - q‖ ∧ |‖x - p‖ - ‖x - q‖| ≤ a
  have n := (WC.norm p).pair (WC.norm q)
  --> n : WC fun x => (‖x - p‖, ‖x - q‖)
  have w1 := (n.comp (fun z => z.1+z.2) (by fun_prop)).compOn (isClosed_Ici (a := a)) (fun x => (b x).1) mP fun s h => (hP s h).1
  --> w1 : WC fun x => P ((‖x - p‖, ‖x - q‖).1 + (‖x - p‖, ‖x - q‖).2)
  have w2 := (n.comp (fun z => z.1-z.2) (by fun_prop)).compOn (S := {s | |s| ≤ a}) (isClosed_le (by fun_prop) (by fun_prop)) (fun x => (b x).2) mQ fun s h => (hQ s h).1
  --> w2 : WC fun x => Q ((‖x - p‖, ‖x - q‖).1 - (‖x - p‖, ‖x - q‖).2)
  refine ((((WD.unit p).add (WD.unit q)).smul w1).add (((WD.unit p).sub (WD.unit q)).smul w2)).barta hu hk fun x xp xq => ?_
  --> x : V;  xp : x ≠ p;  xq : x ≠ q  ⊢ (long)
  obtain ⟨-, d1, h1⟩ := hP _ (b x).1
  --> d1 : HasDerivAt P (P' (‖x - p‖ + ‖x - q‖)) (‖x - p‖ + ‖x - q‖)
  --> h1 : l ≤ ((‖x - p‖ + ‖x - q‖) ^ 2 - a ^ 2) * (P' (‖x - p‖ + ‖x - q‖) - P (‖x - p‖ + ‖x - q‖) ^ 2 / k) + 2 * (‖x - p‖ + ‖x - q‖) * P (‖x - p‖ + ‖x - q‖) + (α + β) / 2 * (‖x - p‖ + ‖x - q‖) + c * (‖x - p‖ + ‖x - q‖) ^ 2 / 4
  --> ⊢ (long)
  obtain ⟨-, d2, h2⟩ := hQ _ (b x).2
  --> d2 : HasDerivAt Q (Q' (‖x - p‖ - ‖x - q‖)) (‖x - p‖ - ‖x - q‖)
  --> h2 : ((‖x - p‖ - ‖x - q‖) ^ 2 - a ^ 2) * (Q' (‖x - p‖ - ‖x - q‖) - Q (‖x - p‖ - ‖x - q‖) ^ 2 / k) + 2 * (‖x - p‖ - ‖x - q‖) * Q (‖x - p‖ - ‖x - q‖) + (α - β) / 2 * (‖x - p‖ - ‖x - q‖) + c * (‖x - p‖ - ‖x - q‖) ^ 2 / 4 ≤ l
  --> ⊢ (long)
  have e1 : HasFDerivAt (fun x => P (‖x-p‖ + ‖x-q‖)) _ x := d1.comp_hasFDerivAt x ((hd_norm xp).add (hd_norm xq))
  --> e1 : HasFDerivAt (fun x => P (‖x - p‖ + ‖x - q‖)) (P' (‖x - p‖ + ‖x - q‖) • ((innerSL ℝ) (un (x - p)) + (innerSL ℝ) (un (x - q)))) x
  --> ⊢ (long)
  have e2 : HasFDerivAt (fun x => Q (‖x-p‖ - ‖x-q‖)) _ x := d2.comp_hasFDerivAt x ((hd_norm xp).sub (hd_norm xq))
  --> e2 : HasFDerivAt (fun x => Q (‖x - p‖ - ‖x - q‖)) (Q' (‖x - p‖ - ‖x - q‖) • ((innerSL ℝ) (un (x - p)) - (innerSL ℝ) (un (x - q)))) x
  --> ⊢ (long)
  rw [← sub_ne_zero] at xp xq
  --> xp : x - p ≠ 0;  xq : x - q ≠ 0  ⊢ (long)
  have i : ⟪x-p, x-q⟫ = (‖x-p‖^2 + ‖x-q‖^2 - a^2)/2 := by
    have := norm_sub_sq_real (x-p) (x-q); rw [sub_sub_sub_cancel_left, norm_sub_rev, ea] at this; /-> this : a ^ 2 = ‖x - p‖ ^ 2 - 2 * ⟪x - p, x - q⟫ + ‖x - q‖ ^ 2 -/ linarith
  rw [← real_inner_self_eq_norm_sq]
  simp only [e1.fderiv, e2.fderiv, ContinuousLinearMap.smul_apply, ContinuousLinearMap.add_apply, ContinuousLinearMap.sub_apply, innerSL_apply_apply, inner_add_left, inner_add_right, inner_sub_left, inner_sub_right, real_inner_smul_left, real_inner_smul_right, smul_eq_mul]
  simp only [real_inner_self_eq_norm_sq, un_norm xp, un_norm xq, real_inner_comm (un (x-p)) (un (x-q))]
  rw [un_inner, i]
  rw [← norm_pos_iff] at xp xq
  --> xp : 0 < ‖x - p‖;  xq : 0 < ‖x - q‖  ⊢ (long)
  refine (div_nonneg (sub_nonneg.2 (h2.trans h1)) (mul_pos xp xq).le).trans (le_of_eq ?_)
  field_simp; ring
lemma mode3 {u} (hu : TF u) {p q : V} (h : p ≠ q) : Pos (two 1.559 (-1) (-1) (0.24 + ‖p-q‖⁻¹) p q u) := by
  have a0 : 0 < ‖p-q‖ := by simpa [sub_eq_zero]
  generalize ea : ‖p-q‖ = a at *
  --> a : ℝ;  ea : ‖p - q‖ = a;  a0 : 0 < a  ⊢ Pos (two 1.559 (-1) (-1) (0.24 + a⁻¹) p q u)
  obtain ⟨z, z0, z1, z2⟩ : ∃ z : ℝ, 0 ≤ z ∧ 4*(1/2-z)^2/1.559 + 4*z*a⁻¹ ≤ 0.24 + a⁻¹ ∧ 4*z^2/1.559 + 12*z*a⁻¹ ≤ 0.24 + a⁻¹ := by
    have := inv_pos.2 a0
    --> this : 0 < a⁻¹
    generalize a⁻¹ = b at *
    --> b : ℝ;  this : 0 < b
    --> ⊢ ∃ z, 0 ≤ z ∧ 4 * (1 / 2 - z) ^ 2 / 1.559 + 4 * z * b ≤ 0.24 + b ∧ 4 * z ^ 2 / 1.559 + 12 * z * b ≤ 0.24 + b
    by_cases 1/3 ≤ b; /-> h✝ : 1 / 3 ≤ b -/ · exact ⟨1/12, by norm_num, by norm_num; linarith, by norm_num⟩
    --> h✝ : ¬1 / 3 ≤ b
    by_cases 1/4 ≤ b; /-> h✝ : 1 / 4 ≤ b -/ · exact ⟨0.125, by norm_num, by norm_num; linarith, by norm_num; /-> ⊢ 125 / 3118 + 3 / 2 * b ≤ 6 / 25 + b -/ linarith⟩
    --> h✝ : ¬1 / 4 ≤ b
    by_cases 1/5 ≤ b; /-> h✝ : 1 / 5 ≤ b -/ · exact ⟨0.145, by norm_num, by norm_num; linarith, by norm_num; /-> ⊢ 841 / 15590 + 87 / 50 * b ≤ 6 / 25 + b -/ linarith⟩
    --> h✝ : ¬1 / 5 ≤ b
    by_cases 10/57 ≤ b; /-> h✝ : 10 / 57 ≤ b -/ · exact ⟨0.155, by norm_num, by norm_num; linarith, by norm_num; /-> ⊢ 961 / 15590 + 93 / 50 * b ≤ 6 / 25 + b -/ linarith⟩
    --> h✝ : ¬10 / 57 ≤ b
    by_cases 10/67 ≤ b; /-> h✝ : 10 / 67 ≤ b -/ · exact ⟨0.163, by norm_num, by norm_num; linarith, by norm_num; /-> ⊢ 26569 / 389750 + 489 / 250 * b ≤ 6 / 25 + b -/ linarith⟩
    --> h✝ : ¬10 / 67 ≤ b
    by_cases 10/88 ≤ b; /-> h✝ : 10 / 88 ≤ b -/ · exact ⟨0.173, by norm_num, by norm_num; linarith, by norm_num; /-> ⊢ 29929 / 389750 + 519 / 250 * b ≤ 6 / 25 + b -/ linarith⟩
    --> h✝ : ¬10 / 88 ≤ b
    by_cases 1/20 ≤ b; /-> h✝ : 1 / 20 ≤ b -/ · exact ⟨0.19, by norm_num, by norm_num; linarith, by norm_num; /-> ⊢ 722 / 7795 + 57 / 25 * b ≤ 6 / 25 + b -/ linarith⟩
    --> h✝ : ¬1 / 20 ≤ b
    exact ⟨0.195, by norm_num, by norm_num; linarith, by norm_num; /-> ⊢ 1521 / 15590 + 117 / 50 * b ≤ 6 / 25 + b -/ linarith⟩
  refine prolate hu ea (by norm_num) (fun _ => 1/2-z) (fun s => -z/a*s) (fun _ => 0) (fun _ => -z/a*1) (by fun_prop) (by fun_prop) ((0.24+a⁻¹)*a^2/4 - 2*z*a) (fun s hs => ⟨by fun_prop, hasDerivAt_const _ _, ?_⟩) fun s hs => ⟨by fun_prop, (hasDerivAt_id' s).const_mul _, ?_⟩
  --> s : ℝ;  hs : a ≤ s
  --> ⊢ (0.24 + a⁻¹) * a ^ 2 / 4 - 2 * z * a ≤ (s ^ 2 - a ^ 2) * (0 - (1 / 2 - z) ^ 2 / 1.559) + 2 * s * (1 / 2 - z) + (-1 + -1) / 2 * s + (0.24 + a⁻¹) * s ^ 2 / 4
  · have q : 0 ≤ s^2-a^2 := by nlinarith
    have : 0 ≤ z * (s-a)^2 / a := by positivity
    linear_combination (norm := skip) (s^2-a^2)/4 * z1 + this
    --> ⊢ … + ((s ^ 2 - a ^ 2) / 4 * (0.24 + a⁻¹) + z * (s - a) ^ 2 / a) - (… + ((s ^ 2 - a ^ 2) / 4 * (4 * (1 / 2 - z) ^ 2 / 1.559 + 4 * z * a⁻¹) + 0)) ≤ 0
    apply le_of_eq; norm_num; field_simp; /-> ⊢ 2 ^ 2 * (a ^ 2 * (6 * a + 25 - 25 * 4 * 2 * z) + ((6 * a + 25) * (s ^ 2 - a ^ 2) + 25 * 4 * z * (s - a) ^ 2)) * 1559 - (25 * a * 4 * ((1 - 2 * z) * (-((s ^ 2 - a ^ 2) * (1 - 2 * z) * 1000) + 2 ^ 2 * s * 1559) + -(2 ^ 2 * s * 1559)) + (6 * a + 25) * 2 ^ 2 * s ^ 2 * 1559 + 25 * 4 * (s ^ 2 - a ^ 2) * (a * (1 - 2 * z) ^ 2 * 1000 + 2 ^ 2 * z * 1559)) = 25 * a * 4 * 2 ^ 2 * 1559 * 0 -/ ring
  --> s : ℝ;  hs : |s| ≤ a
  --> ⊢ (s ^ 2 - a ^ 2) * (-z / a * 1 - (-z / a * s) ^ 2 / 1.559) + 2 * s * (-z / a * s) + (-1 - -1) / 2 * s + (0.24 + a⁻¹) * s ^ 2 / 4 ≤ (0.24 + a⁻¹) * a ^ 2 / 4 - 2 * z * a
  · have q : 0 ≤ a^2-s^2 := by nlinarith [abs_le.1 hs]
    have : 0 ≤ (z * (a^2-s^2) / a)^2 / 1.559 := by positivity
    linear_combination (norm := skip) (a^2-s^2)/4 * z2 + this
    --> ⊢ … + ((a ^ 2 - s ^ 2) / 4 * (0.24 + a⁻¹) + (z * (a ^ 2 - s ^ 2) / a) ^ 2 / 1.559) - (… + ((a ^ 2 - s ^ 2) / 4 * (4 * z ^ 2 / 1.559 + 12 * z * a⁻¹) + 0)) ≤ 0
    apply le_of_eq; norm_num; field_simp; /-> ⊢ z * ((s ^ 2 - a ^ 2) * (-(a * 1559) - s ^ 2 * z * 1000) + -(s ^ 2 * a * 1559 * 2)) * 25 * 4 + s ^ 2 * a * 1559 * (a * 6 + 25) + (a ^ 2 - s ^ 2) * (a * 1559 * (a * 6 + 25) + z ^ 2 * 1000 * 25 * 4 * (a ^ 2 - s ^ 2)) - a * (a ^ 2 * 1559 * (a * 6 + 25 - z * 2 * 25 * 4) + z * 25 * (a ^ 2 - s ^ 2) * (a * z * 1000 * 4 + 1559 * 12)) = a ^ 2 * 1559 * 25 * 4 * 0 -/ ring
lemma dipole (F : Facts) {u} (hu : TF u) {p q : V} (h : p ≠ q) {i} (hi : i < nDip) : Pos (two (dip i 0 * ‖p-q‖) 1 (-1) (dip i 7 / ‖p-q‖) p q u) := by
  have a0 : 0 < ‖p-q‖ := by simpa [sub_eq_zero]
  generalize ea : ‖p-q‖ = a at *
  --> a : ℝ;  ea : ‖p - q‖ = a;  a0 : 0 < a  ⊢ Pos (two (dip i 0 * a) 1 (-1) (dip i 7 / a) p q u)
  obtain ⟨k0, p2, q2, b1, b2⟩ := (F14% F) i hi
  --> k0 : 0 < dip i 0;  p2 : 0 ≤ dip i 3;  q2 : |dip i 6| < 1;  b1 : dipBad1 i = 0;  b2 : dipBad2 i = 0
  let P (b c d s : ℝ) := (b + c * (s/a)) / (1 + d * (s/a))
  let P' (b c d s : ℝ) := (c - b*d) / a / (1 + d * (s/a))^2
  have K (b c d s z : ℝ) (n : 1 + d * (s/a) ≠ 0) : ContDiffAt ℝ 1 (P b c d) s ∧ HasDerivAt (P b c d) (P' b c d s) s ∧ (s^2-a^2) * (P' b c d s - P b c d s^2/(dip i 0 * a)) + 2*s*P b c d s + z*s + dip i 7/a*s^2/4 = dip i 8 * a + a / (1+d*(s/a))^2 * dipR b c d (dip i 0) (dip i 7) z (dip i 8) (s/a) 1 := by
    have D (b c) := (((hasDerivAt_id' s).div_const a).const_mul c).const_add b
    --> D : ∀ (b c : ℝ), HasDerivAt (fun x => b + c * (x / a)) (c * (1 / a)) s
    refine ⟨.div (by fun_prop) (by fun_prop) n, ((D b c).div (D 1 d) n).congr_deriv (by simp only [P']; ring), ?_⟩
    --> ⊢ (s ^ 2 - a ^ 2) * (P' b c d s - P b c d s ^ 2 / (dip i 0 * a)) + 2 * s * P b c d s + z * s + dip i 7 / a * s ^ 2 / 4 = dip i 8 * a + a / (1 + d * (s / a)) ^ 2 * dipR b c d (dip i 0) (dip i 7) z (dip i 8) (s / a) 1
    simp only [P, P', dipR]; generalize 1 + d * (s/a) = w at n; field_simp; /-> w : ℝ;  n : w ≠ 0  ⊢ (long) -/ ring
  refine prolate hu ea (by positivity) (P (dip i 1) (dip i 2) (dip i 3)) (P (dip i 4) (dip i 5) (dip i 6)) (P' (dip i 1) (dip i 2) (dip i 3)) (P' (dip i 4) (dip i 5) (dip i 6)) (by fun_prop) (by fun_prop) (dip i 8 * a) (fun s hs => ?_) fun s hs => ?_
  --> s : ℝ;  hs : a ≤ s
  --> ⊢ ContDiffAt ℝ 1 (P (dip i 1) (dip i 2) (dip i 3)) s ∧ HasDerivAt (P (dip i 1) (dip i 2) (dip i 3)) (P' (dip i 1) (dip i 2) (dip i 3) s) s ∧ dip i 8 * a ≤ (s ^ 2 - a ^ 2) * (P' (dip i 1) (dip i 2) (dip i 3) s - P (dip i 1) (dip i 2) (dip i 3) s ^ 2 / (dip i 0 * a)) + 2 * s * P (dip i 1) (dip i 2) (dip i 3) s + (1 + -1) / 2 * s + dip i 7 / a * s ^ 2 / 4
  · have s0 := a0.trans_le hs
    --> s0 : 0 < s
    obtain ⟨x, y, z⟩ := K (dip i 1) (dip i 2) (dip i 3) s 0 (by positivity)
    --> x : ContDiffAt ℝ 1 (P (dip i 1) (dip i 2) (dip i 3)) s
    --> y : HasDerivAt (P (dip i 1) (dip i 2) (dip i 3)) (P' (dip i 1) (dip i 2) (dip i 3) s) s
    --> z : (s ^ 2 - a ^ 2) * (P' (dip i 1) (dip i 2) (dip i 3) s - P (dip i 1) (dip i 2) (dip i 3) s ^ 2 / (dip i 0 * a)) + 2 * s * P (dip i 1) (dip i 2) (dip i 3) s + 0 * s + dip i 7 / a * s ^ 2 / 4 = dip i 8 * a + a / (1 + dip i 3 * (s / a)) ^ 2 * dipR (dip i 1) (dip i 2) (dip i 3) (dip i 0) (dip i 7) 0 (dip i 8) (s / a) 1
    have := newton 3 200 (fun w => dipS i w) (by unfold dipS dipR; split_ifs <;> (apply Pol.mono; pol1; decide)) (by simp) (x := a/s) zero_lt_one (by positivity) ((div_le_one s0).2 hs) b1
    --> this : 0 ≤ dipS i (a / s)
    have : 0 ≤ dipR (dip i 1) (dip i 2) (dip i 3) (dip i 0) (dip i 7) 0 (dip i 8) 1 (a/s) := by
      simp only [dipS] at this; split_ifs at this with c
      --> c : dip i 7 = 0 ∧ dip i 2 = 0
      --> this : 0 ≤ (1 - a / s * (a / s)) * (-dip i 1 * dip i 3 - dip i 1 ^ 2 / dip i 0) + 2 * dip i 1 * (a / s + dip i 3) - dip i 8 * (a / s + dip i 3) ^ 2
      · rw [c.1, c.2, dipR]; /-> ⊢ 0 ≤ (1 * 1 - a / s * (a / s)) * ((0 - dip i 1 * dip i 3) * (a / s) * (a / s) - (dip i 1 * (a / s) + 0 * 1) ^ 2 / dip i 0) + 2 * 1 * (a / s) * (dip i 1 * (a / s) + 0 * 1) * (a / s + dip i 3 * 1) + (0 * 1 * 1 / 4 + 0 * 1 * (a / s) - dip i 8 * (a / s) * (a / s)) * (a / s + dip i 3 * 1) ^ 2 -/ linear_combination (a/s)^2 * this
      --> c : ¬(dip i 7 = 0 ∧ dip i 2 = 0)
      --> this : 0 ≤ dipR (dip i 1) (dip i 2) (dip i 3) (dip i 0) (dip i 7) 0 (dip i 8) 1 (a / s)
      · exact this
    have : 0 ≤ dipR (dip i 1) (dip i 2) (dip i 3) (dip i 0) (dip i 7) 0 (dip i 8) (s/a) 1 := by
      refine (mul_nonneg (show 0 ≤ (s/a)^4 by positivity) this).trans (le_of_eq ?_)
      --> ⊢ (s / a) ^ 4 * dipR (dip i 1) (dip i 2) (dip i 3) (dip i 0) (dip i 7) 0 (dip i 8) 1 (a / s) = …
      unfold dipR; field_simp; try ring
    exact ⟨x, y, by linear_combination a / (1+dip i 3*(s/a))^2 * this - z⟩
  --> s : ℝ;  hs : |s| ≤ a
  --> ⊢ ContDiffAt ℝ 1 (P (dip i 4) (dip i 5) (dip i 6)) s ∧ HasDerivAt (P (dip i 4) (dip i 5) (dip i 6)) (P' (dip i 4) (dip i 5) (dip i 6) s) s ∧ (s ^ 2 - a ^ 2) * (P' (dip i 4) (dip i 5) (dip i 6) s - P (dip i 4) (dip i 5) (dip i 6) s ^ 2 / (dip i 0 * a)) + 2 * s * P (dip i 4) (dip i 5) (dip i 6) s + (1 - -1) / 2 * s + dip i 7 / a * s ^ 2 / 4 ≤ dip i 8 * a
  · have s1 : |s/a| ≤ 1 := by rwa [abs_div, abs_of_pos a0, div_le_one a0]
    have : |dip i 6 * (s/a)| < 1 := by grw [abs_mul, s1]; /-> ⊢ |dip i 6| * 1 < 1 -/ simpa
    obtain ⟨x, y, z⟩ := K (dip i 4) (dip i 5) (dip i 6) s 1 (by linarith [abs_lt.1 this])
    --> x : ContDiffAt ℝ 1 (P (dip i 4) (dip i 5) (dip i 6)) s
    --> y : HasDerivAt (P (dip i 4) (dip i 5) (dip i 6)) (P' (dip i 4) (dip i 5) (dip i 6) s) s
    --> z : (s ^ 2 - a ^ 2) * (P' (dip i 4) (dip i 5) (dip i 6) s - P (dip i 4) (dip i 5) (dip i 6) s ^ 2 / (dip i 0 * a)) + 2 * s * P (dip i 4) (dip i 5) (dip i 6) s + 1 * s + dip i 7 / a * s ^ 2 / 4 = dip i 8 * a + a / (1 + dip i 6 * (s / a)) ^ 2 * dipR (dip i 4) (dip i 5) (dip i 6) (dip i 0) (dip i 7) 1 (dip i 8) (s / a) 1
    have := newton 3 200 (fun w => -dipR (dip i 4) (dip i 5) (dip i 6) (dip i 0) (dip i 7) 1 (dip i 8) w 1) (by unfold dipR; apply Pol.mono; pol1; decide) (by simp) (by simp) (abs_le.1 s1).1 (abs_le.1 s1).2 b2
    --> this : 0 ≤ -dipR (dip i 4) (dip i 5) (dip i 6) (dip i 0) (dip i 7) 1 (dip i 8) (s / a) 1
    exact ⟨x, y, by linear_combination a / (1+dip i 6*(s/a))^2 * this + z⟩
lemma pl_conv {r : ℕ → ℝ} {i t} (l : r i ≤ t) (h : t < r (i+1)) : ∃ θ : ℝ, 0 ≤ θ ∧ 0 ≤ 1-θ ∧ t = (1-θ) * r i + θ * r (i+1) ∧ ∀ a, pl r a i t = (1-θ) * a i + θ * a (i+1) := by
  have p : 0 < r (i+1) - r i := by linarith
  refine ⟨(t - r i) / (r (i+1) - r i), div_nonneg (by linarith) p.le, by rw [sub_nonneg, div_le_one p]; linarith, by field_simp; ring, fun a => by unfold pl slp; /-> a : ℕ → ℝ  ⊢ a i + (a (i + 1) - a i) / (r (i + 1) - r i) * (t - r i) = (1 - (t - r i) / (r (i + 1) - r i)) * a i + (t - r i) / (r (i + 1) - r i) * a (i + 1) -/ ring⟩
lemma ballF {b s : ℕ} {z : ℝ} {v : ℝ → ℝ} (l0 : 0 < far b (2+s)) (e : farX b s 300 = 0) (H : ∀ i < 300, ∀ x < 2, ∀ y < 2, 0 ≤ ballC b s z (v ((i+1 : ℕ) * far b (2+s) / 300)) i x y) :
    ∃ F d, WD F d ∧ (∀ x, far b (2+s) ≤ ‖x‖ → F x = 0 ∧ d x = 0) ∧ ∀ x ≠ 0, ‖x‖ < far b (2+s) → ∃ t, ‖x‖ ≤ t ∧ t ≤ far b (2+s) ∧ far b 4 ≤ d x - ‖F x‖^2 / kpi - z / ‖x‖ + v t := by
  let r (i : ℕ) := i * far b (2+s) / 300
  have G : Grid r 300 := ⟨by simp [r], fun i _ => by simp only [r]; gcongr; /-> i : ℕ;  x✝ : i < 300  ⊢ i < i + 1 -/ simp⟩
  have rn : r 300 = far b (2+s) := by simp [r]
  refine ⟨_, _, (WD.unit 0).plin (fun _ => un_le _) G (fun i => farX b s (min i 300)), fun x h => ?_, fun x x0 h => ?_⟩
  --> x : V;  h : far b (2 + s) ≤ ‖x‖
  --> ⊢ pl r (fun i => farX b s (min i 300)) (idx r 300 ‖x‖) ‖x‖ • un (x - 0) = 0 ∧ pl r (fun i => farX b s (min i 300)) (idx r 300 ‖x‖) ‖x‖ * (2 / ‖x - 0‖) + slp r (fun i => farX b s (min i 300)) (idx r 300 ‖x‖) * ⟪un x, un (x - 0)⟫ = 0
  · simp [idx_le.antisymm (le_idx le_rfl (rn.le.trans h)), pl, slp, e]
  --> x : V;  x0 : x ≠ 0;  h : ‖x‖ < far b (2 + s)
  --> ⊢ ∃ t, ‖x‖ ≤ t ∧ t ≤ far b (2 + s) ∧ far b 4 ≤ pl r (fun i => farX b s (min i 300)) (idx r 300 ‖x‖) ‖x‖ * (2 / ‖x - 0‖) + slp r (fun i => farX b s (min i 300)) (idx r 300 ‖x‖) * ⟪un x, un (x - 0)⟫ - ‖pl r (fun i => farX b s (min i 300)) (idx r 300 ‖x‖) ‖x‖ • un (x - 0)‖ ^ 2 / kpi - z / ‖x‖ + v t
  have lo := G.lo (norm_nonneg x)
  --> lo : r (idx r 300 ‖x‖) ≤ ‖x‖
  have k : idx r 300 ‖x‖ < 300 := idx_le.lt_of_ne fun e => by rw [e] at lo; /-> lo : r 300 ≤ ‖x‖;  e : idx r 300 ‖x‖ = 300  ⊢ False -/ linarith
  have hi := idx_hi k
  --> hi : ‖x‖ < r (idx r 300 ‖x‖ + 1)
  generalize idx r 300 ‖x‖ = i at *
  --> i : ℕ;  lo : r i ≤ ‖x‖;  k : i < 300;  hi : ‖x‖ < r (i + 1)
  --> ⊢ ∃ t, ‖x‖ ≤ t ∧ t ≤ far b (2 + s) ∧ far b 4 ≤ pl r (fun i => farX b s (min i 300)) i ‖x‖ * (2 / ‖x - 0‖) + slp r (fun i => farX b s (min i 300)) i * ⟪un x, un (x - 0)⟫ - ‖pl r (fun i => farX b s (min i 300)) i ‖x‖ • un (x - 0)‖ ^ 2 / kpi - z / ‖x‖ + v t
  refine ⟨r (i+1), hi.le, rn ▸ G.mono k le_rfl, ?_⟩
  --> ⊢ far b 4 ≤ … + v (r (i + 1))
  obtain ⟨θ, t0, t1, e1, e2⟩ := pl_conv lo hi
  --> θ : ℝ;  t0 : 0 ≤ θ;  t1 : 0 ≤ 1 - θ;  e1 : ‖x‖ = (1 - θ) * r i + θ * r (i + 1)
  --> e2 : ∀ (a : ℕ → ℝ), pl r a i ‖x‖ = (1 - θ) * a i + θ * a (i + 1)
  have dr : r (i+1) - r i = far b (2+s) / 300 := by simp [r]; /-> ⊢ (↑i + 1) * far b (2 + s) / 300 - ↑i * far b (2 + s) / 300 = far b (2 + s) / 300 -/ ring
  simp only [e2, slp, dr, min_eq_left k.le, min_eq_left (show i+1 ≤ 300 from k), sub_zero, real_inner_self_eq_norm_sq, norm_smul, un_norm x0, mul_one, one_pow, Real.norm_eq_abs, sq_abs]
  --> ⊢ far b 4 ≤ ((1 - θ) * farX b s i + θ * farX b s (i + 1)) * (2 / ‖x‖) + (farX b s (i + 1) - farX b s i) / (far b (2 + s) / 300) - ((1 - θ) * farX b s i + θ * farX b s (i + 1)) ^ 2 / kpi - z / ‖x‖ + v (r (i + 1))
  obtain ⟨y, y2, hy⟩ : ∃ y < 2, ((1-θ) * farX b s i + θ * farX b s (i+1))^2 ≤ farX b s (i+y)^2 := by
    have := mul_nonneg (mul_nonneg t0 t1) (sq_nonneg (farX b s i - farX b s (i+1)))
    --> this : 0 ≤ θ * (1 - θ) * (farX b s i - farX b s (i + 1)) ^ 2
    rcases le_total (farX b s i^2) (farX b s (i+1)^2) with c | c
    --> c : farX b s i ^ 2 ≤ farX b s (i + 1) ^ 2
    · exact ⟨1, by simp, by linear_combination this + (1-θ) * c⟩
    --> c : farX b s (i + 1) ^ 2 ≤ farX b s i ^ 2
    · exact ⟨0, by simp, by rw [add_zero]; /-> ⊢ ((1 - θ) * farX b s i + θ * farX b s (i + 1)) ^ 2 ≤ farX b s i ^ 2 -/ linear_combination this + θ * c⟩
  have := kpi0
  --> this : 0 < kpi
  grw [hy]
  --> ⊢ far b 4 ≤ … - farX b s (i + y) ^ 2 / kpi - z / ‖x‖ + v (r (i + 1))
  have h0 := H i k 0 (by simp) y y2; have h1 := H i k 1 (by simp) y y2
  --> h0 : 0 ≤ ballC b s z (v (↑(i + 1) * far b (2 + s) / 300)) i 0 y
  --> h1 : 0 ≤ ballC b s z (v (↑(i + 1) * far b (2 + s) / 300)) i 1 y
  have : 0 ≤ ‖x‖ * ((farX b s (i+1) - farX b s i) / (far b (2+s) / 300) - farX b s (i+y)^2 / kpi + v (r (i+1)) - far b 4) + 2 * ((1-θ) * farX b s i + θ * farX b s (i+1)) - z := by
    simp only [ballC, add_zero] at h0 h1; simp only [e1, r]; linear_combination (1-θ) * h0 + θ * h1
  have xp := norm_pos_iff.2 x0
  --> xp : 0 < ‖x‖
  rw [← sub_nonneg]; refine (div_nonneg this xp.le).trans (le_of_eq ?_); field_simp; ring
lemma farB (F : Facts) {u} (hu : TF u) {o p q : V} {b} (hb : b < nBall) (h1 : ‖p-o‖ ≤ far b 0) (h2 : far b 1 ≤ ‖p-q‖) :
    Pos fun x => two kpi (-1) (-zFar) (-far b 4) p q u x + ‖x-o‖⁻¹ * u x^2 := by
  obtain ⟨f0, f2, f3, f1, f4, e0, e1, H⟩ := (F16% F) b hb
  --> f0 : 0 < far b 0;  f2 : 0 < far b 2;  f3 : 0 < far b 3;  f1 : far b 2 + far b 3 ≤ far b 1
  --> f4 : far b 4 ≤ farW b (far b 2) - zFar / far b 3;  e0 : farX b 0 300 = 0;  e1 : farX b 1 300 = 0
  --> H : ∀ i < 300, ∀ x < 2, ∀ y < 2, 0 ≤ ballC b 0 1 (farV0 b (↑(i + 1) * far b 2 / 300)) i x y ∧ 0 ≤ ballC b 1 zFar (farW b (far b 1 - ↑(i + 1) * far b 3 / 300)) i x y
  obtain ⟨A, a, wa, a0, a1⟩ := ballF (s := 0) (v := farV0 b) f2 e0 fun i k x l y m => (H i k x l y m).1
  --> A : V → V;  a : V → ℝ;  wa : WD A a;  a0 : ∀ (x : V), far b (2 + 0) ≤ ‖x‖ → A x = 0 ∧ a x = 0
  --> a1 : ∀ (x : V), x ≠ 0 → ‖x‖ < far b (2 + 0) → ∃ t, ‖x‖ ≤ t ∧ t ≤ far b (2 + 0) ∧ far b 4 ≤ a x - ‖A x‖ ^ 2 / kpi - 1 / ‖x‖ + farV0 b t
  obtain ⟨B, d, wb, b0, b1⟩ := ballF (s := 1) (v := fun t => farW b (far b 1 - t)) f3 e1 fun i k x l y m => (H i k x l y m).2
  --> B : V → V;  d : V → ℝ;  wb : WD B d;  b0 : ∀ (x : V), far b (2 + 1) ≤ ‖x‖ → B x = 0 ∧ d x = 0
  --> b1 : ∀ (x : V), x ≠ 0 → ‖x‖ < far b (2 + 1) → ∃ t, ‖x‖ ≤ t ∧ t ≤ far b (2 + 1) ∧ far b 4 ≤ d x - ‖B x‖ ^ 2 / kpi - zFar / ‖x‖ + farW b (far b 1 - t)
  simp only [Nat.reduceAdd] at a0 a1 b0 b1
  --> a0 : ∀ (x : V), far b 2 ≤ ‖x‖ → A x = 0 ∧ a x = 0
  --> a1 : ∀ (x : V), x ≠ 0 → ‖x‖ < far b 2 → ∃ t, ‖x‖ ≤ t ∧ t ≤ far b 2 ∧ …
  --> b0 : ∀ (x : V), far b 3 ≤ ‖x‖ → B x = 0 ∧ d x = 0
  --> b1 : ∀ (x : V), x ≠ 0 → ‖x‖ < far b 3 → ∃ t, ‖x‖ ≤ t ∧ t ≤ far b 3 ∧ …
  refine (((wa.shift p).add (wb.shift q)).pos hu).mono (hu.itwo.add (hu.ic o)) ?_
  --> ⊢ ∀ᵐ (x : V), -((a (x - p) + d (x - q)) * u x ^ 2 + 2 * u x * ⟪gr u x, A (x - p) + B (x - q)⟫) ≤ …
  filter_upwards [ae_ne o, ae_ne p, ae_ne q] with x xo xp xq
  --> x : V;  xo : x ≠ o;  xp : x ≠ p;  xq : x ≠ q
  rw [← sub_ne_zero] at xo xp xq
  --> xo : x - o ≠ 0;  xp : x - p ≠ 0;  xq : x - q ≠ 0
  have := norm_pos_iff.2 xo; have := norm_pos_iff.2 xp; have := norm_pos_iff.2 xq
  --> this✝¹ : 0 < ‖x - o‖;  this✝ : 0 < ‖x - p‖;  this : 0 < ‖x - q‖
  have z0 : 0 < zFar := by norm_num [zFar, nu]
  have M {r s : ℝ} (r0 : 0 < r) (h : r ≤ s) : farW b r ≤ farW b s := by
    have e (r) (_ : 0 < r) : farW b r = -(far b 0 / (r * (r + far b 0))) := by unfold farW; field_simp; /-> ⊢ r - (r + far b 0) = -far b 0 -/ ring
    have := r0.trans_le h
    --> this : 0 < s
    rw [e r r0, e s this]; /-> ⊢ -(far b 0 / (r * (r + far b 0))) ≤ -(far b 0 / (s * (s + far b 0))) -/ gcongr
  have t := (prol_b p q x).1
  --> t : ‖p - q‖ ≤ ‖x - p‖ + ‖x - q‖
  have w : farW b ‖x-p‖ ≤ ‖x-o‖⁻¹ - ‖x-p‖⁻¹ := by simp only [farW, one_div]; gcongr; /-> ⊢ ‖x - o‖ ≤ ‖x - p‖ + far b 0 -/ linarith [norm_sub_le_norm_sub_add_norm_sub x p o]
  have : far b 4 ≤ a (x-p) + d (x-q) - ‖A (x-p) + B (x-q)‖^2 / kpi + farW b ‖x-p‖ - zFar / ‖x-q‖ := by
    rcases lt_or_ge ‖x-p‖ (far b 2) with c | c
    --> c : ‖x - p‖ < far b 2
    · obtain ⟨s, s0, s1, s2⟩ := a1 _ xp c
      --> s : ℝ;  s0 : ‖x - p‖ ≤ s;  s1 : s ≤ far b 2
      --> s2 : far b 4 ≤ a (x - p) - ‖A (x - p)‖ ^ 2 / kpi - 1 / ‖x - p‖ + farV0 b s
      simp only [b0 (x-q) (by linarith), add_zero]
      --> ⊢ far b 4 ≤ a (x - p) - ‖A (x - p)‖ ^ 2 / kpi + farW b ‖x - p‖ - zFar / ‖x - q‖
      have m := M ‹_› s0
      --> m : farW b ‖x - p‖ ≤ farW b s
      have : zFar / ‖x-q‖ ≤ zFar / (far b 1 - s) := by gcongr <;> linarith
      simp only [farW, farV0] at m s2 ⊢; have : 1 / (s + far b 0) ≤ 1 / (‖x-p‖ + far b 0) := (by gcongr); /-> s2 : far b 4 ≤ a (x - p) - ‖A (x - p)‖ ^ 2 / kpi - 1 / ‖x - p‖ + (1 / (s + far b 0) - zFar / (far b 1 - s));  m : 1 / (‖x - p‖ + far b 0) - 1 / ‖x - p‖ ≤ 1 / (s + far b 0) - 1 / s  ⊢ far b 4 ≤ a (x - p) - ‖A (x - p)‖ ^ 2 / kpi + (1 / (‖x - p‖ + far b 0) - 1 / ‖x - p‖) - zFar / ‖x - q‖ -/ linarith
    --> c : far b 2 ≤ ‖x - p‖
    simp only [a0 _ c, zero_add]
    --> ⊢ far b 4 ≤ d (x - q) - ‖B (x - q)‖ ^ 2 / kpi + farW b ‖x - p‖ - zFar / ‖x - q‖
    rcases lt_or_ge ‖x-q‖ (far b 3) with e | e
    --> e : ‖x - q‖ < far b 3
    · obtain ⟨s, s0, s1, s2⟩ := b1 _ xq e
      --> s : ℝ;  s0 : ‖x - q‖ ≤ s;  s1 : s ≤ far b 3
      --> s2 : far b 4 ≤ d (x - q) - ‖B (x - q)‖ ^ 2 / kpi - zFar / ‖x - q‖ + farW b (far b 1 - s)
      linarith [M (r := far b 1 - s) (s := ‖x-p‖) (by linarith) (by linarith)]
    --> e : far b 3 ≤ ‖x - q‖
    · have : zFar / ‖x-q‖ ≤ zFar / far b 3 := by gcongr
      simp [b0 _ e]; /-> ⊢ far b 4 ≤ farW b ‖x - p‖ - zFar / ‖x - q‖ -/ linarith [M f2 c]
  unfold two
  --> ⊢ … ≤ kpi * ‖gr u x‖ ^ 2 + (-1 * ‖x - p‖⁻¹ + -zFar * ‖x - q‖⁻¹ + -far b 4) * u x ^ 2 + ‖x - o‖⁻¹ * u x ^ 2
  linear_combination u x^2 * (this + w) + sq_compl kpi0 (gr u x) (A (x-p) + B (x-q)) (u x)
def chi (x : V) : ℝ := gs 3 chiA chiC ‖x‖
@[fun_prop] lemma chi_c : Continuous chi := by unfold chi; fun_prop
lemma LB.idx {E F : Type*} [NormedAddCommGroup E] [NormedAddCommGroup F] [MeasurableSpace E] [MeasurableSpace F] (r n) (f : ℕ → E → F) (h : ∀ i ≤ n, LB (f i)) {g : E → ℝ} (m : Measurable g) : LB fun x => f (idx r n (g x)) x := by
  have h' (i) := h (min i n) (min_le_right _ _)
  --> h' : ∀ (i : ℕ), LB (f (min i n))
  have e (x) : min (Sol.idx r n (g x)) n = Sol.idx r n (g x) := min_eq_left idx_le
  constructor
  --> ⊢ Measurable fun x => f (Sol.idx r n (g x)) x
  · have := (measurable_from_prod_countable_left (f := fun p : E × ℕ => f (min p.2 n) p.1) fun i => (h' i).m).comp (measurable_id.prodMk ((idx_meas (r := r) (n := n)).comp m))
    --> this : Measurable ((fun p => f (min p.2 n) p.1) ∘ fun a => (id a, (Sol.idx r n ∘ g) a))
    simpa only [Function.comp_def, e, id] using this
  --> ⊢ ∀ (R : ℝ), ∃ C, ∀ (x : E), ‖x‖ ≤ R → ‖f (Sol.idx r n (g x)) x‖ ≤ C
  · intro R
    --> R : ℝ
    choose C hC using fun i => (h' i).b R
    --> C : ℕ → ℝ;  hC : ∀ (i : ℕ) (x : E), ‖x‖ ≤ R → ‖f (min i n) x‖ ≤ C i
    exact ⟨∑ i ∈ .Iic n, |C i|, fun x hx => by
      --> x : E;  hx : ‖x‖ ≤ R  ⊢ ‖f (Sol.idx r n (g x)) x‖ ≤ ∑ i ≤ n, |C i|
      have := hC (Sol.idx r n (g x)) x hx; rw [e] at this
      --> this : ‖f (Sol.idx r n (g x)) x‖ ≤ C (Sol.idx r n (g x))
      exact (this.trans (le_abs_self _)).trans (Finset.single_le_sum (f := fun i => |C i|) (by simp) (by simpa using idx_le))⟩
lemma pion (F : Facts) {u} (hu : TF u) : 0 ≤ (∫ x, two kP (-1) 0 (-eP) 0 0 u x) + dP * (∫ x, chi x * u x)^2 := by
  obtain ⟨g0, g1, hA⟩ := F1% F
  --> g0 : rP 0 = 0;  g1 : ∀ i < nP, rP i < rP (i + 1);  hA : ∀ a < 3, 0 < chiA a
  obtain ⟨-, -, n0, k0, -⟩ := F9% F
  --> n0 : 0 < nP;  k0 : 1e-4 ≤ kP
  have G : Grid rP nP := ⟨g0, g1⟩
  have G1 : Grid rP 1 := ⟨g0, fun i h => g1 i (by omega)⟩
  have r0 : 0 < rP 1 := g0 ▸ g1 0 n0
  have := hu.lb; have := LB.cont hu.gc
  --> this✝ : LB u;  this : LB (gr u)
  let a (i : ℕ) : ℝ := if i = 0 then 1/2 else 0
  have P := ((WD.unit 0).plin (fun _ => un_le _) G1 a).pos hu
  --> P : Pos fun x => -((pl rP a (idx rP 1 ‖x‖) ‖x‖ * (2 / ‖x - 0‖) + slp rP a (idx rP 1 ‖x‖) * ⟪un x, un (x - 0)⟫) * u x ^ 2 + 2 * u x * ⟪gr u x, pl rP a (idx rP 1 ‖x‖) ‖x‖ • un (x - 0)⟫)
  obtain ⟨J, PJ, hJ⟩ : ∃ J : V → ℝ, Pos J ∧ ∀ x ≠ 0, (kP - 0.0001) * ‖gr u x‖^2 + (-eP - if ‖x‖ < rP 1 then 1.5 / rP 1 + 2500 else 1 / ‖x‖) * u x^2 ≤ two kP (-1) 0 (-eP) 0 0 u x - J x := by
    refine ⟨_, P, fun x x0 => ?_⟩
    --> x : V;  x0 : x ≠ 0
    --> ⊢ … ≤ two kP (-1) 0 (-eP) 0 0 u x - -((pl rP a (idx rP 1 ‖x‖) ‖x‖ * (2 / ‖x - 0‖) + slp rP a (idx rP 1 ‖x‖) * ⟪un x, un (x - 0)⟫) * u x ^ 2 + 2 * u x * ⟪gr u x, pl rP a (idx rP 1 ‖x‖) ‖x‖ • un (x - 0)⟫)
    have xp := norm_pos_iff.2 x0
    --> xp : 0 < ‖x‖
    split_ifs with c
    --> c : ‖x‖ < rP 1  ⊢ (kP - 1e-4) * ‖gr u x‖ ^ 2 + (-eP - (1.5 / rP 1 + 2500)) * u x ^ 2 ≤ …
    · have e := G1.eq (i := 0) (t := ‖x‖) (by simp) (by simp [g0]) c
      --> e : idx rP 1 ‖x‖ = 0
      have s := sq_compl (k := 0.0001) (by norm_num) (gr u x) (pl rP a 0 ‖x‖ • un x) (u x)
      --> s : 0 ≤ 1e-4 * ‖gr u x‖ ^ 2 + 2 * u x * ⟪gr u x, pl rP a 0 ‖x‖ • un x⟫ + ‖pl rP a 0 ‖x‖ • un x‖ ^ 2 / 1e-4 * u x ^ 2
      have e1 : pl rP a 0 ‖x‖ = (1 - ‖x‖ / rP 1)/2 := by simp [pl, slp, a, g0]; /-> ⊢ 2⁻¹ + -2⁻¹ / rP 1 * ‖x‖ = (1 - ‖x‖ / rP 1) / 2 -/ ring
      have e2 : pl rP a 0 ‖x‖ * (2 / ‖x‖) + slp rP a 0 = ‖x‖⁻¹ - 1.5 / rP 1 := by rw [e1]; norm_num [slp, a, g0]; field_simp; /-> ⊢ (rP 1 - ‖x‖) * 2 + -‖x‖ = rP 1 * 2 - ‖x‖ * 3 -/ ring
      have e3 : pl rP a 0 ‖x‖^2 ≤ 1/4 := by rw [e1]; /-> ⊢ ((1 - ‖x‖ / rP 1) / 2) ^ 2 ≤ 1 / 4 -/ nlinarith [div_pos xp r0, (div_lt_one r0).2 c]
      simp only [e, two, sub_zero, real_inner_self_eq_norm_sq, norm_smul, un_norm x0, mul_one, one_pow, Real.norm_eq_abs, sq_abs, e2] at s ⊢
      --> s : 0 ≤ 1e-4 * ‖gr u x‖ ^ 2 + 2 * u x * ⟪gr u x, pl rP a 0 ‖x‖ • un x⟫ + pl rP a 0 ‖x‖ ^ 2 / 1e-4 * u x ^ 2
      --> ⊢ … ≤ kP * ‖gr u x‖ ^ 2 + (-1 * ‖x‖⁻¹ + 0 * ‖x‖⁻¹ + -eP) * u x ^ 2 - -((‖x‖⁻¹ - 1.5 / rP 1) * u x ^ 2 + 2 * u x * ⟪gr u x, pl rP a 0 ‖x‖ • un x⟫)
      norm_num at s ⊢
      --> s : 0 ≤ 1 / 10000 * ‖gr u x‖ ^ 2 + … + pl rP a 0 ‖x‖ ^ 2 / (1 / 10000) * u x ^ 2
      --> ⊢ (kP - 1 / 10000) * ‖gr u x‖ ^ 2 + (-eP - (3 / 2 / rP 1 + 2500)) * u x ^ 2 ≤ kP * ‖gr u x‖ ^ 2 + (-‖x‖⁻¹ + -eP) * u x ^ 2 - (-(2 * u x * ⟪gr u x, pl rP a 0 ‖x‖ • un x⟫) + -((‖x‖⁻¹ - 3 / 2 / rP 1) * u x ^ 2))
      linear_combination s + 10000 * u x^2 * e3
    --> c : ¬‖x‖ < rP 1  ⊢ (kP - 1e-4) * ‖gr u x‖ ^ 2 + (-eP - 1 / ‖x‖) * u x ^ 2 ≤ …
    · simp [idx_le.antisymm (le_idx (r := rP) le_rfl (not_lt.1 c)), pl, slp, a, two]; /-> ⊢ (kP - 1e-4) * ‖gr u x‖ ^ 2 + (-eP - ‖x‖⁻¹) * u x ^ 2 ≤ kP * ‖gr u x‖ ^ 2 + (-‖x‖⁻¹ + -eP) * u x ^ 2 -/ linarith [sq_nonneg ‖gr u x‖]
  have := R1 G (fun _ => kP - 0.0001) (fun _ => 0) vP thP epP dP (-eP - 1 / rP nP) hA 1 (fun a _ => chiC a) piTm pig (picc 0) (fun _ => rfl) (fun _ _ => rfl) rfl ((F2% F) 0 one_pos) hu (.inl ((F3% F) 0 one_pos))
    (H := fun x => two kP (-1) 0 (-eP) 0 0 u x - J x) (hu.itwo.sub PJ.i) (fun i hi x x0 l h => ?_) fun x l => ?_
  --> this : 0 ≤ (∫ (x : V), two kP (-1) 0 (-eP) 0 0 u x - J x) + dP * ∑ k ∈ Finset.range 1, (∫ (x : V), gs 3 chiA (fun x => chiC x) ‖x‖ * u x) ^ 2
  · rw [integral_sub hu.itwo PJ.i, Finset.sum_range_one] at this; unfold chi; /-> this : 0 ≤ ((∫ (a : V), two kP (-1) 0 (-eP) 0 0 u a) - ∫ (a : V), J a) + dP * …  ⊢ 0 ≤ (∫ (x : V), two kP (-1) 0 (-eP) 0 0 u x) + dP * (∫ (x : V), gs 3 chiA chiC ‖x‖ * u x) ^ 2 -/ linarith [PJ.p]
  --> i : ℕ;  hi : i < nP;  x : V;  x0 : x ≠ 0;  l : rP i ≤ ‖x‖;  h : ‖x‖ < rP (i + 1)
  --> ⊢ (kP - 1e-4) * ‖gr u x + (0 * u x) • un x‖ ^ 2 + vP i * u x ^ 2 ≤ two kP (-1) 0 (-eP) 0 0 u x - J x
  · refine le_trans ?_ (hJ x x0)
    --> ⊢ … ≤ (kP - 1e-4) * ‖gr u x‖ ^ 2 + (-eP - if ‖x‖ < rP 1 then 1.5 / rP 1 + 2500 else 1 / ‖x‖) * u x ^ 2
    rcases Nat.eq_zero_or_pos i with rfl | i0
    --> hi : 0 < nP;  l : rP 0 ≤ ‖x‖;  h : ‖x‖ < rP (0 + 1)  ⊢ … + vP 0 * u x ^ 2 ≤ …
    · simp [vP, show ‖x‖ < rP 1 from h]
    --> i0 : i > 0
    have := G.mono (i := 1) i0 hi.le
    --> this : rP 1 ≤ rP i
    have p := r0.trans_le this
    --> p : 0 < rP i
    simp only [vP, if_neg i0.ne', if_neg (this.trans l).not_gt, zero_mul, zero_smul, add_zero]; /-> ⊢ (kP - 1e-4) * ‖gr u x‖ ^ 2 + (-eP - 1 / rP i) * u x ^ 2 ≤ (kP - 1e-4) * ‖gr u x‖ ^ 2 + (-eP - 1 / ‖x‖) * u x ^ 2 -/ gcongr
  --> x : V;  l : rP nP ≤ ‖x‖  ⊢ (-eP - 1 / rP nP) * u x ^ 2 ≤ two kP (-1) 0 (-eP) 0 0 u x - J x
  · have := G.mono (i := 1) n0 le_rfl
    --> this : rP 1 ≤ rP nP
    have p := r0.trans_le this
    --> p : 0 < rP nP
    refine le_trans (le_add_of_nonneg_of_le (mul_nonneg (by linarith) (by positivity)) ?_) (hJ x (norm_pos_iff.1 (p.trans_le l)))
    --> ⊢ (-eP - 1 / rP nP) * u x ^ 2 ≤ (-eP - if ‖x‖ < rP 1 then 1.5 / rP 1 + 2500 else 1 / ‖x‖) * u x ^ 2
    rw [if_neg (this.trans l).not_gt]; /-> ⊢ (-eP - 1 / rP nP) * u x ^ 2 ≤ (-eP - 1 / ‖x‖) * u x ^ 2 -/ gcongr
lemma rd_g {a : ℝ} (h : 0 < a) : RD fun x : V => Real.exp (-a * ‖x‖^2) := .gauss (by fun_prop) h fun _ => le_rfl
lemma rd_gs {n A} (h : ∀ a < n, 0 < A a) (C) : RD fun x : V => gs n A C ‖x‖ := RD.sum _ fun a k => (rd_g (h a (by simpa using k))).cm _
lemma g_mom {a : ℝ} (h : 0 < a) (z : V) : ∫ x : V, ⟪z, x⟫ * (⟪z, x⟫ * Real.exp (-a * ‖x‖^2)) = ‖z‖^2 * gint a / (2*a) := by
  have D (x : V) := ((hasStrictFDerivAt_norm_sq x).hasFDerivAt.const_mul (-a)).exp
  --> D : ∀ (x : V), HasFDerivAt (fun x => Real.exp (-a * ‖x‖ ^ 2)) (Real.exp (-a * ‖x‖ ^ 2) • -a • 2 • (innerSL ℝ) x) x
  have e (x : V) : fderiv ℝ (fun x : V => Real.exp (-a * ‖x‖^2)) x z = -2*a * (⟪z, x⟫ * Real.exp (-a * ‖x‖^2)) := by rw [(D x).fderiv]; simp [real_inner_comm]; /-> ⊢ Real.exp (-(a * ‖x‖ ^ 2)) * (a * (2 * ⟪z, x⟫)) = 2 * a * (⟪z, x⟫ * Real.exp (-(a * ‖x‖ ^ 2))) -/ ring
  have := integral_mul_fderiv_eq_neg_fderiv_mul_of_integrable (μ := volume) (f := innerSL ℝ z) (g := fun x : V => Real.exp (-a * ‖x‖^2)) (v := z)
  simp only [e, ContinuousLinearMap.fderiv] at this
  have := this ((rd_g h).cm _).i ((((rd_g h).lin (innerSL ℝ z)).cm _).lin _).i ((rd_g h).lin _).i (fun _ _ => by fun_prop) fun x _ => (D x).differentiableAt
  --> this : ∫ (x : V), ((innerSL ℝ) z) x * (-2 * a * (⟪z, x⟫ * Real.exp (-a * ‖x‖ ^ 2))) = -∫ (x : V), ((innerSL ℝ) z) z * Real.exp (-a * ‖x‖ ^ 2)
  simp only [innerSL_apply_apply, mul_left_comm _ (-2*a), integral_const_mul, g_int h, real_inner_self_eq_norm_sq] at this
  --> this : -2 * a * ∫ (a_1 : V), ⟪z, a_1⟫ * (⟪z, a_1⟫ * Real.exp (-a * ‖a_1‖ ^ 2)) = -(‖z‖ ^ 2 * gint a)
  rw [eq_div_iff (by positivity)]; /-> ⊢ (∫ (x : V), ⟪z, x⟫ * (⟪z, x⟫ * Real.exp (-a * ‖x‖ ^ 2))) * (2 * a) = ‖z‖ ^ 2 * gint a -/ linarith
lemma gs_n {n A} (h : ∀ a < n, 0 < A a) (C) : ∫ x : V, gs n A C ‖x‖^2 = ∑ a ∈ .range n, ∑ b ∈ .range n, C a * C b * gint (A a + A b) := by
  simpa [gtail, erf] using (gs_t2 h C).2 0 le_rfl
lemma bessel (F : Facts) {u} (hu : TF u) : ‖∫ x, chi x • gr u x‖^2 ≤ chiK * ((∫ x, u x^2) - (∫ x, chi x * u x)^2) := by
  have hA := (F1% F).2.2
  --> hA : ∀ a < 3, 0 < chiA a
  have K0 := (F9% F).2.2.2.2
  --> K0 : 0 < chiK
  have := hu.lb; have := LB.cont hu.gc
  --> this✝ : LB u;  this : LB (gr u)
  set z := ∫ x, chi x • gr u x with ez
  --> ⊢ ‖z‖ ^ 2 ≤ chiK * ((∫ (x : V), u x ^ 2) - (∫ (x : V), chi x * u x) ^ 2)
  set a := ∫ x, chi x * u x with ea
  --> ⊢ ‖z‖ ^ 2 ≤ chiK * ((∫ (x : V), u x ^ 2) - a ^ 2)
  let d (x : V) := ⟪z, x⟫ * gs 3 chiA (fun a => -2 * chiA a * chiC a) ‖x‖
  have rc : RD chi := rd_gs hA _
  have rD : RD d := (rd_gs hA _).lin (innerSL ℝ z)
  have ru : RD u := by rd hu
  have rg : RD fun x => ⟪gr u x, z⟫ := by rd hu
  have D (x : V) : HasFDerivAt chi _ x := HasFDerivAt.fun_sum (u := .range 3) fun a _ => ((hasStrictFDerivAt_norm_sq x).hasFDerivAt.const_mul (-chiA a)).exp.const_mul (chiC a)
  --> D : ∀ (x : V), HasFDerivAt chi (∑ i ∈ Finset.range 3, chiC i • Real.exp (-chiA i * ‖x‖ ^ 2) • -chiA i • 2 • (innerSL ℝ) x) x
  have e (x : V) : fderiv ℝ chi x z = d x := by rw [(D x).fderiv]; simp [d, gs, Finset.sum_range_succ, real_inner_comm]; /-> ⊢ -(chiC 2 * (Real.exp (-(chiA 2 * ‖x‖ ^ 2)) * (chiA 2 * (2 * ⟪x, z⟫)))) + (-(chiC 1 * (Real.exp (-(chiA 1 * ‖x‖ ^ 2)) * (chiA 1 * (2 * ⟪x, z⟫)))) + -(chiC 0 * (Real.exp (-(chiA 0 * ‖x‖ ^ 2)) * (chiA 0 * (2 * ⟪x, z⟫))))) = ⟪x, z⟫ * (-(2 * chiA 2 * chiC 2 * Real.exp (-(chiA 2 * ‖x‖ ^ 2))) + (-(2 * chiA 1 * chiC 1 * Real.exp (-(chiA 1 * ‖x‖ ^ 2))) + -(2 * chiA 0 * chiC 0 * Real.exp (-(chiA 0 * ‖x‖ ^ 2))))) -/ ring
  have h1 := integral_mul_fderiv_eq_neg_fderiv_mul_of_integrable (μ := volume) (f := chi) (g := u) (v := z)
  --> h1 : Integrable (fun x => (fderiv ℝ chi x) z * u x) volume → Integrable (fun x => chi x * (fderiv ℝ u x) z) volume → Integrable (fun x => chi x * u x) volume → (∀ x ∈ tsupport u, DifferentiableAt ℝ chi x) → (∀ x ∈ tsupport chi, DifferentiableAt ℝ u x) → ∫ (x : V), chi x * (fderiv ℝ u x) z = -∫ (x : V), (fderiv ℝ chi x) z * u x
  simp only [e, ← gr_inner u] at h1
  --> h1 : Integrable (fun x => d x * u x) volume → Integrable (fun x => chi x * ⟪gr u x, z⟫) volume → … → … → … → ∫ (x : V), chi x * ⟪gr u x, z⟫ = -∫ (x : V), d x * u x
  replace h1 := h1 (rD.mul ru).i (rc.mul rg).i (rc.mul ru).i (fun x _ => (D x).differentiableAt) fun x _ => (hu.hd x).differentiableAt
  --> h1 : ∫ (x : V), chi x * ⟪gr u x, z⟫ = -∫ (x : V), d x * u x
  have h0 : ∫ x, chi x * ⟪gr u x, z⟫ = ‖z‖^2 := by
    have := integral_inner (𝕜 := ℝ) (μ := volume) (LB.int (.cont (chi_c.fun_smul hu.gc)) hu.s fun x hx => by simp [gr, fderiv_of_notMem_tsupport ℝ hx]) z
    --> this : ∫ (x : V), ⟪z, chi x • gr u x⟫ = ⟪z, ∫ (x : V), chi x • gr u x⟫
    simpa [← ez, real_inner_smul_right, real_inner_comm z] using this
  have h2 : ∫ x, chi x * d x = 0 := by
    have := integral_neg_eq_self (fun x => chi x * d x) volume
    --> this : ∫ (x : V), chi (-x) * d (-x) = ∫ (x : V), chi x * d x
    rw [show (fun x => chi (-x) * d (-x)) = fun x => -(chi x * d x) by simp [chi, d], integral_neg] at this; /-> this : -∫ (a : V), chi a * d a = ∫ (x : V), chi x * d x -/ linarith
  have h3 : ∫ x, chi x * chi x ≤ 1 := by simp only [← sq, chi]; rw [gs_n hA]; /-> ⊢ ∑ a ∈ Finset.range 3, ∑ b ∈ Finset.range 3, chiC a * chiC b * gint (chiA a + chiA b) ≤ 1 -/ exact (F10% F).1
  have h4 : ∫ x, d x * d x = ‖z‖^2 * chiK := by
    have p (a) (k : a ∈ Finset.range 3) (b) (l : b ∈ Finset.range 3) := add_pos (hA a (Finset.mem_range.1 k)) (hA b (Finset.mem_range.1 l))
    --> p : ∀ a ∈ Finset.range 3, ∀ b ∈ Finset.range 3, 0 < chiA a + chiA b
    have I (a k b l) := ((((rd_g (p a k b l)).lin (innerSL ℝ z)).lin (innerSL ℝ z)).cm (4 * chiA a * chiC a * chiA b * chiC b)).i (μ := volume)
    --> I : ∀ a ∈ Finset.range 3, ∀ b ∈ Finset.range 3, Integrable (fun x => 4 * chiA a * chiC a * chiA b * chiC b * (((innerSL ℝ) z) x * (((innerSL ℝ) z) x * Real.exp (-(chiA a + chiA b) * ‖x‖ ^ 2)))) volume
    simp only [innerSL_apply_apply] at I
    --> I : ∀ a ∈ Finset.range 3, ∀ b ∈ Finset.range 3, Integrable (fun x => … * (⟪z, x⟫ * (⟪z, x⟫ * …))) volume
    have (x : V) : d x * d x = ∑ a ∈ .range 3, ∑ b ∈ .range 3, 4 * chiA a * chiC a * chiA b * chiC b * (⟪z, x⟫ * (⟪z, x⟫ * Real.exp (-(chiA a + chiA b) * ‖x‖^2))) := by
      rw [← sq]; simp only [d, mul_pow, gs_sq, Finset.mul_sum]; congr! 2; /-> x✝¹ : ℕ;  a✝¹ : x✝¹ ∈ Finset.range 3;  x✝ : ℕ;  a✝ : x✝ ∈ Finset.range 3  ⊢ ⟪z, x⟫ ^ 2 * (-2 * chiA x✝¹ * chiC x✝¹ * (-2 * chiA x✝ * chiC x✝) * Real.exp (-(chiA x✝¹ + chiA x✝) * ‖x‖ ^ 2)) = 4 * chiA x✝¹ * chiC x✝¹ * chiA x✝ * chiC x✝ * (⟪z, x⟫ * (⟪z, x⟫ * Real.exp (-(chiA x✝¹ + chiA x✝) * ‖x‖ ^ 2))) -/ ring
    simp only [this, chiK, Finset.mul_sum]
    --> ⊢ ∫ (x : V), ∑ a ∈ Finset.range 3, ∑ b ∈ Finset.range 3, 4 * chiA a * chiC a * chiA b * chiC b * (⟪z, x⟫ * (⟪z, x⟫ * Real.exp (-(chiA a + chiA b) * ‖x‖ ^ 2))) = ∑ x ∈ Finset.range 3, ∑ i ∈ Finset.range 3, ‖z‖ ^ 2 * (chiC x * chiC i * (2 * chiA x * chiA i / (chiA x + chiA i) * gint (chiA x + chiA i)))
    rw [integral_finset_sum _ fun a k => integrable_finset_sum _ (I a k)]
    --> ⊢ ∑ i ∈ Finset.range 3, ∫ (a : V), ∑ i_1 ∈ Finset.range 3, 4 * chiA i * chiC i * chiA i_1 * chiC i_1 * (⟪z, a⟫ * (⟪z, a⟫ * Real.exp (-(chiA i + chiA i_1) * ‖a‖ ^ 2))) ∂volume = …
    refine Finset.sum_congr rfl fun a k => (integral_finset_sum _ (I a k)).trans (Finset.sum_congr rfl fun b l => ?_)
    --> ea : a✝ = ∫ (x : V), chi x * u x;  a : ℕ;  k : a ∈ Finset.range 3;  b : ℕ;  l : b ∈ Finset.range 3
    --> ⊢ ∫ (a_1 : V), 4 * chiA a * chiC a * chiA b * chiC b * (⟪z, a_1⟫ * (⟪z, a_1⟫ * Real.exp (-(chiA a + chiA b) * ‖a_1‖ ^ 2))) ∂volume = ‖z‖ ^ 2 * (chiC a * chiC b * (2 * chiA a * chiA b / (chiA a + chiA b) * gint (chiA a + chiA b)))
    have := p a k b l
    --> this : 0 < chiA a + chiA b
    rw [integral_const_mul, g_mom this]; field_simp; /-> ⊢ … * ‖z‖ ^ 2 * gint (chiA a + chiA b) = chiA a * chiC a * chiA b * chiC b * ‖z‖ ^ 2 * gint (chiA a + chiA b) * 2 ^ 2 -/ ring
  have : 0 ≤ ∫ x, chiK^2 * (u x * u x) + chiK^2*a^2 * (chi x * chi x) + d x * d x + (-2*a*chiK^2) * (chi x * u x) + 2*chiK * (d x * u x) + (-2*a*chiK) * (chi x * d x) :=
    integral_nonneg fun x => by simp only [Pi.zero_apply]; /-> x : V  ⊢ 0 ≤ chiK ^ 2 * (u x * u x) + chiK ^ 2 * a ^ 2 * (chi x * chi x) + d x * d x + -2 * a * chiK ^ 2 * (chi x * u x) + 2 * chiK * (d x * u x) + -2 * a * chiK * (chi x * d x) -/ linear_combination sq_nonneg (chiK * (u x - a * chi x) + d x)
  clear_value d
  have i1 := ((ru.mul ru).cm (chiK^2)).i (μ := volume)
  --> i1 : Integrable (fun x => chiK ^ 2 * (u x * u x)) volume
  have i2 := ((rc.mul rc).cm (chiK^2*a^2)).i (μ := volume)
  --> i2 : Integrable (fun x => chiK ^ 2 * a ^ 2 * (chi x * chi x)) volume
  have i3 := (rD.mul rD).i (μ := volume)
  --> i3 : Integrable (fun x => d x * d x) volume
  have i4 := ((rc.mul ru).cm (-2*a*chiK^2)).i (μ := volume)
  --> i4 : Integrable (fun x => -2 * a * chiK ^ 2 * (chi x * u x)) volume
  have i5 := ((rD.mul ru).cm (2*chiK)).i (μ := volume)
  --> i5 : Integrable (fun x => 2 * chiK * (d x * u x)) volume
  have i6 := ((rc.mul rD).cm (-2*a*chiK)).i (μ := volume)
  --> i6 : Integrable (fun x => -2 * a * chiK * (chi x * d x)) volume
  have j2 := i1.fun_add i2; have j3 := j2.fun_add i3; have j4 := j3.fun_add i4
  --> j2 : Integrable (fun i => chiK ^ 2 * (u i * u i) + chiK ^ 2 * a ^ 2 * (chi i * chi i)) volume
  --> j3 : Integrable (fun i => chiK ^ 2 * (u i * u i) + chiK ^ 2 * a ^ 2 * (chi i * chi i) + d i * d i) volume
  --> j4 : Integrable (fun i => chiK ^ 2 * (u i * u i) + chiK ^ 2 * a ^ 2 * (chi i * chi i) + d i * d i + -2 * a * chiK ^ 2 * (chi i * u i)) volume
  rw [integral_add (j4.fun_add i5) i6, integral_add j4 i5, integral_add j3 i4, integral_add j2 i3, integral_add i1 i2] at this
  --> this : 0 ≤ ∫ (a : V), chiK ^ 2 * (u a * u a) ∂volume + ∫ (a_1 : V), chiK ^ 2 * a ^ 2 * (chi a_1 * chi a_1) ∂volume + ∫ (a : V), d a * d a ∂volume + ∫ (a_1 : V), -2 * a * chiK ^ 2 * (chi a_1 * u a_1) ∂volume + ∫ (a : V), 2 * chiK * (d a * u a) ∂volume + ∫ (a_1 : V), -2 * a * chiK * (chi a_1 * d a_1) ∂volume
  simp only [integral_const_mul] at this
  --> this : 0 ≤ chiK ^ 2 * ∫ (a : V), u a * u a ∂volume + chiK ^ 2 * a ^ 2 * ∫ (a : V), chi a * chi a ∂volume + ∫ (a : V), d a * d a ∂volume + -2 * a * chiK ^ 2 * ∫ (a : V), chi a * u a ∂volume + 2 * chiK * ∫ (a : V), d a * u a ∂volume + -2 * a * chiK * ∫ (a : V), chi a * d a ∂volume
  rw [h2, h4, ← ea] at this
  --> this : 0 ≤ … + ‖z‖ ^ 2 * chiK + -2 * a * chiK ^ 2 * a + … + -2 * a * chiK * 0
  simp only [← sq] at this h3
  --> this : 0 ≤ chiK ^ 2 * ∫ (a : V), u a ^ 2 ∂volume + chiK ^ 2 * a ^ 2 * ∫ (a : V), chi a ^ 2 ∂volume + ‖z‖ ^ 2 * chiK + -2 * a * chiK ^ 2 * a + … + -2 * a * chiK * 0
  --> h3 : ∫ (x : V), chi x ^ 2 ≤ 1
  refine le_of_mul_le_mul_left ?_ K0
  --> ⊢ chiK * ‖z‖ ^ 2 ≤ chiK * (chiK * ((∫ (x : V), u x ^ 2) - a ^ 2))
  linear_combination this + chiK^2*a^2 * h3 + 2*chiK * (h1 - h0)

end Sol
end
set_option maxHeartbeats 1000000
noncomputable section
namespace Sol
open MeasureTheory Set Filter Topology Numerics
open scoped RealInnerProductSpace
abbrev Y := (V × V) × V
instance : (volume : Measure (V × V)).IsAddHaarMeasure := Measure.prod.instIsAddHaarMeasure _ _
instance : (volume : Measure Y).IsAddHaarMeasure := Measure.prod.instIsAddHaarMeasure _ _
def ix (x : V) : ℕ := idx rG nG ‖x‖
lemma ix_lt (x) : ix x < nG + 1 := Nat.lt_succ_of_le idx_le
lemma gG (F : Facts) : Grid rG nG := ⟨(F4% F).1, fun i h => (F9% F).1 i (by omega)⟩
lemma gG' (F : Facts) : Grid rG (nG+1) := ⟨(F4% F).1, (F9% F).1⟩
lemma ix_lo (F : Facts) (x) : rG (ix x) ≤ ‖x‖ := (gG F).lo (norm_nonneg _)
lemma ix_hi {x} (h : ix x < nG) : ‖x‖ < rG (ix x + 1) := idx_hi h
lemma plc (F : Facts) (x : V) : ∃ θ : ℝ, 0 ≤ θ ∧ 0 ≤ 1-θ ∧ (‖x‖ = (1-θ) * rG (ix x) + θ * rG (ix x+1) ∨ ix x = nG ∧ θ = 0) ∧ ∀ a : ℕ → ℝ, a (nG+1) = a nG → pl rG a (ix x) ‖x‖ = (1-θ) * a (ix x) + θ * a (ix x+1) := by
  rcases Nat.lt_succ_iff_lt_or_eq.1 (ix_lt x) with h | h
  --> h : ix x < nG
  · obtain ⟨θ, a, b, c, d⟩ := pl_conv (ix_lo F x) (ix_hi h)
    --> θ : ℝ;  a : 0 ≤ θ;  b : 0 ≤ 1 - θ;  c : ‖x‖ = (1 - θ) * rG (ix x) + θ * rG (ix x + 1)
    --> d : ∀ (a : ℕ → ℝ), pl rG a (ix x) ‖x‖ = (1 - θ) * a (ix x) + θ * a (ix x + 1)
    exact ⟨θ, a, b, .inl c, fun a _ => d a⟩
  --> h : ix x = nG
  · exact ⟨0, le_rfl, by simp, .inr ⟨h, rfl⟩, fun a e => by simp [pl, slp, h, e]⟩
def st (f : ℕ → ℕ → ℝ) (x y : V) : ℝ := f (ix x) (ix y)
def wF (x y : V) : ℝ := pl rG (wFar (ix x)) (ix y) ‖y‖
def wS (i j : ℕ) : ℝ := slp rG (wFar i) j
section
variable {E : Type*} [NormedAddCommGroup E] [MeasurableSpace E] {a b : E → V}
lemma LB.ix2 {F : Type*} [NormedAddCommGroup F] [MeasurableSpace F] (ha : LB a) (hb : LB b) (f : ℕ → ℕ → E → F) (h : ∀ i ≤ nG, ∀ j ≤ nG, LB (f i j)) : LB fun x => f (ix (a x)) (ix (b x)) x :=
  LB.idx rG nG (fun i x => f i (ix (b x)) x) (fun i k => LB.idx rG nG _ (h i k) hb.m.norm) ha.m.norm
@[fun_prop] lemma LB.st (f) (ha : LB a) (hb : LB b) : LB fun x => st f (a x) (b x) := ha.ix2 hb (fun i j _ => f i j) fun _ _ _ _ => .const _
@[fun_prop] lemma LB.wF (ha : LB a) (hb : LB b) : LB fun x => wF (a x) (b x) := ha.ix2 hb (fun i j x => pl rG (wFar i) j ‖b x‖) fun _ _ _ _ => by unfold pl; /-> ⊢ LB fun x => wFar x✝³ x✝¹ + slp rG (wFar x✝³) x✝¹ * (‖b x‖ - rG x✝¹) -/ fun_prop
variable [NormedSpace ℝ E] [FiniteDimensional ℝ E] [BorelSpace E] {ψ : E × V → ℝ} {w : V → ℝ}
def pr (w : V → ℝ) (ψ : E × V → ℝ) (R : E) : ℝ := ∫ s, w s * ψ (R, s)
def up (D : V →L[ℝ] E) : V →L[ℝ] E × V := (ContinuousLinearMap.inl ℝ E V).comp D
abbrev dS : V →L[ℝ] E × V := ContinuousLinearMap.inr ℝ E V
lemma TF.fi {F : Type*} [NormedAddCommGroup F] [MeasurableSpace F] [ProperSpace F] [BorelSpace F] (h : TF ψ) (R : E) {f : V → F} (l : LB f) (z : ∀ s, ψ (R, s) = 0 → fderiv ℝ ψ (R, s) = 0 → f s = 0) : Integrable f :=
  l.int (h.s.isCompact.image continuous_snd) fun s hs => have c : (R, s) ∉ tsupport ψ := fun k => hs ⟨_, k, rfl⟩; z s (image_eq_zero_of_notMem_tsupport c) (fderiv_of_notMem_tsupport ℝ c)
macro "fi " h:term:max R:term:max : tactic => `(tactic| exact TF.fi $h $R (by fun_prop) (fun x h1 h2 => by simp [h1, GD0 h2]))
lemma TF.sl (h : TF ψ) (R : E) : TF (fun s => ψ (R, s)) ∧ ∀ s, gr (fun s => ψ (R, s)) s = GD ψ dS (R, s) := h.fib (.snd ℝ E V) dS (fun _ => rfl) (fun s => (R, s)) (by simp)
lemma TF.proj (h : TF ψ) (i : Integrable w) (l : LB w) : TF (pr w ψ) ∧ ∀ D R B n, GD (pr w ψ) D R + (B * pr w ψ R) • n = ∫ s, w s • (GD ψ (up D) (R, s) + (B * ψ (R, s)) • n) := by
  obtain ⟨a, b⟩ := param h i (fun _ => .inl ℝ E V) continuous_const (fun _ => le_rfl) (fun R s => (R, s)) (by fun_prop) fun _ _ => hasFDerivAt_prodMk_left _ _
  --> a : ContDiff ℝ 1 fun x => ∫ (o : V), w o * ψ (x, o)
  --> b : ∀ (x v : E), (fderiv ℝ (fun x => ∫ (o : V), w o * ψ (x, o)) x) v = ∫ (o : V), w o * (fderiv ℝ ψ (x, o)) ((ContinuousLinearMap.inl ℝ E V) v)
  refine ⟨⟨a, .intro (h.s.isCompact.image continuous_fst) fun R k => ?_⟩, fun D R B n => ext_inner_left ℝ fun z => ?_⟩
  --> R : E;  k : R ∉ Prod.fst '' tsupport ψ  ⊢ pr w ψ R = 0
  · have (s : V) : ψ (R, s) = 0 := image_eq_zero_of_notMem_tsupport fun c => k ⟨_, c, rfl⟩
    simp [pr, this]
  --> D : V →L[ℝ] E;  R : E;  B : ℝ;  n z : V
  --> ⊢ ⟪z, GD (pr w ψ) D R + (B * pr w ψ R) • n⟫ = ⟪z, ∫ (s : V), w s • (GD ψ (up D) (R, s) + (B * ψ (R, s)) • n)⟫
  have := h.lb; have := h.Gl (up D)
  --> this✝ : LB ψ;  this : LB (GD ψ (up D))
  have e : ⟪z, GD (pr w ψ) D R⟫ = ∫ s, w s * ⟪z, GD ψ (up D) (R, s)⟫ := by simp only [real_inner_comm _ z, GD_inner]; /-> ⊢ (fderiv ℝ (pr w ψ) R) (D z) = ∫ (s : V), w s * (fderiv ℝ ψ (R, s)) ((up D) z) -/ exact b _ _
  rw [← integral_inner (by fi h R), inner_add_right, e, real_inner_smul_right, pr, ← integral_const_mul, ← integral_mul_const, ← integral_add (by fi h R) (by fi h R)]
  --> ⊢ ∫ (a : V), w a * ⟪z, GD ψ (up D) (R, a)⟫ + B * (w a * ψ (R, a)) * ⟪z, n⟫ = ∫ (x : V), ⟪z, w x • (GD ψ (up D) (R, x) + (B * ψ (R, x)) • n)⟫
  congr! 2; simp only [inner_add_right, real_inner_smul_right]; /-> ⊢ w x✝ * ⟪z, GD ψ (up D) (R, x✝)⟫ + B * (w x✝ * ψ (R, x✝)) * ⟪z, n⟫ = w x✝ * (⟪z, GD ψ (up D) (R, x✝)⟫ + B * ψ (R, x✝) * ⟪z, n⟫) -/ ring
end
lemma vcs {w t : V → ℝ} {P : V → V} {T : ℝ} (t0 : ∀ x, 0 < t x) (T0 : 0 ≤ T) (i3 : Integrable fun x => w x^2 / t x) (h : T * ∫ x, w x^2 / t x ≤ 1)
    (i1 : Integrable fun x => w x • P x) (i2 : Integrable fun x => t x * ‖P x‖^2) : T * ‖∫ x, w x • P x‖^2 ≤ ∫ x, t x * ‖P x‖^2 := by
  have e := integral_inner (𝕜 := ℝ) i1 (∫ x, w x • P x)
  --> e : ∫ (x : V), ⟪∫ (x : V), w x • P x, w x • P x⟫ = ⟪∫ (x : V), w x • P x, ∫ (x : V), w x • P x⟫
  generalize ∫ x, w x • P x = z at *
  --> z : V;  e : ∫ (x : V), ⟪z, w x • P x⟫ = ⟪z, z⟫  ⊢ T * ‖z‖ ^ 2 ≤ ∫ (x : V), t x * ‖P x‖ ^ 2
  have := integral_mono ((i1.const_inner z).const_mul (2*T)) (i2.fun_add (i3.const_mul (T^2*‖z‖^2))) fun x => by
    --> x : V  ⊢ 2 * T * ⟪z, w x • P x⟫ ≤ t x * ‖P x‖ ^ 2 + T ^ 2 * ‖z‖ ^ 2 * (w x ^ 2 / t x)
    have := sq_compl (t0 x) (P x) z (-T * w x)
    --> this : 0 ≤ t x * ‖P x‖ ^ 2 + 2 * (-T * w x) * ⟪P x, z⟫ + ‖z‖ ^ 2 / t x * (-T * w x) ^ 2
    rw [real_inner_comm] at this
    --> this : 0 ≤ t x * ‖P x‖ ^ 2 + 2 * (-T * w x) * ⟪z, P x⟫ + ‖z‖ ^ 2 / t x * (-T * w x) ^ 2
    simp only [real_inner_smul_right]; /-> ⊢ 2 * T * (w x * ⟪z, P x⟫) ≤ t x * ‖P x‖ ^ 2 + T ^ 2 * ‖z‖ ^ 2 * (w x ^ 2 / t x) -/ linear_combination this
  --> this : ∫ (x : V), 2 * T * ⟪z, w x • P x⟫ ≤ ∫ (x : V), t x * ‖P x‖ ^ 2 + T ^ 2 * ‖z‖ ^ 2 * (w x ^ 2 / t x)
  rw [integral_add i2 (i3.const_mul _), integral_const_mul, integral_const_mul, e, real_inner_self_eq_norm_sq] at this
  --> this : 2 * T * ‖z‖ ^ 2 ≤ (∫ (a : V), t a * ‖P a‖ ^ 2) + T ^ 2 * ‖z‖ ^ 2 * ∫ (a : V), w a ^ 2 / t a
  linear_combination this + T * ‖z‖^2 * h
def gI (x : V) : ℝ := gs 2 inA inC ‖x‖
def gO (k : ℕ) (x : V) : ℝ := gs 27 outA (outC · k) ‖x‖
def dC (i j : ℕ) := drC j
def Hm (a : V × V → ℝ) (R : V × V) : ℝ := st tau R.2 R.1 * ‖GD a dS R + (st drB R.2 R.1 * a R) • un R.2‖^2 + -st gain R.2 R.1 * a R^2 + st tIJ R.2 R.1 * ‖GD a (up (.id ℝ V)) R + (st dC R.2 R.1 * a R) • un R.1‖^2 + 0.0003 * a R^2
lemma Hm_i {a} (h : TF a) : Integrable (Hm a) := by
  have := h.lb; have := h.Gl dS; have := h.Gl (up (.id ℝ V))
  --> this✝¹ : LB a;  this✝ : LB (GD a dS);  this : LB (GD a (up (ContinuousLinearMap.id ℝ V)))
  unfold Hm; /-> ⊢ Integrable (fun R => st tau R.2 R.1 * ‖GD a dS R + (st drB R.2 R.1 * a R) • un R.2‖ ^ 2 + -st gain R.2 R.1 * a R ^ 2 + st tIJ R.2 R.1 * ‖GD a (up (ContinuousLinearMap.id ℝ V)) R + (st dC R.2 R.1 * a R) • un R.1‖ ^ 2 + 3e-4 * a R ^ 2) volume -/ exact RD.i (by rd h)
lemma cs1 {w u : V → ℝ} (h : RD w) (n : ∫ x, w x^2 ≤ 1) (hu : TF u) : (∫ x, w x * u x)^2 ≤ ∫ x, u x^2 := by
  have := hu.lb
  --> this : LB u
  exact (cs_int (a := fun x => w x^2) (by simpa [sq] using (h.mul h).i) (h.mul (by rd hu)).i hu.i2 fun t => .of_forall fun x => by linear_combination sq_nonneg (t * w x + u x)).trans (mul_le_of_le_one_left (by positivity) n)
lemma Hm_pos (F : Facts) {a} (h : TF a) (inv : ∀ g x y, a (ro g x, ro g y) = a (x, y)) : 0 ≤ (∫ R, Hm a R) + ∑ k ∈ .range 23, (∫ x, gO k x * pr gI a x)^2 := by
  obtain ⟨z0, z1, hA⟩ := F4% F
  --> z0 : rG 0 = 0;  z1 : ∀ i < nZ, rG i < rG (i + 1);  hA : ∀ a < 2, 0 < inA a
  obtain ⟨s0, s1, hO⟩ := F7% F
  --> s0 : rS 0 = 0;  s1 : ∀ i < nS, rS i < rS (i + 1);  hO : ∀ a < 27, 0 < outA a
  obtain ⟨p1, p2, p3, p4⟩ := F11% F
  --> p1 : ∀ i < nS, paS i < nG ∧ rG (paS i) ≤ rS i ∧ rS (i + 1) ≤ rG (paS i + 1);  p2 : jS ≤ nG
  --> p3 : rG jS ≤ rS nS;  p4 : nJ ≤ jS
  have nz := (F9% F).2.1
  --> nz : nZ ≤ nG
  have G := gG F
  --> G : Grid rG nG
  have rI : RD gI := rd_gs hA _
  have lI : LB gI := .cont (by unfold gI; /-> ⊢ Continuous fun x => gs 2 inA inC ‖x‖ -/ fun_prop)
  obtain ⟨tf, df⟩ := h.proj rI.i lI
  --> tf : TF (pr gI a)
  --> df : ∀ (D : V →L[ℝ] V) (R : V) (B : ℝ) (n : V), GD (pr gI a) D R + (B * pr gI a R) • n = ∫ (s : V), gI s • (GD a (up D) (R, s) + (B * a (R, s)) • n)
  have := h.lb; have := h.Gl dS; have := h.Gl (up (.id ℝ V))
  --> this✝¹ : LB a;  this✝ : LB (GD a dS);  this : LB (GD a (up (ContinuousLinearMap.id ℝ V)))
  have key (y : V) : tJ (ix y) * ‖gr (pr gI a) y + (drC (ix y) * pr gI a y) • un y‖^2 + (0.0003 - cJ (ix y)) * pr gI a y^2 ≤ ∫ x, Hm a (y, x) := by
    obtain ⟨tu, du⟩ := h.sl y
    --> tu : TF fun s => a (y, s);  du : ∀ (s : V), gr (fun s => a (y, s)) s = GD a dS (y, s)
    have f13 (x) := (F13% F) _ (ix_lt x) _ (ix_lt y)
    --> f13 : ∀ (x : V), 0 ≤ tau (ix x) (ix y) ∧ 0 < tIJ (ix x) (ix y) ∧ (ix y < nJ ∨ gain (ix x) (ix y) = 0 ∧ cJ (ix y) = 0) ∧ (nJ ≤ ix y ∨ ix x < nZ ∨ gain (ix x) (ix y) ≤ -29e-5)
    obtain ⟨t0, t1, -⟩ := (F12% F).1 _ (ix_lt y)
    --> t0 : 0 ≤ tJ (ix y)
    --> t1 : tJ (ix y) * (∑ i ∈ Finset.range nG, (inTail i - inTail (i + 1)) / tIJ i (ix y) + inTail nG / tIJ nG (ix y)) ≤ 1
    have I : Integrable fun x => st tau x y * ‖GD a dS (y, x) + (st drB x y * a (y, x)) • un x‖^2 + -st gain x y * a (y, x)^2 := by fi h y
    simp only [Hm]
    --> ⊢ … ≤ ∫ (x : V), st tau x y * ‖GD a dS (y, x) + (st drB x y * a (y, x)) • un x‖ ^ 2 + -st gain x y * a (y, x) ^ 2 + st tIJ x y * ‖GD a (up (ContinuousLinearMap.id ℝ V)) (y, x) + (st dC x y * a (y, x)) • un y‖ ^ 2 + 3e-4 * a (y, x) ^ 2
    rw [integral_add (by fi h y) (by fi h y), integral_add I (by fi h y), integral_const_mul]
    --> ⊢ … ≤ ((∫ (a_1 : V), st tau a_1 y * ‖GD a dS (y, a_1) + (st drB a_1 y * a (y, a_1)) • un a_1‖ ^ 2 + -st gain a_1 y * a (y, a_1) ^ 2) + ∫ (a_1 : V), st tIJ a_1 y * ‖GD a (up (ContinuousLinearMap.id ℝ V)) (y, a_1) + (st dC a_1 y * a (y, a_1)) • un y‖ ^ 2) + 3e-4 * ∫ (a_1 : V), a (y, a_1) ^ 2
    have h1 : pr gI a y^2 ≤ _ := cs1 rI ((gs_n hA _).trans_le (F10% F).2) tu
    --> h1 : pr gI a y ^ 2 ≤ ∫ (x : V), a (y, x) ^ 2
    have T : HT (fun x => gI x^2) _ := gs_t2 hA inC
    --> T : HT (fun x => gI x ^ 2) fun r => ∑ a ∈ Finset.range 2, ∑ b ∈ Finset.range 2, inC a * inC b * gtail (inA a + inA b) r
    have I3 : Integrable fun x => gI x^2 / st tIJ x y := T.1.mul_bdd (c := ∑ i ∈ .range (nG+1), ‖(tIJ i (ix y))⁻¹‖) (LB.st tIJ .id' (.const y)).m.inv.aestronglyMeasurable
      (.of_forall fun x => Finset.single_le_sum (f := fun i => ‖(tIJ i (ix y))⁻¹‖) (by simp) (Finset.mem_range.2 (ix_lt x)))
    have h2 := vcs (P := fun x => GD a (up (.id ℝ V)) (y, x) + (drC (ix y) * a (y, x)) • un y) (t := fun x => st tIJ x y) (fun x => (f13 x).2.1) t0 I3 (by
      --> ⊢ tJ (ix y) * ∫ (x : V), gI x ^ 2 / st tIJ x y ≤ 1
      convert t1 using 2
      --> ⊢ ∫ (x : V), gI x ^ 2 / st tIJ x y = ∑ i ∈ Finset.range nG, (inTail i - inTail (i + 1)) / tIJ i (ix y) + inTail nG / tIJ nG (ix y)
      have := Finset.sum_range_sub' (fun i => ∫ x in tl (rG i), gI x^2 / st tIJ x y) nG
      --> this : ∑ i ∈ Finset.range nG, ((∫ (x : V) in tl (rG i), gI x ^ 2 / st tIJ x y) - ∫ (x : V) in tl (rG (i + 1)), gI x ^ 2 / st tIJ x y) = (∫ (x : V) in tl (rG 0), gI x ^ 2 / st tIJ x y) - ∫ (x : V) in tl (rG nG), gI x ^ 2 / st tIJ x y
      rw [z0, tl0, Measure.restrict_univ, eq_sub_iff_add_eq] at this
      --> this : … + … = ∫ (x : V), gI x ^ 2 / st tIJ x y
      rw [← this]; congr 1
      --> ⊢ ∑ i ∈ Finset.range nG, ((∫ (x : V) in tl (rG i), gI x ^ 2 / st tIJ x y) - ∫ (x : V) in tl (rG (i + 1)), gI x ^ 2 / st tIJ x y) = …
      · refine Finset.sum_congr rfl fun i k => ?_
        --> i : ℕ;  k : i ∈ Finset.range nG
        --> ⊢ (∫ (x : V) in tl (rG i), gI x ^ 2 / st tIJ x y) - ∫ (x : V) in tl (rG (i + 1)), gI x ^ 2 / st tIJ x y = (inTail i - inTail (i + 1)) / tIJ i (ix y)
        rw [Finset.mem_range] at k
        --> k : i < nG
        rw [← sh_tl I3 (G.s i k).le, setIntegral_congr_fun (g := fun x => gI x^2 / tIJ i (ix y)) (sh_m _ _) fun x hx => by simp only [st, show ix x = i from G.eq k hx.1 hx.2], integral_div, T.sh (G.nn k.le) (G.s i k).le]; /-> ⊢ (∑ a ∈ Finset.range 2, ∑ b ∈ Finset.range 2, inC a * inC b * gtail (inA a + inA b) (rG i) - ∑ a ∈ Finset.range 2, ∑ b ∈ Finset.range 2, inC a * inC b * gtail (inA a + inA b) (rG (i + 1))) / tIJ i (ix y) = … -/ rfl
      --> ⊢ ∫ (x : V) in tl (rG nG), gI x ^ 2 / st tIJ x y = inTail nG / tIJ nG (ix y)
      · rw [setIntegral_congr_fun (g := fun x => gI x^2 / tIJ nG (ix y)) (tl_m _) fun x hx => by simp only [st, show ix x = nG from idx_le.antisymm (le_idx le_rfl hx)], integral_div, T.2 _ (G.nn le_rfl)]; rfl) (by fi h y) (by fi h y)
    --> h2 : tJ (ix y) * ‖∫ (x : V), gI x • (GD a (up (ContinuousLinearMap.id ℝ V)) (y, x) + (drC (ix y) * a (y, x)) • un y)‖ ^ 2 ≤ ∫ (x : V), st tIJ x y * ‖GD a (up (ContinuousLinearMap.id ℝ V)) (y, x) + (drC (ix y) * a (y, x)) • un y‖ ^ 2
    rw [← df] at h2
    --> h2 : tJ (ix y) * ‖GD (pr gI a) (ContinuousLinearMap.id ℝ V) y + (drC (ix y) * pr gI a y) • un y‖ ^ 2 ≤ …
    have h3 : 0 ≤ (∫ x, st tau x y * ‖GD a dS (y, x) + (st drB x y * a (y, x)) • un x‖^2 + -st gain x y * a (y, x)^2) + cJ (ix y) * pr gI a y^2 := by
      by_cases c : ix y < nJ
      --> c : ix y < nJ
      · have := R1 ⟨z0, z1⟩ (tau · (ix y)) (drB · (ix y)) (-gain · (ix y)) (thZ · (ix y)) (epZ · (ix y)) (cJ (ix y)) 0.00029 hA 1 (fun a _ => inC a) ziTm zig (zicc (ix y)) (fun _ => rfl) (fun _ _ => rfl) rfl ((F5% F) _ c) tu (.inl ((F6% F) _ c)) I (fun i k x _ l u => ?_) fun x l => ?_
        --> this : 0 ≤ (∫ (x : V), st tau x y * ‖GD a dS (y, x) + (st drB x y * a (y, x)) • un x‖ ^ 2 + -st gain x y * a (y, x) ^ 2) + cJ (ix y) * ∑ k ∈ Finset.range 1, (∫ (x : V), gs 2 inA (fun x => inC x) ‖x‖ * a (y, x)) ^ 2
        · rwa [Finset.sum_range_one] at this
        --> i : ℕ;  k : i < nZ;  x : V;  x✝ : x ≠ 0;  l : rG i ≤ ‖x‖;  u : ‖x‖ < rG (i + 1)
        --> ⊢ tau i (ix y) * ‖gr (fun s => a (y, s)) x + (drB i (ix y) * a (y, x)) • un x‖ ^ 2 + -gain i (ix y) * a (y, x) ^ 2 ≤ …
        · simp only [st, du, show ix x = i from G.eq (by omega) l u, le_refl]
        --> x : V;  l : rG nZ ≤ ‖x‖  ⊢ 29e-5 * a (y, x) ^ 2 ≤ …
        · have g := ((f13 x).2.2.2.resolve_left (by omega)).resolve_left (le_idx nz l).not_gt
          --> g : gain (ix x) (ix y) ≤ -29e-5
          exact le_add_of_nonneg_of_le (mul_nonneg (f13 x).1 (by positivity)) (by unfold st; gcongr; /-> ⊢ 29e-5 ≤ -gain (ix x) (ix y) -/ linarith)
      --> c : ¬ix y < nJ
      · have g (x) := (f13 x).2.2.1.resolve_left c
        --> g : ∀ (x : V), gain (ix x) (ix y) = 0 ∧ cJ (ix y) = 0
        simp only [st, (g _).1, (g 0).2, neg_zero, zero_mul, add_zero]
        --> ⊢ 0 ≤ ∫ (x : V), tau (ix x) (ix y) * ‖GD a dS (y, x) + (drB (ix x) (ix y) * a (y, x)) • un x‖ ^ 2
        exact integral_nonneg fun x => mul_nonneg (f13 x).1 (by positivity)
    have h2 : tJ (ix y) * ‖gr (pr gI a) y + (drC (ix y) * pr gI a y) • un y‖^2 ≤ ∫ x, st tIJ x y * ‖GD a (up (.id ℝ V)) (y, x) + (st dC x y * a (y, x)) • un y‖^2 := h2
    linarith
  have := R1 ⟨s0, s1⟩ (fun i => tJ (paS i)) (fun i => drC (paS i)) (fun i => 0.0003 - cJ (paS i)) thS epS 1 0.0003 hO 23 outC soTm sog (socc 0) (fun _ => rfl) (fun _ _ => rfl) rfl ⟨one_pos, ((F8% F) 0 one_pos).2⟩ tf (.inr fun g x => ?_) (Hm_i h).integral_prod_left (fun i k x _ l u => ?_) fun x l => ?_
  --> this : 0 ≤ (∫ (x : V) (y : V), Hm a (x, y)) + 1 * ∑ k ∈ Finset.range 23, (∫ (x : V), gs 27 outA (fun x => outC x k) ‖x‖ * pr gI a x) ^ 2
  · rwa [one_mul, ← integral_prod _ (Hm_i h)] at this
  --> g : O3;  x : V  ⊢ pr gI a ((ro g) x) = pr gI a x
  · unfold pr
    --> ⊢ ∫ (s : V), gI s * a ((ro g) x, s) = ∫ (s : V), gI s * a (x, s)
    rw [← (roE g).measurePreserving.integral_comp (roE g).toHomeomorph.measurableEmbedding]
    --> ⊢ ∫ (x_1 : V), gI ((roE g) x_1) * a ((ro g) x, (roE g) x_1) ∂volume = ∫ (s : V), gI s * a (x, s)
    show ∫ s, gI (ro g s) * a (ro g x, ro g s) = _
    --> ⊢ ∫ (s : V), gI ((ro g) s) * a ((ro g) x, (ro g) s) = ∫ (s : V), gI s * a (x, s)
    simp only [inv, gI, ro_norm]
  --> i : ℕ;  k : i < nS;  x : V;  x✝ : x ≠ 0;  l : rS i ≤ ‖x‖;  u : ‖x‖ < rS (i + 1)
  --> ⊢ tJ (paS i) * ‖gr (pr gI a) x + (drC (paS i) * pr gI a x) • un x‖ ^ 2 + (3e-4 - cJ (paS i)) * pr gI a x ^ 2 ≤ ∫ (y : V), Hm a (x, y)
  · obtain ⟨a, b, c⟩ := p1 i k
    --> h : TF a✝;  inv : ∀ (g : O3) (x y : V), a✝ ((ro g) x, (ro g) y) = a✝ (x, y);  tf : TF (pr gI a✝)
    --> df : ∀ (D : V →L[ℝ] V) (R : V) (B : ℝ) (n : V), GD (pr gI a✝) D R + (B * pr gI a✝ R) • n = ∫ (s : V), gI s • (GD a✝ (up D) (R, s) + (B * a✝ (R, s)) • n)
    --> this✝¹ : LB a✝;  this✝ : LB (GD a✝ dS);  this : LB (GD a✝ (up (ContinuousLinearMap.id ℝ V)))
    --> key : ∀ (y : V), tJ (ix y) * ‖gr (pr gI a✝) y + (drC (ix y) * pr gI a✝ y) • un y‖ ^ 2 + (3e-4 - cJ (ix y)) * pr gI a✝ y ^ 2 ≤ ∫ (x : V), Hm a✝ (y, x)
    --> a : paS i < nG;  b : rG (paS i) ≤ rS i;  c : rS (i + 1) ≤ rG (paS i + 1)
    --> ⊢ tJ (paS i) * ‖gr (pr gI a✝) x + (drC (paS i) * pr gI a✝ x) • un x‖ ^ 2 + (3e-4 - cJ (paS i)) * pr gI a✝ x ^ 2 ≤ ∫ (y : V), Hm a✝ (x, y)
    simpa only [show ix x = paS i from G.eq a (b.trans l) (u.trans_le c)] using key x
  --> x : V;  l : rS nS ≤ ‖x‖  ⊢ 3e-4 * pr gI a x ^ 2 ≤ ∫ (y : V), Hm a (x, y)
  · refine le_trans ?_ (key x)
    --> ⊢ 3e-4 * pr gI a x ^ 2 ≤ tJ (ix x) * ‖gr (pr gI a) x + (drC (ix x) * pr gI a x) • un x‖ ^ 2 + (3e-4 - cJ (ix x)) * pr gI a x ^ 2
    rw [(((F13% F) _ (ix_lt x) _ (ix_lt x)).2.2.1.resolve_left (p4.trans (le_idx p2 (p3.trans l))).not_gt).2, sub_zero]
    --> ⊢ 3e-4 * pr gI a x ^ 2 ≤ … + 3e-4 * pr gI a x ^ 2
    exact le_add_of_nonneg_left (mul_nonneg ((F12% F).1 _ (ix_lt x)).1 (by positivity))
lemma wF_b (F : Facts) (x y) : 0 ≤ wFar (ix x) (ix y) ∧ wFar (ix x) (ix y) ≤ wF x y ∧ wF x y ≤ wFar (ix x) (ix y+1) := by
  obtain ⟨-, -, -, -, a, b⟩ := (F12% F).1 _ (ix_lt y)
  --> a : 0 ≤ ramp (ix y);  b : ramp (ix y) ≤ ramp (ix y + 1)
  obtain ⟨θ, t0, t1, -, e⟩ := plc F y
  --> θ : ℝ;  t0 : 0 ≤ θ;  t1 : 0 ≤ 1 - θ
  --> e : ∀ (a : ℕ → ℝ), a (nG + 1) = a nG → pl rG a (ix y) ‖y‖ = (1 - θ) * a (ix y) + θ * a (ix y + 1)
  rw [wF, e _ (by simp [wFar, (F12% F).2])]
  --> ⊢ 0 ≤ wFar (ix x) (ix y) ∧ wFar (ix x) (ix y) ≤ (1 - θ) * wFar (ix x) (ix y) + θ * wFar (ix x) (ix y + 1) ∧ (1 - θ) * wFar (ix x) (ix y) + θ * wFar (ix x) (ix y + 1) ≤ wFar (ix x) (ix y + 1)
  unfold wFar; split_ifs
  --> h✝ : ix x < nFar
  --> ⊢ 0 ≤ ramp (ix y) ∧ ramp (ix y) ≤ (1 - θ) * ramp (ix y) + θ * ramp (ix y + 1) ∧ (1 - θ) * ramp (ix y) + θ * ramp (ix y + 1) ≤ ramp (ix y + 1)
  · exact ⟨a, by nlinarith, by nlinarith⟩
  --> h✝ : ¬ix x < nFar  ⊢ 0 ≤ 0 ∧ 0 ≤ (1 - θ) * 0 + θ * 0 ∧ (1 - θ) * 0 + θ * 0 ≤ 0
  · simp
lemma two_int {u} (h : TF u) (k a b c p q) : ∫ x, two k a b c p q u x = k * (∫ x, ‖gr u x‖^2) + a * (∫ x, ‖x-p‖⁻¹ * u x^2) + b * (∫ x, ‖x-q‖⁻¹ * u x^2) + c * ∫ x, u x^2 := by
  simp only [← integral_const_mul]
  --> ⊢ ∫ (x : V), two k a b c p q u x = (((∫ (a : V), k * ‖gr u a‖ ^ 2) + ∫ (a_1 : V), a * (‖a_1 - p‖⁻¹ * u a_1 ^ 2)) + ∫ (a : V), b * (‖a - q‖⁻¹ * u a ^ 2)) + ∫ (a : V), c * u a ^ 2
  have i := h.ig.const_mul k; have j := (h.ic p).const_mul a; have l := (h.ic q).const_mul b
  --> i : Integrable (fun x => k * ‖gr u x‖ ^ 2) volume
  --> j : Integrable (fun x => a * (‖x - p‖⁻¹ * u x ^ 2)) volume
  --> l : Integrable (fun x => b * (‖x - q‖⁻¹ * u x ^ 2)) volume
  rw [← integral_add i j, ← integral_add (i.fun_add j) l, ← integral_add ((i.fun_add j).fun_add l) (h.i2.const_mul c)]
  --> ⊢ ∫ (x : V), two k a b c p q u x = ∫ (a_1 : V), k * ‖gr u a_1‖ ^ 2 + a * (‖a_1 - p‖⁻¹ * u a_1 ^ 2) + b * (‖a_1 - q‖⁻¹ * u a_1 ^ 2) + c * u a_1 ^ 2
  congr! 2; unfold two; /-> ⊢ k * ‖gr u x✝‖ ^ 2 + (a * ‖x✝ - p‖⁻¹ + b * ‖x✝ - q‖⁻¹ + c) * u x✝ ^ 2 = k * ‖gr u x✝‖ ^ 2 + a * (‖x✝ - p‖⁻¹ * u x✝ ^ 2) + b * (‖x✝ - q‖⁻¹ * u x✝ ^ 2) + c * u x✝ ^ 2 -/ ring
lemma pi_all (F : Facts) {u} (hu : TF u) {x y : V} (x0 : x ≠ 0) (xy : x - y ≠ 0) :
    (st kap x y + 0.0003) * (∫ s, u s^2) - (st kap x y + st gain x y) * (∫ s, chi s * u s)^2 ≤
    (∫ s, two (st share x y * kpi) (st share x y) (-st share x y) (st z3 x y * ‖x-y‖⁻¹ - (st potU x y + wF x y / 43 + 0.1 * st wS x y)) (-y) (x-y) u s) + ∫ s, two 0 (0.2 * (1-nu) * wF x y - st share x y) 0 0 0 0 u s := by
  have P := pion F hu
  --> P : 0 ≤ (∫ (x : V), two kP (-1) 0 (-eP) 0 0 u x) + dP * (∫ (x : V), chi x * u x) ^ 2
  have M := (mode3 hu xy).p
  --> M : 0 ≤ ∫ (x_1 : V), two 1.559 (-1) (-1) (0.24 + ‖x - y - 0‖⁻¹) (x - y) 0 u x_1
  have n1 : ‖-y - (x-y)‖ = ‖x‖ := by rw [← norm_neg]; congr 1; /-> ⊢ -(-y - (x - y)) = x -/ abel
  have D (i) (k : i < nDip) := (dipole F hu (p := -y) (q := x-y) (fun e => x0 (by simpa [e] using n1.symm)) k).p
  --> D : ∀ i < nDip, 0 ≤ ∫ (x_1 : V), two (dip i 0 * ‖-y - (x - y)‖) 1 (-1) (dip i 7 / ‖-y - (x - y)‖) (-y) (x - y) u x_1
  have B (b) (k : b < nBall) (h1 h2) := (farB F hu (o := -y) (p := x-y) (q := 0) k h1 h2).p
  --> B : ∀ b < nBall, ‖x - y - -y‖ ≤ far b 0 → far b 1 ≤ ‖x - y - 0‖ → 0 ≤ ∫ (x_1 : V), two kpi (-1) (-zFar) (-far b 4) (x - y) 0 u x_1 + ‖x_1 - -y‖⁻¹ * u x_1 ^ 2
  have C := cs1 (w := chi) (rd_gs (F1% F).2.2 _) ((gs_n (F1% F).2.2 _).trans_le (F10% F).1) hu
  --> C : (∫ (x : V), chi x * u x) ^ 2 ≤ ∫ (x : V), u x ^ 2
  simp only [integral_add hu.itwo (hu.ic _), two_int hu, n1] at P M D B ⊢
  --> P : 0 ≤ ((((kP * ∫ (x : V), ‖gr u x‖ ^ 2) + -1 * ∫ (x : V), ‖x - 0‖⁻¹ * u x ^ 2) + 0 * ∫ (x : V), ‖x - 0‖⁻¹ * u x ^ 2) + -eP * ∫ (x : V), u x ^ 2) + dP * (∫ (x : V), chi x * u x) ^ 2
  --> M : 0 ≤ (((1.559 * ∫ (x : V), ‖gr u x‖ ^ 2) + -1 * ∫ (x_1 : V), ‖x_1 - (x - y)‖⁻¹ * u x_1 ^ 2) + -1 * ∫ (x : V), ‖x - 0‖⁻¹ * u x ^ 2) + (0.24 + ‖x - y - 0‖⁻¹) * ∫ (x : V), u x ^ 2
  --> D : ∀ i < nDip, 0 ≤ (((dip i 0 * ‖x‖ * ∫ (x : V), ‖gr u x‖ ^ 2) + 1 * ∫ (x : V), ‖x - -y‖⁻¹ * u x ^ 2) + -1 * ∫ (x_1 : V), ‖x_1 - (x - y)‖⁻¹ * u x_1 ^ 2) + dip i 7 / ‖x‖ * ∫ (x : V), u x ^ 2
  --> B : ∀ b < nBall, ‖x - y - -y‖ ≤ far b 0 → far b 1 ≤ ‖x - y - 0‖ → 0 ≤ ((((kpi * ∫ (x : V), ‖gr u x‖ ^ 2) + -1 * ∫ (x_1 : V), ‖x_1 - (x - y)‖⁻¹ * u x_1 ^ 2) + -zFar * ∫ (x : V), ‖x - 0‖⁻¹ * u x ^ 2) + -far b 4 * ∫ (x : V), u x ^ 2) + ∫ (a : V), ‖a - -y‖⁻¹ * u a ^ 2
  --> ⊢ … ≤ ((((st share x y * kpi * ∫ (x : V), ‖gr u x‖ ^ 2) + st share x y * ∫ (x : V), ‖x - -y‖⁻¹ * u x ^ 2) + -st share x y * ∫ (x_1 : V), ‖x_1 - (x - y)‖⁻¹ * u x_1 ^ 2) + … * ∫ (s : V), u s ^ 2) + ((((0 * ∫ (x : V), ‖gr u x‖ ^ 2) + … * ∫ (x : V), ‖x - 0‖⁻¹ * u x ^ 2) + 0 * ∫ (x : V), ‖x - 0‖⁻¹ * u x ^ 2) + 0 * ∫ (s : V), u s ^ 2)
  have T0 : 0 ≤ ∫ x, ‖gr u x‖^2 := integral_nonneg fun _ => sq_nonneg _
  have Co0 : 0 ≤ ∫ s, ‖s - -y‖⁻¹ * u s^2 := integral_nonneg fun s => mul_nonneg (inv_nonneg.2 (norm_nonneg _)) (sq_nonneg _)
  have a0 := sq_nonneg (∫ s, chi s * u s)
  --> a0 : 0 ≤ (∫ (s : V), chi s * u s) ^ 2
  have N0 := a0.trans C
  --> N0 : 0 ≤ ∫ (x : V), u x ^ 2
  generalize ∫ x, ‖gr u x‖^2 = T at *
  --> T : ℝ
  --> P : 0 ≤ (((kP * T + -1 * ∫ (x : V), ‖x - 0‖⁻¹ * u x ^ 2) + 0 * ∫ (x : V), ‖x - 0‖⁻¹ * u x ^ 2) + -eP * ∫ (x : V), u x ^ 2) + dP * (∫ (x : V), chi x * u x) ^ 2
  --> M : 0 ≤ ((1.559 * T + …) + -1 * ∫ (x : V), ‖x - 0‖⁻¹ * u x ^ 2) + …
  --> D : ∀ i < nDip, 0 ≤ ((dip i 0 * ‖x‖ * T + 1 * ∫ (x : V), ‖x - -y‖⁻¹ * u x ^ 2) + …) + dip i 7 / ‖x‖ * ∫ (x : V), u x ^ 2
  --> B : ∀ b < nBall, ‖x - y - -y‖ ≤ far b 0 → far b 1 ≤ ‖x - y - 0‖ → 0 ≤ (((kpi * T + …) + …) + -far b 4 * ∫ (x : V), u x ^ 2) + ∫ (a : V), ‖a - -y‖⁻¹ * u a ^ 2
  --> T0 : 0 ≤ T
  --> ⊢ … ≤ (((st share x y * kpi * T + …) + …) + …) + (((0 * T + …) + 0 * ∫ (x : V), ‖x - 0‖⁻¹ * u x ^ 2) + 0 * ∫ (s : V), u s ^ 2)
  generalize ∫ x, u x^2 = N at *
  --> N : ℝ;  C : (∫ (x : V), chi x * u x) ^ 2 ≤ N;  N0 : 0 ≤ N
  --> P : 0 ≤ … + -eP * N + dP * (∫ (x : V), chi x * u x) ^ 2;  M : 0 ≤ … + (0.24 + ‖x - y - 0‖⁻¹) * N
  --> D : ∀ i < nDip, 0 ≤ … + dip i 7 / ‖x‖ * N
  --> B : ∀ b < nBall, ‖x - y - -y‖ ≤ far b 0 → far b 1 ≤ ‖x - y - 0‖ → 0 ≤ … + -far b 4 * N + ∫ (a : V), ‖a - -y‖⁻¹ * u a ^ 2
  --> ⊢ (st kap x y + 3e-4) * N - … ≤ … + … * N + (… + 0 * N)
  generalize (∫ s, chi s * u s)^2 = a at *
  --> a : ℝ;  a0 : 0 ≤ a;  C : a ≤ N
  --> P : 0 ≤ ((kP * T + -1 * ∫ (x : V), ‖x - 0‖⁻¹ * u x ^ 2) + 0 * ∫ (x : V), ‖x - 0‖⁻¹ * u x ^ 2) + -eP * N + dP * a
  --> ⊢ (st kap x y + 3e-4) * N - (st kap x y + st gain x y) * a ≤ …
  generalize ∫ s, ‖s - -y‖⁻¹ * u s^2 = Co at *
  --> Co : ℝ;  Co0 : 0 ≤ Co;  D : ∀ i < nDip, 0 ≤ (dip i 0 * ‖x‖ * T + 1 * Co + …) + dip i 7 / ‖x‖ * N
  --> B : ∀ b < nBall, ‖x - y - -y‖ ≤ far b 0 → far b 1 ≤ ‖x - y - 0‖ → 0 ≤ … + Co
  --> ⊢ … ≤ (st share x y * kpi * T + st share x y * Co + …) + … + …
  generalize ∫ s, ‖s - (x-y)‖⁻¹ * u s^2 = Cp at *
  --> Cp : ℝ
  --> M : 0 ≤ (1.559 * T + -1 * Cp + -1 * ∫ (x : V), ‖x - 0‖⁻¹ * u x ^ 2) + (0.24 + ‖x - y - 0‖⁻¹) * N
  --> D : ∀ i < nDip, 0 ≤ dip i 0 * ‖x‖ * T + 1 * Co + -1 * Cp + dip i 7 / ‖x‖ * N
  --> B : ∀ b < nBall, ‖x - y - -y‖ ≤ far b 0 → far b 1 ≤ ‖x - y - 0‖ → 0 ≤ (kpi * T + -1 * Cp + …) + -far b 4 * N + Co
  --> ⊢ … ≤ … + -st share x y * Cp + … + …
  generalize ∫ s, ‖s - 0‖⁻¹ * u s^2 = Cq at *
  --> Cq : ℝ;  P : 0 ≤ kP * T + -1 * Cq + 0 * Cq + -eP * N + dP * a
  --> M : 0 ≤ 1.559 * T + -1 * Cp + -1 * Cq + (0.24 + ‖x - y - 0‖⁻¹) * N
  --> B : ∀ b < nBall, ‖x - y - -y‖ ≤ far b 0 → far b 1 ≤ ‖x - y - 0‖ → 0 ≤ kpi * T + -1 * Cp + -zFar * Cq + -far b 4 * N + Co
  --> ⊢ … ≤ … + (0 * T + … * Cq + 0 * Cq + 0 * N)
  rw [sub_zero] at M B
  --> M : 0 ≤ 1.559 * T + -1 * Cp + -1 * Cq + (0.24 + ‖x - y‖⁻¹) * N
  --> B : ∀ b < nBall, ‖x - y - -y‖ ≤ far b 0 → far b 1 ≤ ‖x - y‖ → …
  obtain ⟨w0, w1, w2⟩ := wF_b F x y
  --> w0 : 0 ≤ wFar (ix x) (ix y);  w1 : wFar (ix x) (ix y) ≤ wF x y;  w2 : wF x y ≤ wFar (ix x) (ix y + 1)
  obtain ⟨w3, m, f⟩ := (F17% F) _ (ix_lt x) _ (ix_lt y)
  --> w3 : wFar (ix x) (ix y + 1) ≤ share (ix x) (ix y);  m : mode (ix x) (ix y) = 0 ∨ ix x < nNear
  --> f : wFar (ix x) (ix y + 1) = 0 ∨ farIx (ix x) (ix y) < nBall ∧ rG (ix x + 1) ≤ far (farIx (ix x) (ix y)) 0 ∧ far (farIx (ix x) (ix y)) 0 + far (farIx (ix x) (ix y)) 1 ≤ rG (ix y)
  obtain ⟨dp, nn, nf⟩ := F15% F
  --> dp : ∀ i < nNear, dipIx i < nDip ∧ dip (dipIx i) 0 * rG (i + 1) ≤ kpi - kP ∧ 0 ≤ dipE i ∧ dip (dipIx i) 7 ≤ dipE i * rG i
  --> nn : nNear ≤ nG;  nf : nFar ≤ nG
  have lx := ix_lo F x; have ly := ix_lo F y; have hx := @ix_hi x
  --> lx : rG (ix x) ≤ ‖x‖;  ly : rG (ix y) ≤ ‖y‖;  hx : ix x < nG → ‖x‖ < rG (ix x + 1)
  simp only [st]
  --> ⊢ (kap (ix x) (ix y) + 3e-4) * N - (kap (ix x) (ix y) + gain (ix x) (ix y)) * a ≤ share (ix x) (ix y) * kpi * T + share (ix x) (ix y) * Co + -share (ix x) (ix y) * Cp + (z3 (ix x) (ix y) * ‖x - y‖⁻¹ - (potU (ix x) (ix y) + wF x y / 43 + 0.1 * wS (ix x) (ix y))) * N + (0 * T + (0.2 * (1 - nu) * wF x y - share (ix x) (ix y)) * Cq + 0 * Cq + 0 * N)
  generalize wF x y = w at *
  --> w : ℝ;  w1 : wFar (ix x) (ix y) ≤ w;  w2 : w ≤ wFar (ix x) (ix y + 1)
  --> ⊢ … ≤ … + (z3 (ix x) (ix y) * ‖x - y‖⁻¹ - (potU (ix x) (ix y) + w / 43 + 0.1 * wS (ix x) (ix y))) * N + (0 * T + (0.2 * (1 - nu) * w - share (ix x) (ix y)) * Cq + 0 * Cq + 0 * N)
  generalize ix x = i at *
  --> i : ℕ;  w0 : 0 ≤ wFar i (ix y);  w3 : wFar i (ix y + 1) ≤ share i (ix y)
  --> m : mode i (ix y) = 0 ∨ i < nNear
  --> f : wFar i (ix y + 1) = 0 ∨ farIx i (ix y) < nBall ∧ rG (i + 1) ≤ far (farIx i (ix y)) 0 ∧ far (farIx i (ix y)) 0 + far (farIx i (ix y)) 1 ≤ rG (ix y)
  --> lx : rG i ≤ ‖x‖;  hx : i < nG → ‖x‖ < rG (i + 1);  w1 : wFar i (ix y) ≤ w;  w2 : w ≤ wFar i (ix y + 1)
  --> ⊢ (kap i (ix y) + 3e-4) * N - (kap i (ix y) + gain i (ix y)) * a ≤ share i (ix y) * kpi * T + share i (ix y) * Co + -share i (ix y) * Cp + (z3 i (ix y) * ‖x - y‖⁻¹ - (potU i (ix y) + w / 43 + 0.1 * wS i (ix y))) * N + (0 * T + (0.2 * (1 - nu) * w - share i (ix y)) * Cq + 0 * Cq + 0 * N)
  generalize ix y = j at *
  --> j : ℕ;  ly : rG j ≤ ‖y‖;  w0 : 0 ≤ wFar i j;  w3 : wFar i (j + 1) ≤ share i j
  --> m : mode i j = 0 ∨ i < nNear
  --> f : wFar i (j + 1) = 0 ∨ farIx i j < nBall ∧ rG (i + 1) ≤ far (farIx i j) 0 ∧ far (farIx i j) 0 + far (farIx i j) 1 ≤ rG j
  --> w1 : wFar i j ≤ w;  w2 : w ≤ wFar i (j + 1)
  --> ⊢ (kap i j + 3e-4) * N - (kap i j + gain i j) * a ≤ share i j * kpi * T + share i j * Co + -share i j * Cp + (z3 i j * ‖x - y‖⁻¹ - (potU i j + w / 43 + 0.1 * wS i j)) * N + (0 * T + (0.2 * (1 - nu) * w - share i j) * Cq + 0 * Cq + 0 * N)
  have ww := w0.trans w1
  --> ww : 0 ≤ w
  have sw : 0 ≤ share i j - w := by linarith
  have h1 : w * far (farIx i j) 4 * N ≤ w * (kpi * T + Co - Cp - zFar * Cq) := by
    by_cases c : wFar i (j+1) = 0
    --> c : wFar i (j + 1) = 0
    · simp [show w = 0 by linarith]
    --> c : ¬wFar i (j + 1) = 0
    obtain ⟨f1, f2, f3⟩ := f.resolve_left c
    --> f1 : farIx i j < nBall;  f2 : rG (i + 1) ≤ far (farIx i j) 0
    --> f3 : far (farIx i j) 0 + far (farIx i j) 1 ≤ rG j
    have : i < nFar := by by_contra k; /-> k : ¬i < nFar  ⊢ False -/ simp [wFar, k] at c
    have := hx (by omega)
    --> this : ‖x‖ < rG (i + 1)
    linear_combination w * B _ f1 (by simp; linarith) (by linarith [norm_sub_norm_le y x, norm_sub_rev x y])
  have h2 : (share i j - w) * (if mode i j = 0 then -0.24 else eP - dipE i) * N - (if mode i j = 0 then 0 else (share i j - wFar i j) * dP) * a ≤ (share i j - w) * (kpi * T + Co - Cp - Cq) + z3 i j * ‖x-y‖⁻¹ * N := by
    unfold z3; split_ifs with c
    --> c : mode i j = 0  ⊢ (share i j - w) * -0.24 * N - 0 * a ≤ … + (share i j - wFar i j) * ‖x - y‖⁻¹ * N
    · linear_combination (share i j - w) * (M + T * kpi_b + Co0) + ‖x-y‖⁻¹ * N * w1
    --> c : ¬mode i j = 0
    --> ⊢ (share i j - w) * (eP - dipE i) * N - (share i j - wFar i j) * dP * a ≤ … + 0 * ‖x - y‖⁻¹ * N
    have k := m.resolve_left c
    --> k : i < nNear
    obtain ⟨d1, d2, d3, d4⟩ := dp i k
    --> d1 : dipIx i < nDip;  d2 : dip (dipIx i) 0 * rG (i + 1) ≤ kpi - kP;  d3 : 0 ≤ dipE i
    --> d4 : dip (dipIx i) 7 ≤ dipE i * rG i
    have k0 := ((F14% F) _ d1).1
    --> k0 : 0 < dip (dipIx i) 0
    have d0 := ((F2% F) 0 one_pos).1
    --> d0 : 0 < dP
    have e : dip (dipIx i) 7 / ‖x‖ ≤ dipE i := by rw [div_le_iff₀ (norm_pos_iff.2 x0)]; /-> ⊢ dip (dipIx i) 7 ≤ dipE i * ‖x‖ -/ nlinarith
    linear_combination (share i j - w) * (P + D _ d1 + N * e + T * (d2 + dip (dipIx i) 0 * (hx (by omega)).le)) + dP * a * w1
  have h3 : min (potW i j (wFar i j)) (potW i j (wFar i (j+1))) ≤ potW i j w := by
    unfold potW
    --> ⊢ min (((share i j - wFar i j) * if mode i j = 0 then -0.24 else eP - dipE i) + wFar i j * (far (farIx i j) 4 - 1 / 43)) (((share i j - wFar i (j + 1)) * if mode i j = 0 then -0.24 else eP - dipE i) + wFar i (j + 1) * (far (farIx i j) 4 - 1 / 43)) ≤ ((share i j - w) * if mode i j = 0 then -0.24 else eP - dipE i) + w * (far (farIx i j) 4 - 1 / 43)
    rcases le_total (if mode i j = 0 then -0.24 else eP - dipE i) (far (farIx i j) 4 - 1/43) with c | c
    --> c : (if mode i j = 0 then -0.24 else eP - dipE i) ≤ far (farIx i j) 4 - 1 / 43
    · exact min_le_of_left_le (by linear_combination mul_nonneg (sub_nonneg.2 c) (sub_nonneg.2 w1))
    --> c : far (farIx i j) 4 - 1 / 43 ≤ if mode i j = 0 then -0.24 else eP - dipE i
    · exact min_le_of_right_le (by linear_combination mul_nonneg (sub_nonneg.2 c) (sub_nonneg.2 w2))
  have u0 : 0 ≤ unc i j := le_max_left _ _
  have u1 : _ ≤ unc i j := le_max_right _ _
  --> u1 : (if mode i j = 0 then 0 else (share i j - wFar i j) * dP) - kap i j - gain i j ≤ unc i j
  unfold potU wS slp; unfold zFar at h1; rw [potW.eq_1 i j w] at h3
  --> h1 : w * far (farIx i j) 4 * N ≤ w * (kpi * T + Co - Cp - (1 - 0.2 * (1 - nu)) * Cq)
  --> h3 : … ≤ ((share i j - w) * if mode i j = 0 then -0.24 else eP - dipE i) + w * (far (farIx i j) 4 - 1 / 43)
  --> ⊢ … ≤ … + (z3 i j * ‖x - y‖⁻¹ - (min (potW i j (wFar i j)) (potW i j (wFar i (j + 1))) - kap i j - unc i j - 3e-4 - 0.1 * ((wFar i (j + 1) - wFar i j) / (rG (j + 1) - rG j)) + w / 43 + 0.1 * ((wFar i (j + 1) - wFar i j) / (rG (j + 1) - rG j)))) * N + …
  linear_combination h1 + h2 + N * h3 + a * u1 + unc i j * C
def d1 : V →L[ℝ] Y := up dS
def d2 : V →L[ℝ] Y := up (up (.id ℝ V))
def J1 (x y s : V) (u : ℝ) (P Q S : V) : ℝ :=
  (st share x y * kpi * ‖S‖^2 + st use1 x y * ‖P + (st drB x y * u) • un x‖^2 + st use2 x y * ‖Q + (st dC x y * u) • un y‖^2 - (st potU x y + wF x y / 43 + 0.1 * st wS x y) * u^2)
  + st share x y * u^2 * ‖s - -y‖⁻¹ + -st share x y * u^2 * ‖s - (x-y)‖⁻¹ + (0.2 * (1-nu) * wF x y - st share x y) * u^2 * ‖s‖⁻¹ + st z3 x y * u^2 * ‖x-y‖⁻¹
def ev (J : V → V → V → ℝ → V → V → V → ℝ) (ψ : Y → ℝ) (y : Y) : ℝ := J y.1.2 y.1.1 y.2 (ψ y) (GD ψ d1 y + nu • GD ψ dS y) (GD ψ d2 y + (nu-1) • GD ψ dS y) (GD ψ dS y)
def l1 : Y →L[ℝ] V := (ContinuousLinearMap.snd ℝ V V).comp (.fst ℝ _ V)
def l2 : Y →L[ℝ] V := (ContinuousLinearMap.fst ℝ V V).comp (.fst ℝ _ V)
def lS : Y →L[ℝ] V := .snd ℝ _ V
lemma J1_i {ψ} (h : TF ψ) : Integrable (ev J1 ψ) := by
  have := h.lb; have := h.Gl dS; have := h.Gl d1; have := h.Gl d2
  --> this✝² : LB ψ;  this✝¹ : LB (GD ψ dS);  this✝ : LB (GD ψ d1);  this : LB (GD ψ d2)
  unfold ev J1
  exact .fun_add (.fun_add (.fun_add (.fun_add (RD.i (by rd h)) (RD.c1 (by rd h) (lS - -l2) dS (by simp [lS, l2]))) (RD.c1 (by rd h) (lS - (l1-l2)) dS (by simp [lS, l1, l2]))) (RD.c1 (by rd h) lS dS (by simp [lS]))) (RD.c1 (by rd h) (l1-l2) d1 (by simp [l1, l2, d1, up]))
lemma J1_b (F : Facts) {ψ} (h : TF ψ) {x y : V} (x0 : x ≠ 0) (xy : x - y ≠ 0) : Hm (pr chi ψ) (y, x) ≤ ∫ s, ev J1 ψ ((y, x), s) := by
  have := h.lb; have := h.Gl dS; have := h.Gl d1; have := h.Gl d2
  --> this✝² : LB ψ;  this✝¹ : LB (GD ψ dS);  this✝ : LB (GD ψ d1);  this : LB (GD ψ d2)
  have hA := (F1% F).2.2
  --> hA : ∀ a < 3, 0 < chiA a
  have rc : RD chi := rd_gs hA _
  have lc := LB.cont chi_c
  --> lc : LB chi
  have nc : ∫ x, chi x^2 ≤ 1 := (gs_n hA _).trans_le (F10% F).1
  obtain ⟨tu, du⟩ := h.sl (y, x)
  --> tu : TF fun s => ψ ((y, x), s);  du : ∀ (s : V), gr (fun s => ψ ((y, x), s)) s = GD ψ dS ((y, x), s)
  have K (D : V →L[ℝ] V × V) (c B o : ℝ) (n : V) (o0 : 0 < o) : ‖GD (pr chi ψ) D (y, x) + (B * pr chi ψ (y, x)) • n‖^2 ≤
      (1+o) * (∫ s, ‖GD ψ (up D) ((y, x), s) + c • GD ψ dS ((y, x), s) + (B * ψ ((y, x), s)) • n‖^2) + (1+1/o) * c^2 * (chiK * ((∫ s, ψ ((y, x), s)^2) - pr chi ψ (y, x)^2)) := by
    have := h.Gl (up D)
    --> this : LB (GD ψ (up D))
    have a := vcs (w := chi) (t := fun _ => 1) (P := fun s => GD ψ (up D) ((y, x), s) + c • GD ψ dS ((y, x), s) + (B * ψ ((y, x), s)) • n) (by simp) zero_le_one (by simpa [sq] using (rc.mul rc).i) (by simpa) (by fi h (y, x)) (by fi h (y, x))
    --> a : 1 * ‖∫ (x_1 : V), chi x_1 • (GD ψ (up D) ((y, x), x_1) + c • GD ψ dS ((y, x), x_1) + (B * ψ ((y, x), x_1)) • n)‖ ^ 2 ≤ ∫ (x_1 : V), 1 * ‖GD ψ (up D) ((y, x), x_1) + c • GD ψ dS ((y, x), x_1) + (B * ψ ((y, x), x_1)) • n‖ ^ 2
    have b := bessel F tu
    --> b : ‖∫ (x_1 : V), chi x_1 • gr (fun s => ψ ((y, x), s)) x_1‖ ^ 2 ≤ chiK * ((∫ (x_1 : V), ψ ((y, x), x_1) ^ 2) - (∫ (x_1 : V), chi x_1 * ψ ((y, x), x_1)) ^ 2)
    simp only [one_mul, du] at a b
    --> a : … ≤ ∫ (x_1 : V), …;  b : ‖∫ (x_1 : V), chi x_1 • GD ψ dS ((y, x), x_1)‖ ^ 2 ≤ …
    have e (A Z W : V) (e : W = A - c • Z) : ‖W‖^2 ≤ (1+o) * ‖A‖^2 + (1+1/o) * c^2 * ‖Z‖^2 := by
      simp only [e, norm_sub_sq_real, real_inner_smul_right, norm_smul, mul_pow, Real.norm_eq_abs, sq_abs]; /-> ⊢ ‖A‖ ^ 2 - 2 * (c * ⟪A, Z⟫) + c ^ 2 * ‖Z‖ ^ 2 ≤ (1 + o) * ‖A‖ ^ 2 + (1 + 1 / o) * c ^ 2 * ‖Z‖ ^ 2 -/ linear_combination sq_compl o0 A Z c
    rw [(h.proj rc.i lc).2, pr]; grw [← a, ← b]; apply e
    --> ⊢ ∫ (s : V), chi s • (GD ψ (up D) ((y, x), s) + (B * ψ ((y, x), s)) • n) = (∫ (x_1 : V), chi x_1 • (GD ψ (up D) ((y, x), x_1) + c • GD ψ dS ((y, x), x_1) + (B * ψ ((y, x), x_1)) • n)) - c • ∫ (x_1 : V), chi x_1 • GD ψ dS ((y, x), x_1)
    rw [← integral_smul, ← integral_sub (by fi h (y, x)) (by fi h (y, x))]; congr 1; funext s; /-> s : V  ⊢ … = chi s • (GD ψ (up D) ((y, x), s) + c • GD ψ dS ((y, x), s) + (B * ψ ((y, x), s)) • n) - c • chi s • GD ψ dS ((y, x), s) -/ module
  obtain ⟨-, -, o1, o2, -⟩ := (F12% F).1 _ (ix_lt y)
  --> o1 : 0 < yo1 (ix y);  o2 : 0 < yo2 (ix y)
  obtain ⟨t1, t2, -⟩ := (F13% F) _ (ix_lt x) _ (ix_lt y)
  --> t1 : 0 ≤ tau (ix x) (ix y);  t2 : 0 < tIJ (ix x) (ix y)
  have k1 := K dS nu (st drB x y) _ (un x) o1
  --> k1 : ‖GD (pr chi ψ) dS (y, x) + (st drB x y * pr chi ψ (y, x)) • un x‖ ^ 2 ≤ ((1 + yo1 (ix y)) * ∫ (s : V), ‖GD ψ (up dS) ((y, x), s) + nu • GD ψ dS ((y, x), s) + (st drB x y * ψ ((y, x), s)) • un x‖ ^ 2) + (1 + 1 / yo1 (ix y)) * nu ^ 2 * (chiK * ((∫ (s : V), ψ ((y, x), s) ^ 2) - pr chi ψ (y, x) ^ 2))
  have k2 := K (up (.id ℝ V)) (nu-1) (st dC x y) _ (un y) o2
  --> k2 : ‖GD (pr chi ψ) (up (ContinuousLinearMap.id ℝ V)) (y, x) + (st dC x y * pr chi ψ (y, x)) • un y‖ ^ 2 ≤ ((1 + yo2 (ix y)) * ∫ (s : V), ‖GD ψ (up (up (ContinuousLinearMap.id ℝ V))) ((y, x), s) + (nu - 1) • GD ψ dS ((y, x), s) + (st dC x y * ψ ((y, x), s)) • un y‖ ^ 2) + (1 + 1 / yo2 (ix y)) * (nu - 1) ^ 2 * (chiK * ((∫ (s : V), ψ ((y, x), s) ^ 2) - pr chi ψ (y, x) ^ 2))
  have P := pi_all F tu x0 xy
  --> P : ((st kap x y + 3e-4) * ∫ (s : V), ψ ((y, x), s) ^ 2) - (st kap x y + st gain x y) * (∫ (s : V), chi s * ψ ((y, x), s)) ^ 2 ≤ (∫ (s : V), two (st share x y * kpi) (st share x y) (-st share x y) (st z3 x y * ‖x - y‖⁻¹ - (st potU x y + wF x y / 43 + 0.1 * st wS x y)) (-y) (x - y) (fun s => ψ ((y, x), s)) s) + ∫ (s : V), two 0 (0.2 * (1 - nu) * wF x y - st share x y) 0 0 0 0 (fun s => ψ ((y, x), s)) s
  have C := cs1 rc nc tu
  --> C : (∫ (x_1 : V), chi x_1 * ψ ((y, x), x_1)) ^ 2 ≤ ∫ (x_1 : V), ψ ((y, x), x_1) ^ 2
  rw [← integral_add tu.itwo tu.itwo] at P
  --> P : … ≤ ∫ (a : V), two (st share x y * kpi) (st share x y) (-st share x y) … (-y) (x - y) (fun s => ψ ((y, x), s)) a + two 0 … 0 0 0 0 (fun s => ψ ((y, x), s)) a
  have Q := add_le_add P (le_refl (st use1 x y * (∫ s, ‖GD ψ d1 ((y, x), s) + nu • GD ψ dS ((y, x), s) + (st drB x y * ψ ((y, x), s)) • un x‖^2) + st use2 x y * ∫ s, ‖GD ψ d2 ((y, x), s) + (nu-1) • GD ψ dS ((y, x), s) + (st dC x y * ψ ((y, x), s)) • un y‖^2))
  refine le_trans ?_ (Q.trans (le_of_eq ?_))
  --> ⊢ Hm (pr chi ψ) (y, x) ≤ ((st kap x y + 3e-4) * ∫ (s : V), ψ ((y, x), s) ^ 2) - (st kap x y + st gain x y) * (∫ (s : V), chi s * ψ ((y, x), s)) ^ 2 + ((st use1 x y * ∫ (s : V), ‖GD ψ d1 ((y, x), s) + nu • GD ψ dS ((y, x), s) + (st drB x y * ψ ((y, x), s)) • un x‖ ^ 2) + st use2 x y * ∫ (s : V), ‖GD ψ d2 ((y, x), s) + (nu - 1) • GD ψ dS ((y, x), s) + (st dC x y * ψ ((y, x), s)) • un y‖ ^ 2)
  · simp only [Hm, st, kap, use1, use2, d1, d2, pr] at k1 k2 ⊢
    --> k1 : ‖GD (pr chi ψ) dS (y, x) + (drB (ix x) (ix y) * ∫ (s : V), chi s * ψ ((y, x), s)) • un x‖ ^ 2 ≤ ((1 + yo1 (ix y)) * ∫ (s : V), ‖… + (drB (ix x) (ix y) * ψ ((y, x), s)) • un x‖ ^ 2) + (1 + 1 / yo1 (ix y)) * nu ^ 2 * (chiK * ((∫ (s : V), ψ ((y, x), s) ^ 2) - (∫ (s : V), chi s * ψ ((y, x), s)) ^ 2))
    --> k2 : ‖… + (dC (ix x) (ix y) * ∫ (s : V), chi s * ψ ((y, x), s)) • un y‖ ^ 2 ≤ ((1 + yo2 (ix y)) * ∫ (s : V), ‖… + (dC (ix x) (ix y) * ψ ((y, x), s)) • un y‖ ^ 2) + (1 + 1 / yo2 (ix y)) * (nu - 1) ^ 2 * (chiK * ((∫ (s : V), ψ ((y, x), s) ^ 2) - (∫ (s : V), chi s * ψ ((y, x), s)) ^ 2))
    --> ⊢ (long)
    linear_combination tau (ix x) (ix y) * k1 + tIJ (ix x) (ix y) * k2 + 0.0003 * C
  · rw [← integral_const_mul, ← integral_const_mul, ← integral_add (f := fun s => st use1 x y * _) (by fi h (y, x)) (by fi h (y, x)), ← integral_add (tu.itwo.fun_add tu.itwo) (by fi h (y, x))]
    congr! 2; simp only [ev, J1, two, du, sub_zero]; ring
lemma J1_pos (F : Facts) {ψ} (h : TF ψ) (inv : ∀ g x y s, ψ ((ro g x, ro g y), ro g s) = ψ ((x, y), s)) : 0 ≤ (∫ y, ev J1 ψ y) + ∑ k ∈ .range 23, (∫ y : Y, gO k y.1.1 * gI y.1.2 * chi y.2 * ψ y)^2 := by
  have ta := (h.proj (w := chi) (rd_gs (F1% F).2.2 _).i (.cont chi_c)).1
  --> ta : TF (pr chi ψ)
  refine (Hm_pos F ta fun g x y => ?_).trans (add_le_add ?_ (le_of_eq ?_))
  --> g : O3;  x y : V  ⊢ pr chi ψ ((ro g) x, (ro g) y) = pr chi ψ (x, y)
  · unfold pr
    --> ⊢ ∫ (s : V), chi s * ψ (((ro g) x, (ro g) y), s) = ∫ (s : V), chi s * ψ ((x, y), s)
    rw [← (roE g).measurePreserving.integral_comp (roE g).toHomeomorph.measurableEmbedding]
    --> ⊢ ∫ (x_1 : V), chi ((roE g) x_1) * ψ (((ro g) x, (ro g) y), (roE g) x_1) ∂volume = ∫ (s : V), chi s * ψ ((x, y), s)
    show ∫ s, chi (ro g s) * ψ (_, ro g s) = _
    --> ⊢ ∫ (s : V), chi ((ro g) s) * ψ (((ro g) x, (ro g) y), (ro g) s) = ∫ (s : V), chi s * ψ ((x, y), s)
    simp only [inv, chi, ro_norm]
  --> ⊢ ∫ (R : V × V), Hm (pr chi ψ) R ≤ ∫ (y : Y), ev J1 ψ y
  · refine (integral_mono_ae (Hm_i ta) (J1_i h).integral_prod_left ?_).trans (integral_prod _ (J1_i h)).ge
    --> ⊢ Hm (pr chi ψ) ≤ᵐ[volume] fun x => ∫ (y : V), ev J1 ψ (x, y)
    filter_upwards [ae_L (.snd ℝ V V) dS (by simp), ae_L (.snd ℝ V V - .fst ℝ V V) dS (by simp)] with R a b using J1_b F h a b
  --> ⊢ ∑ k ∈ Finset.range 23, (∫ (x : V), gO k x * pr gI (pr chi ψ) x) ^ 2 = …
  · congr! 2 with k
    --> k : ℕ;  a✝ : k ∈ Finset.range 23
    --> ⊢ ∫ (x : V), gO k x * pr gI (pr chi ψ) x = ∫ (y : Y), gO k y.1.1 * gI y.1.2 * chi y.2 * ψ y
    have I : Integrable fun y : Y => gO k y.1.1 * gI y.1.2 * chi y.2 * ψ y := h.int (.cont (by have := h.c; unfold gO gI; fun_prop)) (by simp +contextual)
    refine Eq.trans ?_ ((integral_prod _ I).trans (integral_prod _ I.integral_prod_left)).symm
    --> ⊢ … = ∫ (x : V) (y : V) (y_1 : V), gO k ((x, y), y_1).1.1 * gI ((x, y), y_1).1.2 * chi ((x, y), y_1).2 * ψ ((x, y), y_1)
    simp only [mul_assoc, integral_const_mul, pr]

end Sol
end
set_option maxHeartbeats 1000000
noncomputable section
namespace Sol
open MeasureTheory Set Filter Topology Numerics
open scoped RealInnerProductSpace
lemma cellFast_e (i j x y) : cellFast i j x y = cellBad i j x y := by
  let f (t : ℕ) : ℝ := cellF i j x y (dLo i j + (dHi i j - dLo i j) * t / subd i j)
  have e : cellFast i j x y = (fun f : ℕ → ℝ => ∑ t ∈ Finset.range (subd i j), let a (k : ℕ) := |(fwdDiff 1)^[k] f t|; if (a 2 + a 3 + a 4 + a 5 + a 6 + a 7 + a 8 + a 9 + a 10 + a 11 + a 12 + a 13) / 8 ≤ min (f t) (f (t+1)) then 0 else 1) f := by
    unfold cellFast
    extract_lets -merge -underBinder lo hi k0 k1 k2 k3 k4 k5 k6 k7 k8 k9 k10 k11 k12 k13 k14 k15 k16 k17 k18 k19 d0 d1 d2 d3 d4 d5 d6 d7 d8 d9 d10 d11 d12 d13
    --> lo hi k0 k1 k2 k3 k4 k5 k6 k7 k8 k9 k10 k11 k12 k13 k14 k15 k16 k17 k18 k19 : ℝ
    --> d0 d1 d2 d3 d4 d5 d6 d7 d8 d9 d10 d11 d12 d13 : ℕ → ℝ
    --> ⊢ (∑ t ∈ Finset.range (subd i j), if (|d2 t| + |d3 t| + |d4 t| + |d5 t| + |d6 t| + |d7 t| + |d8 t| + |d9 t| + |d10 t| + |d11 t| + |d12 t| + |d13 t|) / 8 ≤ min (d0 t) (d0 (t + 1)) then 0 else 1) = …
    have h : f = d0 := rfl
    have S {k : ℕ} {g : ℕ → ℝ} (h : (fwdDiff 1)^[k] d0 = g) : (fwdDiff 1)^[k+1] d0 = fun t => g (t+1) - g t := by rw [Function.iterate_succ_apply', h]; /-> ⊢ fwdDiff 1 g = fun t => g (t + 1) - g t -/ rfl
    have h1 : (fwdDiff 1)^[1] d0 = d1 := S (k := 0) (g := d0) rfl
    have h2 : (fwdDiff 1)^[2] d0 = d2 := S h1
    have h3 : (fwdDiff 1)^[3] d0 = d3 := S h2
    have h4 : (fwdDiff 1)^[4] d0 = d4 := S h3
    have h5 : (fwdDiff 1)^[5] d0 = d5 := S h4
    have h6 : (fwdDiff 1)^[6] d0 = d6 := S h5
    have h7 : (fwdDiff 1)^[7] d0 = d7 := S h6
    have h8 : (fwdDiff 1)^[8] d0 = d8 := S h7
    have h9 : (fwdDiff 1)^[9] d0 = d9 := S h8
    have h10 : (fwdDiff 1)^[10] d0 = d10 := S h9
    have h11 : (fwdDiff 1)^[11] d0 = d11 := S h10
    have h12 : (fwdDiff 1)^[12] d0 = d12 := S h11
    have h13 : (fwdDiff 1)^[13] d0 = d13 := S h12
    simp only [h, h2, h3, h4, h5, h6, h7, h8, h9, h10, h11, h12, h13]
  have b (f : ℕ → ℝ) (k t : ℕ) : ∑ m ∈ Finset.range (k+3), binc (k+2) m * f (t+m) = (fwdDiff 1)^[k+2] f t := by
    rw [fwdDiff_iter_eq_sum_shift]; /-> ⊢ … = ∑ k_1 ∈ Finset.range (k + 2 + 1), ((-1) ^ (k + 2 - k_1) * ↑((k + 2).choose k_1)) • f (t + k_1 • 1) -/ simp [binc]
  have e2 : cellBad i j x y = ∑ t ∈ Finset.range (subd i j), if (∑ k ∈ Finset.range 12, |∑ m ∈ Finset.range (k+3), binc (k+2) m * f (t+m)|) / 8 ≤ min (f t) (f (t+1)) then 0 else 1 := rfl
  rw [e, e2]; clear_value f; simp only [b]
  simp only [Finset.sum_range_succ, Finset.sum_range_zero, zero_add, Nat.reduceAdd]

end Sol
end
set_option maxHeartbeats 1000000
noncomputable section
namespace Sol
open MeasureTheory Set Filter Topology Numerics
open scoped RealInnerProductSpace
def ww (i j : ℕ) (c : ℝ) : ℝ := √((dHi i j^2 + dLo i j^2 - c * (dHi i j^2 - dLo i j^2)) / 2)
def uu (i j : ℕ) (c : ℝ) : ℝ := (ww i j c - dLo i j) / (dHi i j - dLo i j)
def hh (i j : ℕ) (c : ℝ) : ℝ := cub i j (uu i j c) / ww i j c
def hd (i j : ℕ) (c : ℝ) : ℝ := (dHi i j^2 - dLo i j^2) / (4 * ww i j c^3) * (cub i j (uu i j c) - ww i j c * cubD i j (uu i j c) / (dHi i j - dLo i j))
section
variable (F : Facts) {i j : ℕ} (hi : i ≤ nG) (hj : j ≤ nG) {c : ℝ} (hc : |c| ≤ 1)
include F hi hj hc
lemma ww_b : 0 < dLo i j ∧ dLo i j < dHi i j ∧ dLo i j ≤ ww i j c ∧ ww i j c ≤ dHi i j := by
  have := (gG F).nn hi; have := (gG F).nn hj
  --> this✝ : 0 ≤ rG i;  this : 0 ≤ rG j
  have := (gG' F).s i (by omega); have := (gG' F).s j (by omega)
  --> this✝ : rG i < rG (i + 1);  this : rG j < rG (j + 1)
  have a : 0 < dLo i j := by unfold dLo; rw [lt_max_iff]; by_contra! h; /-> h : rG (i + 1) - rG j ≤ 0 ∧ rG (j + 1) - rG i ≤ 0  ⊢ False -/ linarith
  have b : dLo i j < dHi i j := max_lt (by unfold dHi; linarith) (by unfold dHi; /-> ⊢ rG (j + 1) - rG i < rG (i + 1) + rG (j + 1) -/ linarith)
  have : dLo i j^2 < dHi i j^2 := by gcongr
  obtain ⟨_, _⟩ := abs_le.1 hc
  --> left✝ : -1 ≤ c;  right✝ : c ≤ 1
  exact ⟨a, b, Real.le_sqrt_of_sq_le (by nlinarith), Real.sqrt_le_iff.2 ⟨by linarith, by nlinarith⟩⟩
lemma hh_d : ContDiffAt ℝ 1 (hh i j) c ∧ HasDerivAt (hh i j) (hd i j c) c ∧ ContinuousAt (hd i j) c := by
  obtain ⟨a, b, l, -⟩ := ww_b F hi hj hc
  --> a : 0 < dLo i j;  b : dLo i j < dHi i j;  l : dLo i j ≤ ww i j c
  have w0 := a.trans_le l
  --> w0 : 0 < ww i j c
  have q := (Real.sqrt_pos.1 w0).ne'
  --> q : (dHi i j ^ 2 + dLo i j ^ 2 - c * (dHi i j ^ 2 - dLo i j ^ 2)) / 2 ≠ 0
  have c1 : ContDiffAt ℝ 1 (ww i j) c := .sqrt (by fun_prop) q
  have c0 := c1.continuousAt
  --> c0 : ContinuousAt (ww i j) c
  have dw : HasDerivAt (ww i j) (-(1 * (dHi i j^2 - dLo i j^2)) / 2 / (2 * ww i j c)) c := ((((hasDerivAt_id' c).mul_const _).const_sub _).div_const 2).sqrt q
  have dc (u) : HasDerivAt (cub i j) (cubD i j u) u := have I := hasDerivAt_id' u
    ((I.fun_mul ((I.fun_mul ((I.mul_const _).const_add _)).const_add _)).const_add _).congr_deriv (by unfold cubD; /-> u : ℝ;  I : HasDerivAt (fun x => x) 1 u  ⊢ 1 * (fH i j 1 + u * (fH i j 2 + u * fH i j 3)) + u * (1 * (fH i j 2 + u * fH i j 3) + u * (1 * fH i j 3)) = fH i j 1 + u * (2 * fH i j 2 + u * 3 * fH i j 3) -/ ring)
  refine ⟨.div (by unfold cub uu; fun_prop) c1 w0.ne', (((dc _).comp c ((dw.sub_const (dLo i j)).div_const (dHi i j - dLo i j))).div dw w0.ne').congr_deriv ?_, .mul (.div₀ (by fun_prop) (by fun_prop) (by positivity)) (by unfold cub cubD uu; /-> ⊢ ContinuousAt (fun c => fH i j 0 + (ww i j c - dLo i j) / (dHi i j - dLo i j) * (fH i j 1 + (ww i j c - dLo i j) / (dHi i j - dLo i j) * (fH i j 2 + (ww i j c - dLo i j) / (dHi i j - dLo i j) * fH i j 3)) - ww i j c * (fH i j 1 + (ww i j c - dLo i j) / (dHi i j - dLo i j) * (2 * fH i j 2 + (ww i j c - dLo i j) / (dHi i j - dLo i j) * 3 * fH i j 3)) / (dHi i j - dLo i j)) c -/ fun_prop)⟩
  --> ⊢ (cubD i j ((ww i j c - dLo i j) / (dHi i j - dLo i j)) * (-(1 * (dHi i j ^ 2 - dLo i j ^ 2)) / 2 / (2 * ww i j c) / (dHi i j - dLo i j)) * ww i j c - (cub i j ∘ fun x => (ww i j x - dLo i j) / (dHi i j - dLo i j)) c * (-(1 * (dHi i j ^ 2 - dLo i j ^ 2)) / 2 / (2 * ww i j c))) / ww i j c ^ 2 = hd i j c
  have := sub_pos.2 b
  --> this : 0 < dHi i j - dLo i j
  simp only [hd, uu, Function.comp]; field_simp; /-> ⊢ (dHi i j ^ 2 - dLo i j ^ 2) * (-(ww i j c * …) - -((dHi i j - dLo i j) * cub i j ((ww i j c - dLo i j) / (dHi i j - dLo i j)))) * 4 = (dHi i j ^ 2 - dLo i j ^ 2) * 2 ^ 2 * ((dHi i j - dLo i j) * cub i j ((ww i j c - dLo i j) / (dHi i j - dLo i j)) - ww i j c * cubD i j ((ww i j c - dLo i j) / (dHi i j - dLo i j))) -/ ring
lemma cell_ok {x y : ℕ} (hx : x < 2) (hy : y < 2) :
    cost (remA i j) (remA j i) c (fA (i+x) j - remB i j) (fE (i+x) j) (rG (i+x) * hh i j c) (fA (j+y) i - remB j i) (fE (j+y) i) (rG (j+y) * hh j i c) ≤
    remV i j + remV j i - rho1 + c * (slE i j + slE j i) + remZ i j / ww i j c - 2*c*(hh i j c + hh j i c) + (1-c^2) * (hd i j c + hd j i c) ∨ i < j := by
  refine or_iff_not_imp_right.2 fun ji => ?_
  --> ji : ¬i < j
  --> ⊢ cost (remA i j) (remA j i) c (fA (i + x) j - remB i j) (fE (i + x) j) (rG (i + x) * hh i j c) (fA (j + y) i - remB j i) (fE (j + y) i) (rG (j + y) * hh j i c) ≤ remV i j + remV j i - rho1 + c * (slE i j + slE j i) + remZ i j / ww i j c - 2 * c * (hh i j c + hh j i c) + (1 - c ^ 2) * (hd i j c + hd j i c)
  obtain ⟨a, b, l, u⟩ := ww_b F hi hj hc
  --> a : 0 < dLo i j;  b : dLo i j < dHi i j;  l : dLo i j ≤ ww i j c;  u : ww i j c ≤ dHi i j
  have w0 := a.trans_le l
  --> w0 : 0 < ww i j c
  obtain ⟨n0, B⟩ := (F20% F) i (by omega) j (by omega) x hx y hy
  --> n0 : 0 < subd i j;  B : cellFast i j x y = 0
  rw [cellFast_e] at B
  --> B : cellBad i j x y = 0
  have := newton 12 _ (fun w => cellF i j x y w) (by simp only [cellF, cost, cub, cubD]; apply Pol.mono; pol1; decide) n0 b l u B
  --> this : 0 ≤ cellF i j x y (ww i j c)
  have e : (dHi i j * dHi i j + dLo i j * dLo i j - 2 * ww i j c * ww i j c) / (dHi i j * dHi i j - dLo i j * dLo i j) = c := by
    rw [div_eq_iff (by nlinarith), mul_assoc 2, ww, Real.mul_self_sqrt (Real.sqrt_pos.1 w0).le]; /-> ⊢ … - 2 * ((dHi i j ^ 2 + dLo i j ^ 2 - c * (dHi i j ^ 2 - dLo i j ^ 2)) / 2) = c * … -/ ring
  have e1 : dLo j i = dLo i j := max_comm _ _
  have e2 : dHi j i = dHi i j := add_comm _ _
  have e3 : ww j i c = ww i j c := by simp only [ww, e1, e2]
  have S (A B w a e r p b f s q) (w0 : 0 < w) : cost A B c (w*a) (w*e) (r*p) (w*b) (w*f) (s*q) = w^2 * cost A B c a e (r*(p/w)) b f (s*(q/w)) := by
    unfold cost; rw [← mul_div_assoc (w^2)]; congr 1; field_simp; try ring
  simp only [cellF, e, S _ _ _ _ _ _ _ _ _ _ _ w0] at this
  simp only [hh, hd, uu, e1, e2, e3]
  generalize cost _ _ _ _ _ _ _ _ _ = K at this ⊢
  --> K : ℝ  ⊢ (long)
  generalize (ww i j c - dLo i j) / (dHi i j - dLo i j) = v at *
  --> v : ℝ
  --> this : 0 ≤ ww i j c * ww i j c * (ww i j c * (remV i j + remV j i - rho1 + c * (slE i j + slE j i)) + remZ i j - 2 * c * (cub i j v + cub j i v)) + (1 - c * c) * (dHi i j * dHi i j - dLo i j * dLo i j) / 4 * (cub i j v + cub j i v - ww i j c * (cubD i j v + cubD j i v) / (dHi i j - dLo i j)) - ww i j c * (ww i j c ^ 2 * K)
  --> ⊢ K ≤ … - 2 * c * (cub i j v / ww i j c + cub j i v / ww i j c) + (1 - c ^ 2) * ((dHi i j ^ 2 - dLo i j ^ 2) / (4 * ww i j c ^ 3) * (cub i j v - ww i j c * cubD i j v / (dHi i j - dLo i j)) + (dHi i j ^ 2 - dLo i j ^ 2) / (4 * ww i j c ^ 3) * (cub j i v - ww i j c * cubD j i v / (dHi i j - dLo i j)))
  rw [← sub_nonneg]; refine (div_nonneg this (pow_pos w0 3).le).trans (le_of_eq ?_)
  --> ⊢ (ww i j c * ww i j c * (ww i j c * (remV i j + remV j i - rho1 + c * (slE i j + slE j i)) + remZ i j - 2 * c * (cub i j v + cub j i v)) + (1 - c * c) * (dHi i j * dHi i j - dLo i j * dLo i j) / 4 * (cub i j v + cub j i v - ww i j c * (cubD i j v + cubD j i v) / (dHi i j - dLo i j)) - ww i j c * (ww i j c ^ 2 * K)) / ww i j c ^ 3 = … - K
  have := sub_pos.2 b
  --> this : 0 < dHi i j - dLo i j
  field_simp; ring
end
lemma cost_ok {A B : ℝ} (A0 : 0 < A) (D0 : 0 < A * B - gam * gam / 4) {m n : V} (hm : ‖m‖ = 1) (hn : ‖n‖ = 1) (a e h b f k u : ℝ) (P Q : V) :
    0 ≤ A * ‖P‖^2 + B * ‖Q‖^2 + gam * ⟪P, Q⟫ + 2*u*((a - h * ⟪m, n⟫) * ⟪P, m⟫ + (e+h) * ⟪P, n⟫ + (b - k * ⟪m, n⟫) * ⟪Q, n⟫ + (f+k) * ⟪Q, m⟫) + cost A B ⟪m, n⟫ a e h b f k * u^2 := by
  unfold cost
  --> ⊢ 0 ≤ … + (B * (a * a + e * e + 2 * a * e * ⟪m, n⟫ + (1 - ⟪m, n⟫ * ⟪m, n⟫) * h * (h + 2 * e)) + A * (b * b + f * f + 2 * b * f * ⟪m, n⟫ + (1 - ⟪m, n⟫ * ⟪m, n⟫) * k * (k + 2 * f)) - gam * ((a * b + e * f) * ⟪m, n⟫ + a * f + b * e + (1 - ⟪m, n⟫ * ⟪m, n⟫) * (a * k + b * h - ⟪m, n⟫ * h * k))) / (A * B - gam * gam / 4) * u ^ 2
  generalize eD : A * B - gam * gam / 4 = D at *
  --> D : ℝ;  eD : A * B - gam * gam / 4 = D;  D0 : 0 < D  ⊢ 0 ≤ … + … / D * u ^ 2
  have s (p q z w : ℝ) : 0 ≤ A*p^2 + B*q^2 + gam*p*q + 2*u*(p*z+q*w) + (B*z^2+A*w^2-gam*z*w)/D*u^2 := by
    have : 0 ≤ (A*p+gam*q/2+u*z)^2/A + (D*q+u*(A*w-gam*z/2))^2/(A*D) := by positivity
    obtain rfl : B = (D + gam*gam/4)/A := by field_simp; /-> ⊢ B * 4 * A = D * 4 + gam ^ 2 -/ linarith
    --> ⊢ 0 ≤ A * p ^ 2 + (D + gam * gam / 4) / A * q ^ 2 + gam * p * q + 2 * u * (p * z + q * w) + ((D + gam * gam / 4) / A * z ^ 2 + A * w ^ 2 - gam * z * w) / D * u ^ 2
    refine this.trans (le_of_eq ?_); field_simp; /-> ⊢ ((A * p * 2 + gam * q + 2 * u * z) ^ 2 * D + (q * 2 * D + u * (A * 2 * w - gam * z)) ^ 2) * 4 = 2 ^ 2 * (D * (A ^ 2 * p ^ 2 * 4 + q ^ 2 * (D * 4 + gam ^ 2) + A * p * gam * q * 4 + A * 2 * u * 4 * (p * z + q * w)) + u ^ 2 * (z ^ 2 * (D * 4 + gam ^ 2) + A ^ 2 * w ^ 2 * 4 - A * gam * z * w * 4)) -/ ring
  have v (Z W : V) : 0 ≤ A*‖P‖^2 + B*‖Q‖^2 + gam*⟪P,Q⟫ + 2*u*(⟪P,Z⟫+⟪Q,W⟫) + (B*⟪Z,Z⟫+A*⟪W,W⟫-gam*⟪Z,W⟫)/D*u^2 := by
    have t (k) := s (P k) (Q k) (Z k) (W k)
    --> t : ∀ (k : Fin 3), 0 ≤ A * P.ofLp k ^ 2 + B * Q.ofLp k ^ 2 + gam * P.ofLp k * Q.ofLp k + 2 * u * (P.ofLp k * Z.ofLp k + Q.ofLp k * W.ofLp k) + (B * Z.ofLp k ^ 2 + A * W.ofLp k ^ 2 - gam * Z.ofLp k * W.ofLp k) / D * u ^ 2
    simp only [norm3, inner3, Fin.sum_univ_three]; linear_combination t 0 + t 1 + t 2
  have := v ((a - h * ⟪m, n⟫) • m + (e+h) • n) ((b - k * ⟪m, n⟫) • n + (f+k) • m)
  --> this : 0 ≤ A * ‖P‖ ^ 2 + B * ‖Q‖ ^ 2 + gam * ⟪P, Q⟫ + 2 * u * (⟪P, (a - h * ⟪m, n⟫) • m + (e + h) • n⟫ + ⟪Q, (b - k * ⟪m, n⟫) • n + (f + k) • m⟫) + (B * ⟪(a - h * ⟪m, n⟫) • m + (e + h) • n, (a - h * ⟪m, n⟫) • m + (e + h) • n⟫ + A * ⟪(b - k * ⟪m, n⟫) • n + (f + k) • m, (b - k * ⟪m, n⟫) • n + (f + k) • m⟫ - gam * ⟪(a - h * ⟪m, n⟫) • m + (e + h) • n, (b - k * ⟪m, n⟫) • n + (f + k) • m⟫) / D * u ^ 2
  simp only [inner_add_left, inner_add_right, real_inner_smul_left, real_inner_smul_right] at this
  simp only [real_inner_self_eq_norm_sq, hm, hn, real_inner_comm m n] at this
  linear_combination this
def XF (i j : ℕ) (n x : V) : V := pl rG (fA · j) i ‖x‖ • un x + pl rG (fE · j) i ‖x‖ • n + hh i j ⟪n, un x⟫ • ‖x‖ • (n - ⟪n, un x⟫ • un x)
def XD (i j : ℕ) (c : ℝ) : ℝ := fM i j + slp rG (fA · j) i + c * slE i j + ((1-c^2) * hd i j c - 2*c*hh i j c)
lemma X_wd (F : Facts) {j} (hj : j ≤ nG) {n : V} (hn : ‖n‖ = 1) : ∃ d, WD (fun x => XF (ix x) j n x) d ∧ ∀ x ≠ 0, XD (ix x) j ⟪n, un x⟫ + ‖x‖⁻¹ ≤ d x := by
  have U : WD un fun x => 2 / ‖x‖ := by simpa using WD.unit 0
  have wn : WC fun x : V => ‖x‖ := by simpa using WC.norm 0
  have wc : WC fun x => ⟪n, un x⟫ := by simpa using (WC.unit 0).comp _ (innerSL ℝ n).contDiff
  have cb (x) := inn_le hn.le (un_le x)
  --> cb : ∀ (x : V), |⟪n, un x⟫| ≤ 1
  have T (i) (hi : i ≤ nG) : WD (fun x => hh i j ⟪n, un x⟫ • ‖x‖ • (n - ⟪n, un x⟫ • un x)) fun x => (1-⟪n, un x⟫^2) * hd i j ⟪n, un x⟫ - 2*⟪n, un x⟫*hh i j ⟪n, un x⟫ := by
    refine ((((WD.const n).sub (U.smul wc)).smul wn).smul (wc.compOn (g := hh i j) isClosed_Icc (fun x => abs_le.1 (cb x)) (by unfold hh cub uu ww; fun_prop) fun c k => (hh_d F hi hj (abs_le.2 k)).1)).congr ?_
    --> ⊢ ∀ᵐ (x : V), … = hh i j ⟪n, un x⟫ • ‖x‖ • (n - ⟪n, un x⟫ • un x) ∧ hh i j ⟪n, un x⟫ * (‖x‖ * (0 - (⟪n, un x⟫ * (2 / ‖x‖) + (fderiv ℝ (fun x => ⟪n, un x⟫) x) (un x))) + (fderiv ℝ (fun x => ‖x‖) x) (n - ⟪n, un x⟫ • un x)) + (fderiv ℝ (fun x => hh i j ⟪n, un x⟫) x) (‖x‖ • (n - ⟪n, un x⟫ • un x)) = …
    filter_upwards [ae_ne 0] with x x0
    --> x : V;  x0 : x ≠ 0
    obtain ⟨L, a, b⟩ := hd_un x0
    --> L : V →L[ℝ] V;  a : HasFDerivAt (fun x => un (x - 0)) L x
    --> b : ∀ (v : V), L v = ‖x - 0‖⁻¹ • (v - ⟪un (x - 0), v⟫ • un (x - 0))
    have c := hd_norm x0
    --> c : HasFDerivAt (fun x => ‖x - 0‖) ((innerSL ℝ) (un (x - 0))) x
    simp only [sub_zero] at a b c
    --> a : HasFDerivAt (fun x => un x) L x;  b : ∀ (v : V), L v = ‖x‖⁻¹ • (v - ⟪un x, v⟫ • un x)
    --> c : HasFDerivAt (fun x => ‖x‖) ((innerSL ℝ) (un x)) x
    have d : HasFDerivAt (fun x => ⟪n, un x⟫) _ x := (innerSL ℝ n).hasFDerivAt.comp x a
    --> d : HasFDerivAt (fun x => ⟪n, un x⟫) ((innerSL ℝ) n ∘SL L) x
    have e : HasFDerivAt (fun x => hh i j ⟪n, un x⟫) _ x := HasDerivAt.comp_hasFDerivAt (h₂ := hh i j) (f := fun x => ⟪n, un x⟫) x (hh_d F hi hj (cb x)).2.1 d
    --> e : HasFDerivAt (fun x => hh i j ⟪n, un x⟫) (hd i j ⟪n, un x⟫ • (innerSL ℝ) n ∘SL L) x
    have := norm_pos_iff.2 x0
    --> this : 0 < ‖x‖
    refine ⟨rfl, ?_⟩
    --> ⊢ hh i j ⟪n, un x⟫ * (‖x‖ * (0 - (⟪n, un x⟫ * (2 / ‖x‖) + (fderiv ℝ (fun x => ⟪n, un x⟫) x) (un x))) + (fderiv ℝ (fun x => ‖x‖) x) (n - ⟪n, un x⟫ • un x)) + (fderiv ℝ (fun x => hh i j ⟪n, un x⟫) x) (‖x‖ • (n - ⟪n, un x⟫ • un x)) = (1 - ⟪n, un x⟫ ^ 2) * hd i j ⟪n, un x⟫ - 2 * ⟪n, un x⟫ * hh i j ⟪n, un x⟫
    rw [c.fderiv, d.fderiv, e.fderiv]
    --> ⊢ hh i j ⟪n, un x⟫ * (‖x‖ * (0 - (⟪n, un x⟫ * (2 / ‖x‖) + ((innerSL ℝ) n ∘SL L) (un x))) + ((innerSL ℝ) (un x)) (n - ⟪n, un x⟫ • un x)) + (hd i j ⟪n, un x⟫ • (innerSL ℝ) n ∘SL L) (‖x‖ • (n - ⟪n, un x⟫ • un x)) = …
    simp [b, inner_sub_right, real_inner_smul_right, hn, un_norm x0, real_inner_comm n]
    --> ⊢ -(hh i j ⟪n, un x⟫ * (‖x‖ * (⟪n, un x⟫ * (2 / ‖x‖)))) + ‖x‖ * (hd i j ⟪n, un x⟫ * (‖x‖⁻¹ * (1 - ⟪n, un x⟫ * ⟪n, un x⟫))) = …
    field_simp; /-> ⊢ -(hh i j ⟪n, un x⟫ * ⟪n, un x⟫ * 2) + hd i j ⟪n, un x⟫ * (1 - ⟪n, un x⟫ ^ 2) = hd i j ⟪n, un x⟫ * (1 - ⟪n, un x⟫ ^ 2) - hh i j ⟪n, un x⟫ * ⟪n, un x⟫ * 2 -/ ring
  refine ⟨_, ((U.plin un_le (gG F) (fA · j)).add ((WD.const n).plin (fun _ => hn.le) (gG F) (fE · j))).add (WD.piece (gG F) T fun i _ => ⟨0, fun x x0 => ?_⟩), fun x x0 => ?_⟩
  --> i : ℕ;  x✝ : i < nG;  x : V;  x0 : x ≠ 0
  --> ⊢ |⟪un x, hh (i + 1) j ⟪n, un x⟫ • ‖x‖ • (n - ⟪n, un x⟫ • un x) - hh i j ⟪n, un x⟫ • ‖x‖ • (n - ⟪n, un x⟫ • un x)⟫| ≤ 0 * |‖x‖ - rG (i + 1)|
  · simp [inner_sub_right, real_inner_smul_right, un_norm x0, real_inner_comm n]
  --> x : V;  x0 : x ≠ 0
  --> ⊢ XD (ix x) j ⟪n, un x⟫ + ‖x‖⁻¹ ≤ pl rG (fun x => fA x j) (idx rG nG ‖x‖) ‖x‖ * (2 / ‖x‖) + slp rG (fun x => fA x j) (idx rG nG ‖x‖) * ⟪un x, un x⟫ + (pl rG (fun x => fE x j) (idx rG nG ‖x‖) ‖x‖ * 0 + slp rG (fun x => fE x j) (idx rG nG ‖x‖) * ⟪un x, n⟫) + ((1 - ⟪n, un x⟫ ^ 2) * hd (idx rG nG ‖x‖) j ⟪n, un x⟫ - 2 * ⟪n, un x⟫ * hh (idx rG nG ‖x‖) j ⟪n, un x⟫)
  obtain ⟨a, -, m, -⟩ := (F18% F) j (by omega)
  --> a : fA (nG + 1) j = fA nG j;  m : fM nG j ≤ 0
  have f := ((F19% F) _ (ix_lt x) j (by omega)).2.2
  --> f : ∀ x_1 < 2, fM (ix x) j * rG (ix x + x_1) ≤ 2 * fA (ix x + x_1) j - 1
  have f0 := f 0 (by simp); have f1 := f 1 (by simp)
  --> f0 : fM (ix x) j * rG (ix x + 0) ≤ 2 * fA (ix x + 0) j - 1
  --> f1 : fM (ix x) j * rG (ix x + 1) ≤ 2 * fA (ix x + 1) j - 1
  rw [add_zero] at f0
  --> f0 : fM (ix x) j * rG (ix x) ≤ 2 * fA (ix x) j - 1
  have : fM (ix x) j ≤ (2 * pl rG (fA · j) (ix x) ‖x‖ - 1) / ‖x‖ := by
    obtain ⟨θ, t0, t1, k, e⟩ := plc F x
    --> θ : ℝ;  t0 : 0 ≤ θ;  t1 : 0 ≤ 1 - θ
    --> k : ‖x‖ = (1 - θ) * rG (ix x) + θ * rG (ix x + 1) ∨ ix x = nG ∧ θ = 0
    --> e : ∀ (a : ℕ → ℝ), a (nG + 1) = a nG → pl rG a (ix x) ‖x‖ = (1 - θ) * a (ix x) + θ * a (ix x + 1)
    rw [le_div_iff₀ (norm_pos_iff.2 x0), e (fA · j) a]
    --> ⊢ fM (ix x) j * ‖x‖ ≤ 2 * ((1 - θ) * fA (ix x) j + θ * fA (ix x + 1) j) - 1
    rcases k with k | ⟨k, rfl⟩
    --> k : ‖x‖ = (1 - θ) * rG (ix x) + θ * rG (ix x + 1)
    · rw [k]; /-> ⊢ fM (ix x) j * ((1 - θ) * rG (ix x) + θ * rG (ix x + 1)) ≤ … -/ linear_combination (1-θ) * f0 + θ * f1
    --> k : ix x = nG;  t0 : 0 ≤ 0;  t1 : 0 ≤ 1 - 0
    --> e : ∀ (a : ℕ → ℝ), a (nG + 1) = a nG → pl rG a (ix x) ‖x‖ = (1 - 0) * a (ix x) + 0 * a (ix x + 1)
    --> ⊢ fM (ix x) j * ‖x‖ ≤ 2 * ((1 - 0) * fA (ix x) j + 0 * fA (ix x + 1) j) - 1
    · rw [← k] at m; /-> m : fM (ix x) j ≤ 0 -/ nlinarith [ix_lo F x]
  simp only [XD, real_inner_comm n, ix, slE, slp, real_inner_self_eq_norm_sq, un_norm x0] at this ⊢
  --> this : fM (idx rG nG ‖x‖) j ≤ (2 * pl rG (fun x => fA x j) (idx rG nG ‖x‖) ‖x‖ - 1) / ‖x‖  ⊢ (long)
  linear_combination this
lemma X_corner (F : Facts) {j} (hj : j ≤ nG) (n x P : V) (u : ℝ) : ∃ z < 2, u * ((fA (ix x+z) j - rG (ix x+z) * hh (ix x) j ⟪n, un x⟫ * ⟪n, un x⟫) * ⟪P, un x⟫ + (fE (ix x+z) j + rG (ix x+z) * hh (ix x) j ⟪n, un x⟫) * ⟪P, n⟫) ≤ u * ⟪P, XF (ix x) j n x⟫ := by
  obtain ⟨θ, t0, t1, k, e⟩ := plc F x
  --> θ : ℝ;  t0 : 0 ≤ θ;  t1 : 0 ≤ 1 - θ
  --> k : ‖x‖ = (1 - θ) * rG (ix x) + θ * rG (ix x + 1) ∨ ix x = nG ∧ θ = 0
  --> e : ∀ (a : ℕ → ℝ), a (nG + 1) = a nG → pl rG a (ix x) ‖x‖ = (1 - θ) * a (ix x) + θ * a (ix x + 1)
  obtain ⟨a, b, -, h⟩ := (F18% F) j (by omega)
  --> a : fA (nG + 1) j = fA nG j;  b : fE (nG + 1) j = fE nG j;  h : ∀ k < 4, fH nG j k = 0
  have (f : ℕ → ℝ) (r) (e : r = (1-θ) * f 0 + θ * f 1) : ∃ z < 2, f z ≤ r := by
    rcases le_total (f 0) (f 1) with c | c
    --> c : f 0 ≤ f 1
    exacts [⟨0, by simp, by nlinarith⟩, ⟨1, by simp, by nlinarith⟩]
  apply this
  --> ⊢ u * ⟪P, XF (ix x) j n x⟫ = (1 - θ) * (u * ((fA (ix x + 0) j - rG (ix x + 0) * hh (ix x) j ⟪n, un x⟫ * ⟪n, un x⟫) * ⟪P, un x⟫ + (fE (ix x + 0) j + rG (ix x + 0) * hh (ix x) j ⟪n, un x⟫) * ⟪P, n⟫)) + θ * (u * ((fA (ix x + 1) j - rG (ix x + 1) * hh (ix x) j ⟪n, un x⟫ * ⟪n, un x⟫) * ⟪P, un x⟫ + (fE (ix x + 1) j + rG (ix x + 1) * hh (ix x) j ⟪n, un x⟫) * ⟪P, n⟫))
  simp only [XF, e (fA · j) a, e (fE · j) b, inner_add_right, inner_sub_right, real_inner_smul_right, add_zero]
  --> ⊢ u * (((1 - θ) * fA (ix x) j + θ * fA (ix x + 1) j) * ⟪P, un x⟫ + ((1 - θ) * fE (ix x) j + θ * fE (ix x + 1) j) * ⟪P, n⟫ + hh (ix x) j ⟪n, un x⟫ * (‖x‖ * (⟪P, n⟫ - ⟪n, un x⟫ * ⟪P, un x⟫))) = (1 - θ) * (u * ((fA (ix x) j - rG (ix x) * hh (ix x) j ⟪n, un x⟫ * ⟪n, un x⟫) * ⟪P, un x⟫ + (fE (ix x) j + rG (ix x) * hh (ix x) j ⟪n, un x⟫) * ⟪P, n⟫)) + …
  rcases k with k | ⟨k, rfl⟩
  --> k : ‖x‖ = (1 - θ) * rG (ix x) + θ * rG (ix x + 1)
  · rw [k]; /-> ⊢ u * (… + hh (ix x) j ⟪n, un x⟫ * (((1 - θ) * rG (ix x) + θ * rG (ix x + 1)) * (⟪P, n⟫ - ⟪n, un x⟫ * ⟪P, un x⟫))) = … -/ ring
  --> k : ix x = nG;  t0 : 0 ≤ 0;  t1 : 0 ≤ 1 - 0
  --> e : ∀ (a : ℕ → ℝ), a (nG + 1) = a nG → pl rG a (ix x) ‖x‖ = (1 - 0) * a (ix x) + 0 * a (ix x + 1)
  --> this : ∀ (f : ℕ → ℝ) (r : ℝ), r = (1 - 0) * f 0 + 0 * f 1 → ∃ z < 2, f z ≤ r
  --> ⊢ u * (((1 - 0) * fA (ix x) j + 0 * fA (ix x + 1) j) * ⟪P, un x⟫ + ((1 - 0) * fE (ix x) j + 0 * fE (ix x + 1) j) * ⟪P, n⟫ + …) = (1 - 0) * … + 0 * …
  · simp [k, hh, cub, h]
def J2 (x y s : V) (u : ℝ) (P Q S : V) : ℝ := 0.43 * wF x y * ‖Q‖^2 + (wF x y / 43 + 0.1 * st wS x y) * u^2 + -0.2 * (1-nu) * wF x y * u^2 * ‖s‖⁻¹
def J3 (x y s : V) (u : ℝ) (P Q S : V) : ℝ := -(XD (ix x) (ix y) ⟪un y, un x⟫ * u^2 + 2 * u * ⟪P, XF (ix x) (ix y) (un y) x⟫) + -u^2 * ‖x‖⁻¹
lemma J2_pos (F : Facts) {ψ} (h : TF ψ) : Pos (ev J2 ψ) := by
  have := h.lb; have := h.Gl dS; have := h.Gl d2
  --> this✝¹ : LB ψ;  this✝ : LB (GD ψ dS);  this : LB (GD ψ d2)
  have a : Pos fun y : Y => st wS y.1.2 y.1.1 * ψ y^2 + 2 * ψ y * wF y.1.2 y.1.1 * ⟪GD ψ d2 y, un y.2⟫ := by
    refine fibre h l2 d2 (fun _ => rfl) (fun y v => ((v, y.1.2), y.2)) (by simp [d2, up, l2]) (RD.i (by rd h)) (.of_forall fun y u hu e1 e2 => ⟨_, ((WD.const (-un y.2)).plin (fun _ => by simpa using un_le _) (gG F) (wFar (ix y.1.2))).pos hu, .of_forall fun v => ?_⟩)
    --> y : Y;  u : V → ℝ;  hu : TF u;  e1 : ∀ (v : V), ψ ((v, y.1.2), y.2) = u v
    --> e2 : ∀ (v : V), GD ψ d2 ((v, y.1.2), y.2) = gr u v;  v : V
    --> ⊢ -((pl rG (wFar (ix y.1.2)) (idx rG nG ‖v‖) ‖v‖ * 0 + slp rG (wFar (ix y.1.2)) (idx rG nG ‖v‖) * ⟪un v, -un y.2⟫) * u v ^ 2 + 2 * u v * ⟪gr u v, pl rG (wFar (ix y.1.2)) (idx rG nG ‖v‖) ‖v‖ • -un y.2⟫) ≤ st wS ((v, y.1.2), y.2).1.2 ((v, y.1.2), y.2).1.1 * ψ ((v, y.1.2), y.2) ^ 2 + 2 * ψ ((v, y.1.2), y.2) * wF ((v, y.1.2), y.2).1.2 ((v, y.1.2), y.2).1.1 * ⟪GD ψ d2 ((v, y.1.2), y.2), un ((v, y.1.2), y.2).2⟫
    obtain ⟨-, p, q⟩ := wF_b F y.1.2 v
    --> p : wFar (ix y.1.2) (ix v) ≤ wF y.1.2 v;  q : wF y.1.2 v ≤ wFar (ix y.1.2) (ix v + 1)
    have : 0 ≤ st wS y.1.2 v := div_nonneg (by linarith) (sub_nonneg.2 ((gG' F).s _ (ix_lt v)).le)
    have := mul_le_mul_of_nonneg_left (le_of_abs_le (inn_le (un_le v) (un_le y.2))) this
    --> this : st wS y.1.2 v * ⟪un v, un y.2⟫ ≤ st wS y.1.2 v * 1
    simp only [e1, e2, st, wS, wF, ix, real_inner_smul_right, inner_neg_right] at this ⊢
    --> this : slp rG (wFar (idx rG nG ‖y.1.2‖)) (idx rG nG ‖v‖) * ⟪un v, un y.2⟫ ≤ slp rG (wFar (idx rG nG ‖y.1.2‖)) (idx rG nG ‖v‖) * 1
    --> ⊢ -((pl rG (wFar (idx rG nG ‖y.1.2‖)) (idx rG nG ‖v‖) ‖v‖ * 0 + slp rG (wFar (idx rG nG ‖y.1.2‖)) (idx rG nG ‖v‖) * -⟪un v, un y.2⟫) * u v ^ 2 + 2 * u v * (pl rG (wFar (idx rG nG ‖y.1.2‖)) (idx rG nG ‖v‖) ‖v‖ * -⟪gr u v, un y.2⟫)) ≤ slp rG (wFar (idx rG nG ‖y.1.2‖)) (idx rG nG ‖v‖) * u v ^ 2 + 2 * u v * pl rG (wFar (idx rG nG ‖y.1.2‖)) (idx rG nG ‖v‖) ‖v‖ * ⟪gr u v, un y.2⟫
    linear_combination u v^2 * this
  have b : Pos fun y : Y => -2 * ψ y * wF y.1.2 y.1.1 * ⟪GD ψ dS y, un y.2⟫ + -2 * wF y.1.2 y.1.1 * ψ y^2 * ‖y.2‖⁻¹ := by
    refine fibre h lS dS (fun _ => rfl) (fun y v => (y.1, v)) (by simp [lS]) (.fun_add (RD.i (by rd h)) (RD.c1 (by rd h) lS dS fun _ => rfl)) (.of_forall fun y u hu e1 e2 => ⟨_, ((WD.unit 0).pos hu).mul ((wF_b F y.1.2 y.1.1).1.trans (wF_b F _ _).2.1), .of_forall fun v => ?_⟩)
    --> y : Y;  u : V → ℝ;  hu : TF u;  e1 : ∀ (v : V), ψ (y.1, v) = u v
    --> e2 : ∀ (v : V), GD ψ dS (y.1, v) = gr u v;  v : V
    --> ⊢ wF y.1.2 y.1.1 * -(2 / ‖v - 0‖ * u v ^ 2 + 2 * u v * ⟪gr u v, un (v - 0)⟫) ≤ -2 * ψ (y.1, v) * wF (y.1, v).1.2 (y.1, v).1.1 * ⟪GD ψ dS (y.1, v), un (y.1, v).2⟫ + -2 * wF (y.1, v).1.2 (y.1, v).1.1 * ψ (y.1, v) ^ 2 * ‖(y.1, v).2‖⁻¹
    simp only [e1, e2, sub_zero]; apply le_of_eq; /-> ⊢ wF y.1.2 y.1.1 * -(2 / ‖v‖ * u v ^ 2 + 2 * u v * ⟪gr u v, un v⟫) = -2 * u v * wF y.1.2 y.1.1 * ⟪gr u v, un v⟫ + -2 * wF y.1.2 y.1.1 * u v ^ 2 * ‖v‖⁻¹ -/ ring
  unfold ev J2
  --> ⊢ Pos fun y => 0.43 * wF y.1.2 y.1.1 * ‖GD ψ d2 y + (nu - 1) • GD ψ dS y‖ ^ 2 + (wF y.1.2 y.1.1 / 43 + 0.1 * st wS y.1.2 y.1.1) * ψ y ^ 2 + -0.2 * (1 - nu) * wF y.1.2 y.1.1 * ψ y ^ 2 * ‖y.2‖⁻¹
  refine ((a.add (b.mul (c := 1-nu) (by norm_num [nu]))).mul (c := 0.1) (by norm_num)).mono (.fun_add (RD.i (by rd h)) (RD.c1 (by rd h) lS dS fun _ => rfl)) (.of_forall fun y => ?_)
  --> y : Y
  --> ⊢ 0.1 * (st wS y.1.2 y.1.1 * ψ y ^ 2 + 2 * ψ y * wF y.1.2 y.1.1 * ⟪GD ψ d2 y, un y.2⟫ + (1 - nu) * (-2 * ψ y * wF y.1.2 y.1.1 * ⟪GD ψ dS y, un y.2⟫ + -2 * wF y.1.2 y.1.1 * ψ y ^ 2 * ‖y.2‖⁻¹)) ≤ …
  have w0 := (wF_b F y.1.2 y.1.1).1.trans (wF_b F _ _).2.1
  --> w0 : 0 ≤ wF y.1.2 y.1.1
  have := sq_compl (k := 43/100) (by norm_num) (GD ψ d2 y + (nu-1) • GD ψ dS y) (un y.2) (-ψ y / 10)
  --> this : 0 ≤ 43 / 100 * ‖GD ψ d2 y + (nu - 1) • GD ψ dS y‖ ^ 2 + 2 * (-ψ y / 10) * ⟪GD ψ d2 y + (nu - 1) • GD ψ dS y, un y.2⟫ + ‖un y.2‖ ^ 2 / (43 / 100) * (-ψ y / 10) ^ 2
  grw [un_le] at this
  --> this : 0 ≤ … + 1 ^ 2 / (43 / 100) * (-ψ y / 10) ^ 2
  simp only [inner_add_left, real_inner_smul_left] at this
  --> this : 0 ≤ … + 2 * (-ψ y / 10) * (⟪GD ψ d2 y, un y.2⟫ + (nu - 1) * ⟪GD ψ dS y, un y.2⟫) + …
  linear_combination wF y.1.2 y.1.1 * this
lemma J3_pos (F : Facts) {ψ} (h : TF ψ) : Pos (ev J3 ψ) := by
  have := h.lb; have := h.Gl dS; have := h.Gl d1
  --> this✝¹ : LB ψ;  this✝ : LB (GD ψ dS);  this : LB (GD ψ d1)
  have lc : LB fun y : Y => ⟪un y.1.1, un y.1.2⟫ := by fun_prop
  have L (g : ℝ → ℝ) (m : Measurable g) (c : ∀ c, |c| ≤ 1 → ContinuousAt g c) : LB fun y : Y => g ⟪un y.1.1, un y.1.2⟫ := by
    obtain ⟨C, b⟩ := isCompact_Icc.exists_bound_of_continuousOn (f := g) fun x (k : x ∈ Icc (-1) 1) => (c x (abs_le.2 k)).continuousWithinAt
    --> C : ℝ;  b : ∀ x ∈ Icc (-1) 1, ‖g x‖ ≤ C
    exact ⟨m.comp lc.m, fun _ => ⟨C, fun y _ => b _ (abs_le.1 (inn_le (un_le _) (un_le _)))⟩⟩
  have L1 (i hi j hj) := L (hh i j) (by unfold hh cub uu ww; fun_prop) fun c k => (hh_d F hi hj k).1.continuousAt
  --> L1 : ∀ i ≤ nG, ∀ j ≤ nG, LB fun y => hh i j ⟪un y.1.1, un y.1.2⟫
  have L2 (i hi j hj) := L (hd i j) (by unfold hd cub cubD uu ww; fun_prop) fun c k => (hh_d F hi hj k).2.2
  --> L2 : ∀ i ≤ nG, ∀ j ≤ nG, LB fun y => hd i j ⟪un y.1.1, un y.1.2⟫
  have m1 : LB fun y : Y => y.1.2 := by fun_prop
  have m2 : LB fun y : Y => y.1.1 := by fun_prop
  obtain ⟨X, lX, eX⟩ : ∃ X : Y → V, LB X ∧ ∀ y : Y, XF (ix y.1.2) (ix y.1.1) (un y.1.1) y.1.2 = X y :=
    ⟨_, m1.ix2 m2 (fun i j y => XF i j (un y.1.1) y.1.2) fun i a j b => .add (by unfold pl; fun_prop) (.smul (L1 i a j b) (by fun_prop)), fun _ => rfl⟩
  obtain ⟨D, lD, eD⟩ : ∃ X : Y → ℝ, LB X ∧ ∀ y : Y, XD (ix y.1.2) (ix y.1.1) ⟪un y.1.1, un y.1.2⟫ = X y :=
    ⟨_, m1.ix2 m2 (fun i j y => XD i j ⟪un y.1.1, un y.1.2⟫) fun i a j b => .add (by fun_prop) (.sub (.mul (by fun_prop) (L2 i a j b)) (.mul (by fun_prop) (L1 i a j b))), fun _ => rfl⟩
  have a : Pos fun y : Y => -(D y * ψ y^2 + 2 * ψ y * ⟪GD ψ d1 y, X y⟫) + -ψ y^2 * ‖y.1.2‖⁻¹ := by
    refine fibre h l1 d1 (fun _ => rfl) (fun y v => ((y.1.1, v), y.2)) (by simp [d1, up, l1]) (.fun_add (RD.i (by rd h)) (RD.c1 (by rd h) l1 d1 fun _ => rfl)) ?_
    --> ⊢ ∀ᵐ (y : Y), ∀ (u : V → ℝ), TF u → (∀ (v : V), ψ ((y.1.1, v), y.2) = u v) → (∀ (v : V), GD ψ d1 ((y.1.1, v), y.2) = gr u v) → ∃ g, Pos g ∧ ∀ᵐ (v : V), g v ≤ -(D ((y.1.1, v), y.2) * ψ ((y.1.1, v), y.2) ^ 2 + 2 * ψ ((y.1.1, v), y.2) * ⟪GD ψ d1 ((y.1.1, v), y.2), X ((y.1.1, v), y.2)⟫) + -ψ ((y.1.1, v), y.2) ^ 2 * ‖((y.1.1, v), y.2).1.2‖⁻¹
    filter_upwards [ae_L l2 d2 fun _ => rfl] with y (y0 : y.1.1 ≠ 0) u hu e1 e2
    --> y : Y;  y0 : y.1.1 ≠ 0;  u : V → ℝ;  hu : TF u;  e1 : ∀ (v : V), ψ ((y.1.1, v), y.2) = u v
    --> e2 : ∀ (v : V), GD ψ d1 ((y.1.1, v), y.2) = gr u v
    --> ⊢ ∃ g, Pos g ∧ ∀ᵐ (v : V), g v ≤ … + -ψ ((y.1.1, v), y.2) ^ 2 * ‖v‖⁻¹
    obtain ⟨d, w, b⟩ := X_wd F (j := ix y.1.1) idx_le (un_norm y0)
    --> d : V → ℝ;  w : WD (fun x => XF (ix x) (ix y.1.1) (un y.1.1) x) d
    --> b : ∀ (x : V), x ≠ 0 → XD (ix x) (ix y.1.1) ⟪un y.1.1, un x⟫ + ‖x‖⁻¹ ≤ d x
    refine ⟨_, w.pos hu, (ae_ne 0).mono fun v v0 => ?_⟩
    --> v : V;  v0 : v ≠ 0  ⊢ -(d v * u v ^ 2 + 2 * u v * ⟪gr u v, XF (ix v) (ix y.1.1) (un y.1.1) v⟫) ≤ …
    simp only [e1, e2, ← eX, ← eD]; /-> ⊢ … ≤ -(XD (ix v) (ix y.1.1) ⟪un y.1.1, un v⟫ * u v ^ 2 + 2 * u v * ⟪gr u v, XF (ix v) (ix y.1.1) (un y.1.1) v⟫) + -u v ^ 2 * ‖v‖⁻¹ -/ linear_combination u v^2 * b v v0
  have b : Pos fun y : Y => -2 * ψ y * ⟪GD ψ dS y, X y⟫ := by
    refine fibre h lS dS (fun _ => rfl) (fun y v => (y.1, v)) (by simp [lS]) (RD.i (by rd h)) (.of_forall fun y u hu e1 e2 => ⟨_, (WD.const (X y)).pos hu, .of_forall fun v => ?_⟩)
    --> y : Y;  u : V → ℝ;  hu : TF u;  e1 : ∀ (v : V), ψ (y.1, v) = u v
    --> e2 : ∀ (v : V), GD ψ dS (y.1, v) = gr u v;  v : V
    --> ⊢ -(0 * u v ^ 2 + 2 * u v * ⟪gr u v, X y⟫) ≤ -2 * ψ (y.1, v) * ⟪GD ψ dS (y.1, v), X (y.1, v)⟫
    simp only [e1, e2, ← eX]; apply le_of_eq; /-> ⊢ -(0 * u v ^ 2 + 2 * u v * ⟪gr u v, XF (ix y.1.2) (ix y.1.1) (un y.1.1) y.1.2⟫) = -2 * u v * ⟪gr u v, XF (ix y.1.2) (ix y.1.1) (un y.1.1) y.1.2⟫ -/ ring
  refine (a.add (b.mul (c := nu) (by norm_num [nu]))).congr fun y => ?_
  --> y : Y
  --> ⊢ -(D y * ψ y ^ 2 + 2 * ψ y * ⟪GD ψ d1 y, X y⟫) + -ψ y ^ 2 * ‖y.1.2‖⁻¹ + nu * (-2 * ψ y * ⟪GD ψ dS y, X y⟫) = ev J3 ψ y
  simp only [ev, J3, eX, eD, inner_add_left, real_inner_smul_left]; /-> ⊢ … = -(D y * ψ y ^ 2 + 2 * ψ y * (⟪GD ψ d1 y, X y⟫ + nu * ⟪GD ψ dS y, X y⟫)) + -ψ y ^ 2 * ‖y.1.2‖⁻¹ -/ ring
def JJ (x y s : V) (u : ℝ) (P Q S : V) : ℝ := J1 x y s u P Q S + (J2 x y s u P Q S + J3 x y s u P Q S)
def QQ (x y s : V) (u : ℝ) (P Q S : V) : ℝ := ‖P‖^2/2 + ‖Q‖^2/2 + gam * ⟪P, Q⟫ + kpi * ‖S‖^2 + (-‖x‖⁻¹ - ‖y‖⁻¹ + ‖x-y‖⁻¹ + ‖s+y‖⁻¹ - ‖s+y-x‖⁻¹ - ‖s‖⁻¹ - rho1) * u^2
lemma JJ_le (F : Facts) {x y : V} (x0 : x ≠ 0) (y0 : y ≠ 0) (xy : x ≠ y) (r : V) (u : ℝ) (P Q S : V) : JJ x y (r-y) u P Q S + JJ y x (r-x) u Q P S ≤ QQ x y (r-y) u P Q S := by
  wlog ji : ix y ≤ ix x generalizing x y P Q
  --> this : ∀ {x y : V}, x ≠ 0 → y ≠ 0 → x ≠ y → ∀ (P Q : V), ix y ≤ ix x → JJ x y (r - y) u P Q S + JJ y x (r - x) u Q P S ≤ QQ x y (r - y) u P Q S
  --> ji : ¬ix y ≤ ix x
  · have := this y0 x0 xy.symm Q P (by omega)
    --> this : JJ y x (r - x) u Q P S + JJ x y (r - y) u P Q S ≤ QQ y x (r - x) u Q P S
    simp only [QQ, sub_add_cancel, norm_sub_rev y x, real_inner_comm P Q] at this ⊢; /-> this : … ≤ ‖Q‖ ^ 2 / 2 + ‖P‖ ^ 2 / 2 + gam * ⟪P, Q⟫ + kpi * ‖S‖ ^ 2 + (-‖y‖⁻¹ - ‖x‖⁻¹ + ‖x - y‖⁻¹ + ‖r‖⁻¹ - ‖r - y‖⁻¹ - ‖r - x‖⁻¹ - rho1) * u ^ 2  ⊢ … ≤ ‖P‖ ^ 2 / 2 + ‖Q‖ ^ 2 / 2 + gam * ⟪P, Q⟫ + kpi * ‖S‖ ^ 2 + (-‖x‖⁻¹ - ‖y‖⁻¹ + ‖x - y‖⁻¹ + ‖r‖⁻¹ - ‖r - x‖⁻¹ - ‖r - y‖⁻¹ - rho1) * u ^ 2 -/ linarith
  --> ji : ix y ≤ ix x
  have hi : ix x ≤ nG := idx_le
  have hj : ix y ≤ nG := idx_le
  obtain ⟨a, a2, ha⟩ := X_corner F hj (un y) x P u
  --> a : ℕ;  a2 : a < 2
  --> ha : u * ((fA (ix x + a) (ix y) - rG (ix x + a) * hh (ix x) (ix y) ⟪un y, un x⟫ * ⟪un y, un x⟫) * ⟪P, un x⟫ + (fE (ix x + a) (ix y) + rG (ix x + a) * hh (ix x) (ix y) ⟪un y, un x⟫) * ⟪P, un y⟫) ≤ u * ⟪P, XF (ix x) (ix y) (un y) x⟫
  obtain ⟨b, b2, hb⟩ := X_corner F hi (un x) y Q u
  --> b : ℕ;  b2 : b < 2
  --> hb : u * ((fA (ix y + b) (ix x) - rG (ix y + b) * hh (ix y) (ix x) ⟪un x, un y⟫ * ⟪un x, un y⟫) * ⟪Q, un y⟫ + (fE (ix y + b) (ix x) + rG (ix y + b) * hh (ix y) (ix x) ⟪un x, un y⟫) * ⟪Q, un x⟫) ≤ u * ⟪Q, XF (ix y) (ix x) (un x) y⟫
  have hc := inn_le (un_le x) (un_le y)
  --> hc : |⟪un x, un y⟫| ≤ 1
  have K := (cell_ok F hi hj hc a2 b2).resolve_right (by omega)
  obtain ⟨A0, D0, -⟩ := (F19% F) _ (ix_lt x) _ (ix_lt y)
  --> A0 : 0 < remA (ix x) (ix y);  D0 : 0 < remA (ix x) (ix y) * remA (ix y) (ix x) - gam * gam / 4
  have C := (cost_ok A0 D0 (un_norm x0) (un_norm y0) _ _ _ _ _ _ u P Q).trans (add_le_add le_rfl (mul_le_mul_of_nonneg_right K (sq_nonneg u)))
  have sh : share (ix y) (ix x) = 1 - share (ix x) (ix y) := by unfold share; /-> ⊢ (if ix y < ix x then 1 else if ix y = ix x then 0.5 else 0) = 1 - if ix x < ix y then 1 else if ix x = ix y then 0.5 else 0 -/ split_ifs <;> first | omega | norm_num
  have z (x y) : z3 (ix x) (ix y) ≤ share (ix x) (ix y) := by
    unfold z3; split_ifs
    --> h✝ : mode (ix x) (ix y) = 0  ⊢ share (ix x) (ix y) - wFar (ix x) (ix y) ≤ share (ix x) (ix y)
    · linarith [(wF_b F x y).1]
    --> h✝ : ¬mode (ix x) (ix y) = 0  ⊢ 0 ≤ share (ix x) (ix y)
    · unfold share; /-> ⊢ 0 ≤ if ix x < ix y then 1 else if ix x = ix y then 0.5 else 0 -/ split_ifs <;> norm_num
  have z0 : 0 ≤ 1 - z3 (ix x) (ix y) - z3 (ix y) (ix x) := by linarith [z x y, z y x]
  have Z : remZ (ix x) (ix y) / ww (ix x) (ix y) ⟪un x, un y⟫ ≤ (1 - z3 (ix x) (ix y) - z3 (ix y) (ix x)) / ‖x-y‖ := by
    unfold remZ; split_ifs with c
    swap; /-> c : ¬(ix x < nG ∧ ix y < nG)  ⊢ 0 / ww (ix x) (ix y) ⟪un x, un y⟫ ≤ (1 - z3 (ix x) (ix y) - z3 (ix y) (ix x)) / ‖x - y‖ -/ · rw [zero_div]; /-> ⊢ 0 ≤ (1 - z3 (ix x) (ix y) - z3 (ix y) (ix x)) / ‖x - y‖ -/ positivity
    --> c : ix x < nG ∧ ix y < nG
    --> ⊢ … / ww (ix x) (ix y) ⟪un x, un y⟫ ≤ (1 - z3 (ix x) (ix y) - z3 (ix y) (ix x)) / ‖x - y‖
    refine div_le_div_of_nonneg_left z0 (by simpa [sub_eq_zero]) (Real.le_sqrt_of_sq_le ?_)
    --> ⊢ ‖x - y‖ ^ 2 ≤ (dHi (ix x) (ix y) ^ 2 + dLo (ix x) (ix y) ^ 2 - ⟪un x, un y⟫ * (dHi (ix x) (ix y) ^ 2 - dLo (ix x) (ix y) ^ 2)) / 2
    have := ix_hi c.1; have := ix_hi c.2; have := ix_lo F x; have := ix_lo F y
    --> this✝² : ‖x‖ < rG (ix x + 1);  this✝¹ : ‖y‖ < rG (ix y + 1);  this✝ : rG (ix x) ≤ ‖x‖
    --> this : rG (ix y) ≤ ‖y‖
    have p : (‖x‖+‖y‖)^2 ≤ dHi (ix x) (ix y)^2 := by unfold dHi; /-> ⊢ (‖x‖ + ‖y‖) ^ 2 ≤ (rG (ix x + 1) + rG (ix y + 1)) ^ 2 -/ gcongr
    have q : (‖x‖-‖y‖)^2 ≤ dLo (ix x) (ix y)^2 := sq_le_sq' (neg_le.1 (le_max_of_le_right (by linarith))) (le_max_of_le_left (by linarith))
    have e : ⟪x, y⟫ = ‖x‖ * (‖y‖ * ⟪un x, un y⟫) := by rw [← real_inner_smul_right, ← real_inner_smul_left, smul_un, smul_un]
    have c1 : 0 ≤ 1 - ⟪un x, un y⟫ := by linarith [abs_le.1 hc]
    have c2 : 0 ≤ 1 + ⟪un x, un y⟫ := by linarith [abs_le.1 hc]
    rw [norm_sub_sq_real, e]; /-> ⊢ ‖x‖ ^ 2 - 2 * (‖x‖ * (‖y‖ * ⟪un x, un y⟫)) + ‖y‖ ^ 2 ≤ … -/ linear_combination (1 - ⟪un x, un y⟫)/2 * p + (1 + ⟪un x, un y⟫)/2 * q
  have e (x y : V) : r - y - (x-y) = r-x := by abel
  simp only [JJ, J1, J2, J3, QQ, XD, st, dC, sh, e, sub_neg_eq_add, sub_add_cancel, norm_sub_rev y x, real_inner_comm (un x) (un y), norm_add_sq_real, real_inner_smul_right, norm_smul, un_norm x0, un_norm y0, mul_one, Real.norm_eq_abs, sq_abs, slp] at ha ⊢
  --> ha : u * ((fA (ix x + a) (ix y) - rG (ix x + a) * hh (ix x) (ix y) ⟪un x, un y⟫ * ⟪un x, un y⟫) * ⟪P, un x⟫ + (fE (ix x + a) (ix y) + rG (ix x + a) * hh (ix x) (ix y) ⟪un x, un y⟫) * ⟪P, un y⟫) ≤ u * ⟪P, XF (ix x) (ix y) (un y) x⟫
  --> ⊢ (long)
  simp only [remA, remB, remV] at C
  linear_combination C + 2 * ha + 2 * hb + u^2 * Z + 0.43 * ‖P‖^2 * (wF_b F y x).2.2 + 0.43 * ‖Q‖^2 * (wF_b F x y).2.2

end Sol
end
set_option maxHeartbeats 1000000
noncomputable section
namespace Sol
open MeasureTheory Set Filter Topology Numerics
open scoped RealInnerProductSpace
def eY : Y ≃L[ℝ] X := (LinearEquiv.toContinuousLinearEquiv
  { toFun := fun y : Y => ![y.1.2, y.1.1, y.2 + y.1.1], invFun := fun f => ((f 1, f 0), f 2 - f 1), map_add' := fun _ _ => by simp; abel, map_smul' := fun _ _ => by simp, left_inv := fun _ => by simp, right_inv := fun _ => by funext p; fin_cases p <;> simp } : Y ≃L[ℝ] (Fin 3 → V)).trans eX.symm
@[simp] lemma eY_e (y) : eX (eY y) = ![y.1.2, y.1.1, y.2 + y.1.1] := rfl
lemma eY_s (x) : eY.symm x = ((eX x 1, eX x 0), eX x 2 - eX x 1) := rfl
lemma eY_i (f : X → ℝ) : ∫ y, f (eY y) = ∫ x, f x := by
  obtain ⟨-, -, c, -, h⟩ := haarE eY volume volume
  --> c : ℝ;  h : ∀ (f : X → ℝ), ∫ (x : Y), f (eY x) = c * ∫ (y : X), f y
  have A : HI volume (fun v : V => Real.exp (-Real.pi * ‖v‖^2)) 1 := .ne (by rw [GaussianFourier.integral_rexp_neg_mul_sq_norm Real.pi_pos]; simp) one_ne_zero
  have B : HI (volume.prod volume) (fun v : V × V => Real.exp (-Real.pi * ‖v.1‖^2) * Real.exp (-Real.pi * ‖v.2‖^2)) 1 := .prod (by fun_prop) (fun _ => by positivity) (fun x => (A.cm _).cg (fun _ => rfl) (mul_one _)) A
  have C : HI ((volume : Measure (V × V)).prod volume) (fun y : Y => Real.exp (-Real.pi * ‖eY y‖^2)) 1 := by
    refine .prod (by fun_prop) (fun _ => by positivity) (fun x => ((HI.mk (A.i.comp_add_right x.1) ((integral_add_right_eq_self (fun v : V => Real.exp (-Real.pi * ‖v‖^2)) x.1).trans A.e)).cm _).cg (fun s => ?_) (mul_one _)) B
    --> x : V × V;  s : V
    --> ⊢ Real.exp (-Real.pi * ‖x.1‖ ^ 2) * Real.exp (-Real.pi * ‖x.2‖ ^ 2) * Real.exp (-Real.pi * ‖s + x.1‖ ^ 2) = Real.exp (-Real.pi * ‖eY (x, s)‖ ^ 2)
    simp [norm_e, Fin.sum_univ_three, ← Real.exp_add]; /-> ⊢ -(Real.pi * ‖x.1‖ ^ 2) + -(Real.pi * ‖x.2‖ ^ 2) + -(Real.pi * ‖s + x.1‖ ^ 2) = -(Real.pi * (‖x.2‖ ^ 2 + ‖x.1‖ ^ 2 + ‖s + x.1‖ ^ 2)) -/ ring
  have := C.e.symm.trans (h fun x => Real.exp (-Real.pi * ‖x‖^2))
  --> this : 1 = c * ∫ (y : X), Real.exp (-Real.pi * ‖y‖ ^ 2)
  rw [GaussianFourier.integral_rexp_neg_mul_sq_norm Real.pi_pos] at this
  --> this : 1 = c * (Real.pi / Real.pi) ^ (↑(Module.finrank ℝ X) / 2)
  simp at this; /-> this : 1 = c -/ rw [h, ← this, one_mul]
def fk (k : ℕ) (x : X) : ℝ := gO k (eX x 1) * gI (eX x 0) * chi (eX x 2 - eX x 1)
lemma partI0 (F : Facts) {u} (h : TF u) (s : Sy u) : 0 ≤ fQ rho1 u u + 2 * ∑ k ∈ .range 23, fN (fk k) u^2 := by
  let ψ (y) := u (eY y)
  have t : TF ψ := ⟨h.d.comp eY.contDiff, h.s.comp_homeomorph eY.toHomeomorph⟩
  have A := J1_pos F t fun g x y z => by
    --> g : O3;  x y z : V  ⊢ ψ (((ro g) x, (ro g) y), (ro g) z) = ψ ((x, y), z)
    refine (congrArg u (eX.injective (funext fun p => ?_))).trans (s.r g _); /-> p : Fin 3  ⊢ eX (eY (((ro g) x, (ro g) y), (ro g) z)) p = eX ((rX g) (eY ((x, y), z))) p -/ fin_cases p <;> simp
  --> A : 0 ≤ (∫ (y : Y), ev J1 ψ y) + ∑ k ∈ Finset.range 23, (∫ (y : Y), gO k y.1.1 * gI y.1.2 * chi y.2 * ψ y) ^ 2
  have e (k) : ∫ y : Y, gO k y.1.1 * gI y.1.2 * chi y.2 * ψ y = fN (fk k) u := by rw [fN, ← eY_i]; /-> ⊢ ∫ (y : Y), gO k y.1.1 * gI y.1.2 * chi y.2 * ψ y = ∫ (y : Y), fk k (eY y) * u (eY y) -/ simp [fk, ψ]
  simp only [e] at A
  --> A : 0 ≤ (∫ (y : Y), ev J1 ψ y) + ∑ x ∈ Finset.range 23, fN (fk x) u ^ 2
  have B := (J2_pos F t).add (J3_pos F t)
  --> B : Pos fun x => ev J2 ψ x + ev J3 ψ x
  have C : HI volume (ev JJ ψ) _ := (HI.mk (J1_i t) rfl).add ⟨B.i, rfl⟩
  --> C : HI volume (ev JJ ψ) ((∫ (x : Y), ev J1 ψ x) + ∫ (x : Y), J2 x.1.2 x.1.1 x.2 (ψ x) (GD ψ d1 x + nu • GD ψ dS x) (GD ψ d2 x + (nu - 1) • GD ψ dS x) (GD ψ dS x) + J3 x.1.2 x.1.1 x.2 (ψ x) (GD ψ d1 x + nu • GD ψ dS x) (GD ψ d2 x + (nu - 1) • GD ψ dS x) (GD ψ dS x))
  have D : HI volume (fun x => ev JJ ψ (eY.symm x)) (∫ y, ev JJ ψ y) := ⟨((haarE eY.symm volume volume).1 _).2 C.i, by rw [← eY_i]; /-> ⊢ ∫ (y : Y), ev JJ ψ (eY.symm (eY y)) = ∫ (y : Y), ev JJ ψ y -/ simp only [eY.symm_apply_apply]⟩
  have E := D.add (D.iso sw); have Q := h.dd.Q h.dd rho1
  --> E : HI volume (fun x => ev JJ ψ (eY.symm x) + ev JJ ψ (eY.symm (sw x))) ((∫ (y : Y), ev JJ ψ y) + ∫ (y : Y), ev JJ ψ y)
  --> Q : HI volume (qd rho1 u u) (fQ rho1 u u)
  suffices _ from by have := integral_mono_ae E.i Q.i this; rw [E.e, Q.e, C.e] at this; have p := B.p; simp only [ev] at p this A; linarith
  --> ⊢ (fun x => ev JJ ψ (eY.symm x) + ev JJ ψ (eY.symm (sw x))) ≤ᵐ[volume] qd rho1 u u
  have dψ (y v) : fderiv ℝ ψ y v = fderiv ℝ u (eY y) (eY v) := congrArg (· v) ((h.hd _).comp y eY.hasFDerivAt).fderiv
  have g1 (x) : GD ψ d1 (eY.symm x) = GD u (Dp 0) x ∧ GD ψ d2 (eY.symm x) = GD u (Dp 1) x + GD u (Dp 2) x ∧ GD ψ dS (eY.symm x) = GD u (Dp 2) x := by
    refine ⟨?_, ?_, ?_⟩ <;> refine ext_inner_right ℝ fun v => ?_ <;> simp only [inner_add_left, GD_inner, dψ, eY.apply_symm_apply, ← map_add] <;> refine congrArg _ (eX.injective (funext fun p => ?_)) <;> fin_cases p <;> simp [d1, d2, up]
  have g2 (x p) : GD u (Dp p) (sw x) = GD u (Dp (sg p)) x := by
    refine ext_inner_right ℝ fun v => ?_
    --> v : V  ⊢ ⟪GD u (Dp p) (sw x), v⟫ = ⟪GD u (Dp (sg p)) x, v⟫
    have := ((h.hd _).comp (sw x) sw.hasFDerivAt).fderiv
    --> this : fderiv ℝ (u ∘ ⇑sw) (sw x) = fderiv ℝ u (sw (sw x)) ∘SL ↑↑sw
    rw [show u ∘ sw = u from funext s.s, sw_sw] at this
    --> this : fderiv ℝ u (sw x) = fderiv ℝ u x ∘SL ↑↑sw
    rw [GD_inner, GD_inner, this]; refine congrArg (fderiv ℝ u x) (eX.injective (funext fun q => ?_))
    --> q : Fin 3  ⊢ eX (↑↑↑sw ((Dp p) v)) q = eX ((Dp (sg p)) v) q
    fin_cases p <;> fin_cases q <;> simp [sg]
  filter_upwards [ae_L (Lq 0) (Dp 0) (by simp), ae_L (Lq 1) (Dp 1) (by simp), ae_L (Lq 0 - Lq 1) (Dp 0) (by simp)] with x a b c
  --> x : X;  a : (Lq 0) x ≠ 0;  b : (Lq 1) x ≠ 0;  c : (Lq 0 - Lq 1) x ≠ 0
  --> ⊢ ev JJ ψ (eY.symm x) + ev JJ ψ (eY.symm (sw x)) ≤ qd rho1 u u x
  have z (a b : V) : a + b + (nu-1) • b = a + nu • b := by module
  simp only [ev, g1, g2, z]
  --> ⊢ JJ (eY.symm x).1.2 (eY.symm x).1.1 (eY.symm x).2 (ψ (eY.symm x)) (GD u (Dp 0) x + nu • GD u (Dp 2) x) (GD u (Dp 1) x + nu • GD u (Dp 2) x) (GD u (Dp 2) x) + JJ (eY.symm (sw x)).1.2 (eY.symm (sw x)).1.1 (eY.symm (sw x)).2 (ψ (eY.symm (sw x))) (GD u (Dp (sg 0)) x + nu • GD u (Dp (sg 2)) x) (GD u (Dp (sg 1)) x + nu • GD u (Dp (sg 2)) x) (GD u (Dp (sg 2)) x) ≤ qd rho1 u u x
  refine (JJ_le F (x := eX x 0) (y := eX x 1) a b (sub_ne_zero.1 c) (eX x 2) (u x) (GD u (Dp 0) x + nu • GD u (Dp 2) x) (GD u (Dp 1) x + nu • GD u (Dp 2) x) (GD u (Dp 2) x)).trans_eq ?_ |>.trans_eq' ?_
  --> ⊢ QQ (eX x 0) (eX x 1) (eX x 2 - eX x 1) (u x) … … (GD u (Dp 2) x) = qd rho1 u u x
  · rw [qd, tq_v _ (fun p => GD u (Dp p) x) fun _ _ => GD_inner ..]
    --> ⊢ … = ∑ p, ∑ q, Lm p q / 2 * ⟪GD u (Dp p) x, GD u (Dp q) x⟫ + (pot x - rho1) * (u x * u x)
    simp only [QQ, pot_e, sub_add_cancel, norm_sub_rev (eX x 2), Fin.sum_univ_three]
    generalize GD u (Dp 0) x = P; generalize GD u (Dp 1) x = Q; generalize GD u (Dp 2) x = S
    --> P Q S : V  ⊢ (long)
    simp only [← real_inner_self_eq_norm_sq, inner_add_left, inner_add_right, real_inner_smul_left, real_inner_smul_right, real_inner_comm P, real_inner_comm Q S]
    simp [Lm_e, gam, nu]; ring
  --> ⊢ JJ (eX x 0) (eX x 1) (eX x 2 - eX x 1) (u x) … … (GD u (Dp 2) x) + JJ (eX x 1) (eX x 0) (eX x 2 - eX x 0) (u x) (GD u (Dp 1) x + nu • GD u (Dp 2) x) (GD u (Dp 0) x + nu • GD u (Dp 2) x) (GD u (Dp 2) x) = JJ (eY.symm x).1.2 (eY.symm x).1.1 (eY.symm x).2 (ψ (eY.symm x)) (GD u (Dp 0) x + nu • GD u (Dp 2) x) (GD u (Dp 1) x + nu • GD u (Dp 2) x) (GD u (Dp 2) x) + …
  · simp only [ψ, eY.apply_symm_apply, s.s]; /-> ⊢ … = JJ (eY.symm x).1.2 (eY.symm x).1.1 (eY.symm x).2 (u x) … … (GD u (Dp 2) x) + JJ (eY.symm (sw x)).1.2 (eY.symm (sw x)).1.1 (eY.symm (sw x)).2 (u x) … … (GD u (Dp (sg 2)) x) -/ rfl
lemma sum_dm (f : ℕ → ℕ → ℝ) (n m : ℕ) : ∑ i ∈ .range (n*m), f (i/m) (i%m) = ∑ a ∈ .range n, ∑ b ∈ .range m, f a b := by
  induction n with
  | zero => simp
  | succ n ih => rw [Nat.succ_mul, Finset.sum_range_add, ih, Finset.sum_range_succ]; exact congrArg _ (scg fun i h => by rw [Nat.mul_add_mod_of_lt h, mul_comm, Nat.mul_add_div (by omega), Nat.div_eq_of_lt h]; rfl)
lemma fk_e (k x) : √0.5 * fk k x = ∑ i ∈ .range 162, coF i k * gA (MA i 0) x := by
  rw [fk, mul_rotate (gO _ _), gI, chi, gO, gs, gs, gs, Finset.sum_mul_sum, ← sum_dm, Finset.sum_mul_sum, ← sum_dm, Finset.mul_sum]
  --> ⊢ ∑ i ∈ Finset.range (2 * 3 * 27), √0.5 * (inC (i / 27 / 3) * Real.exp (-inA (i / 27 / 3) * ‖eX x 0‖ ^ 2) * (chiC (i / 27 % 3) * Real.exp (-chiA (i / 27 % 3) * ‖eX x 2 - eX x 1‖ ^ 2)) * (outC (i % 27) k * Real.exp (-outA (i % 27) * ‖eX x 1‖ ^ 2))) = …
  refine scg fun i (h : i < 162) => ?_
  --> i : ℕ;  h : i < 162  ⊢ … = coF i k * gA (MA i 0) x
  have : gA (MA i 0) x = Real.exp (-inA (i/27/3) * ‖eX x 0‖^2) * Real.exp (-chiA (i/27%3) * ‖eX x 2 - eX x 1‖^2) * Real.exp (-outA (i%27) * ‖eX x 1‖^2) := by
    simp only [gA, ← Real.exp_add]; congr 1; xs; simp [eX_ap, MA, tm, mA, basA, h, swp, wv]; ring
  rw [this, coF]; /-> ⊢ … = √0.5 * (inC (i / 27 / 3) * outC (i % 27) k * chiC (i / 27 % 3)) * (Real.exp (-inA (i / 27 / 3) * ‖eX x 0‖ ^ 2) * Real.exp (-chiA (i / 27 % 3) * ‖eX x 2 - eX x 1‖ ^ 2) * Real.exp (-outA (i % 27) * ‖eX x 1‖ ^ 2)) -/ ring
lemma partI (F : Facts) : PartI := fun u => by
  --> ⊢ 0 ≤ ((bQ rho1) u) u + ∑ k ∈ Finset.range 23, (Fk k) u ^ 2
  obtain ⟨o, p, -⟩ := (G21% F).2.1 0 (by omega)
  --> o : stO 0 + stN 0 ≤ nB;  p : 162 ≤ stO 0
  have I (i) (h : i ∈ Finset.range 162) : i < nB := by rw [Finset.mem_range] at h; /-> h : i < 162 -/ omega
  have R (i h) := gA_rd (MA_p F (I i h) two_pos)
  --> R : ∀ i ∈ Finset.range 162, RD (gA (MA i 0))
  have s0 : (0:ℝ) < √0.5 := by positivity
  have r (k) : RD (fk k) := ((RD.sum _ fun i h => (R i h).cm (coF i k)).cm (√0.5)⁻¹).congr fun x => by rw [← fk_e, inv_mul_cancel_left₀ s0.ne']
  have e (k) : Fk k u = 2 * (√0.5 * fN (fk k) u) := by
    rw [Fk_e, fN, ← integral_const_mul]; simp only [← mul_assoc (√0.5), fk_e, Finset.sum_mul, mul_assoc (coF _ _)]
    --> ⊢ ∑ i ∈ Finset.range 162, coF i k * (bN (el i)) u = 2 * ∫ (a : X), ∑ x ∈ Finset.range 162, coF x k * (gA (MA x 0) a * ↑u a)
    rw [(HI.sum _ fun i h => (HI.mk ((R i h).mul u.2.1.r).i rfl).cm (coF i k)).e, Finset.mul_sum]
    --> ⊢ … = ∑ i ∈ Finset.range 162, 2 * (coF i k * ∫ (x : X), gA (MA i 0) x * ↑u x ∂volume)
    refine Finset.sum_congr rfl fun i h => ?_
    --> i : ℕ;  h : i ∈ Finset.range 162
    --> ⊢ coF i k * (bN (el i)) u = 2 * (coF i k * ∫ (x : X), gA (MA i 0) x * ↑u x ∂volume)
    have A := HI.mk (μ := volume) ((R i h).mul u.2.1.r).i rfl
    --> A : HI volume (fun x => gA (MA i 0) x * ↑u x) (∫ (x : X), gA (MA i 0) x * ↑u x)
    rw [mul_left_comm, bN_e, el_e F (I i h), two_mul]
    --> ⊢ coF i k * fN (gA (MA i 0) + gA (MA i 1)) ↑u = coF i k * (… + ∫ (x : X), gA (MA i 0) x * ↑u x ∂volume)
    exact congrArg _ ((A.add (A.iso sw)).cg (fun x => by simp [gA_sw, u.2.2.s, add_mul]) rfl).e
  obtain ⟨w, a, b, c⟩ := cutoff u.2
  --> w : ℝ → X → ℝ
  --> a : ∀ᶠ (t : ℝ) in 𝓝[>] 0, TF (w t) ∧ Sy (w t) ∧ (ContDiff ℝ ↑⊤ ↑u → ContDiff ℝ (↑⊤) (w t))
  --> b : ∀ (e : ℝ), Tendsto (fun t => fQ e (w t) (w t)) (𝓝[>] 0) (𝓝 (fQ e ↑u ↑u))
  --> c : ∀ (f : X → ℝ), RD f → Tendsto (fun t => fN f (w t)) (𝓝[>] 0) (𝓝 (fN f ↑u))
  refine (ge_of_tendsto ((b rho1).add ((tendsto_finset_sum (.range 23) fun k _ => (c _ (r k)).pow 2).const_mul 2)) (a.mono fun t k => partI0 F k.1 k.2.1)).trans_eq ?_
  --> ⊢ fQ rho1 ↑u ↑u + 2 * ∑ c ∈ Finset.range 23, fN (fk c) ↑u ^ 2 = …
  rw [bQ_e, Finset.mul_sum, add_right_inj]; refine scg fun k _ => ?_
  --> k : ℕ;  x✝ : k < 23  ⊢ 2 * fN (fk k) ↑u ^ 2 = (Fk k) u ^ 2
  rw [e, mul_pow, mul_pow, Real.sq_sqrt (by norm_num)]; /-> ⊢ 2 * fN (fk k) ↑u ^ 2 = 2 ^ 2 * (0.5 * fN (fk k) ↑u ^ 2) -/ ring

end Sol
end
theorem main : Facts → Claim (-539.214413211) ∧ ¬Claim (-539.214194103) := by
  intro F
  --> F : Facts
  have h := (G21% F).2.2.2.2.2.2.1
  --> h : -539.214413211 ≤ Numerics.eLow ∧ Numerics.eUp < -539.214194103
  have k := Sol.final (Sol.lower F (Sol.partI F)) (Sol.upper F h.2)
  --> k : Numerics.eLow ≤ quantity ∧ quantity < -539.214194103
  exact ⟨h.1.trans k.1, not_le.2 k.2⟩
```
